# Response to a local potential of Be₂H⁴⁺: bounds proved in Lean

## Problem

I want rigorous lower and upper bounds on the static response to a weak Gaussian potential of Be₂H⁴⁺ in a planar arrangement, in inverse hartree. It is 2 Σₙ ⟨n|V|0⟩² / (Eₙ − E₀), where V is the sum over the electrons of exp(−1.2 r²), and r is the distance in bohr from the nucleus at (-1.218, 2.828, 0). The sum runs over all the excited states and the continuum. The Hamiltonian is the nonrelativistic Coulomb one, with fixed point nuclei. The Lean file below gives their positions in bohr.

## Result

The exact value is between 0.053436 and 0.132774001. The bounds differ by 60% of the upper one.

## The claim in Lean 4

```lean
import Mathlib

open MeasureTheory

abbrev Space := EuclideanSpace ℝ (Fin 3)

/-- `N` quantum particles: their masses, their potential energy, and a condition on their wave function. -/
structure Particles (N : ℕ) where
  mass : Fin N → ℝ
  potential : (Fin N → Space) → ℝ
  Allowed : ((Fin N → Space) → ℝ) → Prop

def Particles.IsState {N : ℕ} (S : Particles N) (ψ : (Fin N → Space) → ℝ) : Prop :=
  ContDiff ℝ (⊤ : ℕ∞) ψ ∧ HasCompactSupport ψ ∧ S.Allowed ψ ∧ ∫ x, ψ x ^ 2 = 1

noncomputable def kinetic {N : ℕ} (mass : Fin N → ℝ) (ψ : (Fin N → Space) → ℝ)
    (x : Fin N → Space) : ℝ :=
  ∑ i, ∑ k, fderiv ℝ ψ x (Pi.single i (EuclideanSpace.single k 1)) ^ 2 / (2 * mass i)

noncomputable def Particles.energy {N : ℕ} (S : Particles N) (ψ : (Fin N → Space) → ℝ) : ℝ :=
  ∫ x, (kinetic S.mass ψ x + S.potential x * ψ x ^ 2)

noncomputable def Particles.groundEnergy {N : ℕ} (S : Particles N) : ℝ :=
  sInf (S.energy '' {ψ | S.IsState ψ})

/-- The Pauli principle for electrons, of which the first `up` have spin up and the rest spin down. -/
def Pauli {N : ℕ} (up : ℕ) (ψ : (Fin N → Space) → ℝ) : Prop :=
  ∀ i j : Fin N, i ≠ j → (i.val < up ↔ j.val < up) → ∀ x, ψ (x ∘ Equiv.swap i j) = -ψ x

/-- The Coulomb energy of electrons at `x`, among nuclei given as (charge, position). -/
noncomputable def coulomb {N : ℕ} (nuclei : List (ℝ × Space)) (x : Fin N → Space) : ℝ :=
  ∑ i, ((∑ j ∈ Finset.Iio i, 1 / ‖x i - x j‖) - (nuclei.map fun n => n.1 / ‖x i - n.2‖).sum)

/-- The Coulomb repulsion of the nuclei, with each pair counted once. -/
noncomputable def nuclearRepulsion : List (ℝ × Space) → ℝ
  | [] => 0
  | n :: rest => (rest.map fun m => n.1 * m.1 / ‖n.2 - m.2‖).sum + nuclearRepulsion rest

/-- `N` electrons, `up` of them with spin up, among fixed nuclei. -/
noncomputable def molecule (N up : ℕ) (nuclei : List (ℝ × Space)) : Particles N where
  mass _ := 1
  potential x := coulomb nuclei x + nuclearRepulsion nuclei
  Allowed := Pauli up

/-- The same particles, with a further condition on their wave function. -/
def Particles.restrict {N : ℕ} (S : Particles N) (P : ((Fin N → Space) → ℝ) → Prop) : Particles N :=
  { S with Allowed := fun ψ => S.Allowed ψ ∧ P ψ }

/-- The same particles, with `V` added to their potential energy. -/
def Particles.perturb {N : ℕ} (S : Particles N) (V : (Fin N → Space) → ℝ) : Particles N :=
  { S with potential := fun x => S.potential x + V x }

/-- The energy levels, by the min-max principle. They are counted from 0, with multiplicity. -/
noncomputable def Particles.level {N : ℕ} (S : Particles N) (k : ℕ) : ℝ :=
  sInf {E | ∃ ψ : Fin (k + 1) → (Fin N → Space) → ℝ, ∀ c : Fin (k + 1) → ℝ, ∑ a, c a ^ 2 = 1 →
    S.IsState (∑ a, c a • ψ a) ∧ S.energy (∑ a, c a • ψ a) ≤ E}

noncomputable def mean {N : ℕ} (f ψ : (Fin N → Space) → ℝ) : ℝ :=
  ∫ x, f x * ψ x ^ 2

/-- The value of `A` in the ground state, or its least value if there are several: the lower limit of
`A ψ` as the energy of `ψ` tends to the lowest. -/
noncomputable def Particles.groundValue {N : ℕ} (S : Particles N) (A : ((Fin N → Space) → ℝ) → ℝ) : ℝ :=
  sSup {a | ∃ ε > 0, ∀ ψ, S.IsState ψ → S.energy ψ ≤ S.groundEnergy + ε → a ≤ A ψ}

/-- The squared overlap of `g` with the ground state. -/
noncomputable def Particles.groundWeight {N : ℕ} (S : Particles N) (g : (Fin N → Space) → ℝ) : ℝ :=
  S.groundValue fun ψ => (∫ x, g x * ψ x) ^ 2

/-- The sum of `⟨n|f|0⟩² / (Eₙ - E₀ + s)` over the excited states and the continuum, by its variational
principle, for a unique ground state and positive denominators. -/
noncomputable def Particles.sumOverStates {N : ℕ} (S : Particles N) (f : (Fin N → Space) → ℝ)
    (s : ℝ) : ℝ :=
  sSup ((fun φ => S.groundWeight (f * φ) / (S.energy φ - S.groundEnergy + s)) ''
    {φ | S.IsState φ ∧ S.groundWeight φ = 0})

noncomputable def nuclei : List (ℝ × Space) :=
  [(4, !₂[0.646, 0.628, 0]), (4, !₂[-0.341, -1.336, 0]), (1, !₂[-1.218, 2.828, 0])]

noncomputable def probe (x : Fin 5 → Space) : ℝ :=
  ∑ i, Real.exp (-1.2 * ‖x i - !₂[-1.218, 2.828, 0]‖ ^ 2)

noncomputable def quantity : ℝ :=
  2 * (molecule 5 3 nuclei).sumOverStates probe 0

def Claim (bound : ℝ) : Prop :=
  bound ≤ quantity
```

## Numerical facts

These assertions were checked in ball arithmetic. The proof assumes them, as the proposition `Facts` about exact real numbers, with their definitions in the namespace `Numerics`. A body of `...` stands for an array in the certificate.

```python
bits = 128
def dd(x: Real, y: Real, z: Real) -> Real:
    return x*x+y*y+z*z
def p32(t: Real) -> Real:
    return t*sqrt(t)
def red(a: Real, b: Real) -> Real:
    return a*b/(a+b)
def cen(a: Real, x: Real, b: Real, y: Real) -> Real:
    return (a*x+b*y)/(a+b)
def mass(a: Real, w: Real) -> Real:
    return w*p32(pi/a)
def mw(ga: Real, gx: Real, gy: Real, gz: Real, gw: Real, ha: Real, hx: Real, hy: Real, hz: Real, hw: Real) -> Real:
    return gw*hw*exp(-(red(ga,ha)*dd(gx-hx,gy-hy,gz-hz)))
def ov(ga: Real, gx: Real, gy: Real, gz: Real, gw: Real, ha: Real, hx: Real, hy: Real, hz: Real, hw: Real) -> Real:
    return mass(ga+ha,mw(ga,gx,gy,gz,gw,ha,hx,hy,hz,hw))
def kin(ga: Real, gx: Real, gy: Real, gz: Real, gw: Real, ha: Real, hx: Real, hy: Real, hz: Real, hw: Real) -> Real:
    return ov(ga,gx,gy,gz,gw,ha,hx,hy,hz,hw)*red(ga,ha)*(3-2*red(ga,ha)*dd(gx-hx,gy-hy,gz-hz))
spi = sqrt(pi)/2
def erfq(s: Real) -> Real:
    return spi*erf(s)/s
def F0(x: Real) -> Real:
    return boys(0,x) if x < 0.000000000000000000000000000001 else erfq(sqrt(x))
def coul(ga: Real, gx: Real, gy: Real, gz: Real, gw: Real, x: Real, y: Real, z: Real) -> Real:
    return 2*pi*gw/ga*F0(ga*dd(gx-x,gy-y,gz-z))
def rint(ga: Real, gx: Real, gy: Real, gz: Real, gw: Real, x: Real, y: Real, z: Real) -> Real:
    u = ga*dd(gx-x,gy-y,gz-z)
    return pi*gw/(ga*ga)*((2*u+1)*F0(u)+exp(-u))
def rel1(ga: Real, gx: Real, gy: Real, gz: Real, gw: Real, c: Real) -> Real:
    return rint((ga+c),cen(ga,gx,c,0),cen(ga,gy,c,0),cen(ga,gz,c,0),mw(ga,gx,gy,gz,gw,c,0,0,0,1),0,0,0)
def rel(ga: Real, gx: Real, gy: Real, gz: Real, gw: Real, ha: Real, hx: Real, hy: Real, hz: Real, hw: Real, c: Real) -> Real:
    return rel1(red(ga,ha),(gx-hx),(gy-hy),(gz-hz),mass(ga+ha,gw*hw),c)
def rel0(ga: Real, gx: Real, gy: Real, gz: Real, gw: Real, ha: Real, hx: Real, hy: Real, hz: Real, hw: Real, c: Real) -> Real:
    return ov(red(ga,ha),(gx-hx),(gy-hy),(gz-hz),mass(ga+ha,gw*hw),c,0,0,0,1)
def pick(ga: Real, gx: Real, gy: Real, gz: Real, gw: Real, k: Nat) -> Real:
    return ga if k==0 else gx if k==1 else gy if k==2 else gz if k==3 else gw
def blur(ga: Real, gx: Real, gy: Real, gz: Real, gw: Real, ha: Real, hx: Real, hy: Real, hz: Real, hw: Real, c: Real, k: Nat) -> Real:
    return pick((ha+red(ga,c)),cen(ha,hx,red(ga,c),(gx-0)),cen(ha,hy,red(ga,c),(gy-0)),cen(ha,hz,red(ga,c),(gz-0)),mw(ha,hx,hy,hz,hw,red(ga,c),(gx-0),(gy-0),(gz-0),mass(ga+c,gw*1)),k)
def hk(s: Real, d: Real) -> Real:
    return exp(-(d/s))/p32(pi*s)
def dims(i0: Nat) -> Nat: ...
def NT(i0: Nat) -> Nat: ...
def kk(i0: Nat) -> Real: ...
def tn(i0: Nat, i1: Nat) -> Real: ...
def par(i0: Nat) -> Real: ...
nb = dims(0)
nd = dims(1)
nc = dims(2)
n2 = dims(3)
nL = dims(4)
nK = dims(5)
nP = dims(6)
nv = nb+nb
lam = par(0)
E1 = par(1)
g11 = par(2)
pen = par(3)
def cc(z: Nat) -> Real:
    return kk(z)*kk(z)/2
assert all(0 < kk(z) and tn(z,0)==0 and all(tn(z,i) <= tn(z,i+1)  for i in range(NT(z)))  for z in range(4))
@table(4, 130, 2)
def tt(z: Nat, i: Nat, s: Nat) -> Real:
    return tn(z,i) if s==0 else (tn(z,i)+tn(z,i+1))/2
@table(4, 130, 2)
def tw(z: Nat, i: Nat, s: Nat) -> Real:
    return exp(-(cc(z)*tt(z,i,s)))*((tn(z,i+1)-tn(z,i-1))/6 if s==0 else 2*(tn(z,i+1)-tn(z,i))/3)
@table(4)
def tl(z: Nat) -> Real:
    return exp(-(cc(z)*tn(z,NT(z))))*((tn(z,NT(z))-tn(z,NT(z)-1))/6+1/cc(z))
def gsum(z: Nat, u: Real, d: Real) -> Real:
    return sum(tw(z,i,s)*hk(u+2*tt(z,i,s),d)  for i in range(NT(z))  for s in range(2))+tl(z)*hk(u+2*tn(z,NT(z)),d)
def B0(i0: Nat, i1: Nat) -> Real: ...
def B1(i0: Nat, i1: Nat, i2: Nat) -> Real: ...
def Pd(i0: Nat, i1: Nat, i2: Nat, i3: Nat) -> Real: ...
def Td(i0: Nat, i1: Nat, i2: Nat, i3: Nat) -> Real: ...
def ep(i0: Nat, i1: Nat) -> Real: ...
def NH(i0: Nat, i1: Nat) -> Nat: ...
def sn(i0: Nat, i1: Nat, i2: Nat) -> Nat: ...
def Te(i0: Nat, i1: Nat, i2: Nat, i3: Nat) -> Nat: ...
assert 2*nc <= nd and nd <= n2 and n2 <= nb and 0 < nc and 4 <= nK and nK <= nL and 0 < lam and 0 < g11
@table(3, nb, 5)
def bas(z: Nat, i: Nat, k: Nat) -> Real:
    return B0(i,k) if i < nd else B1(z,i,k)
assert all(0 < bas(z,i,0)  for z in range(3)  for i in range(nb))
def nx(c: Nat) -> Real:
    return 0.646 if c==0 else -0.341 if c==1 else -1.218
def ny(c: Nat) -> Real:
    return 0.628 if c==0 else -1.336 if c==1 else 2.828
def ZZ(c: Nat) -> Real:
    return 4 if c < 2 else 1 if c==2 else lam
@table(3, nb, 5)
def vb(z: Nat, i: Nat, k: Nat) -> Real:
    return pick((bas(z,i,0)+1.2),cen(bas(z,i,0),bas(z,i,1),1.2,nx(2)),cen(bas(z,i,0),bas(z,i,2),1.2,ny(2)),cen(bas(z,i,0),bas(z,i,3),1.2,0),mw(bas(z,i,0),bas(z,i,1),bas(z,i,2),bas(z,i,3),bas(z,i,4),1.2,nx(2),ny(2),0,1),k)
@table(3, nb, nb)
def Sm0(z: Nat, i: Nat, j: Nat) -> Real:
    return ov(bas(z,i,0),bas(z,i,1),bas(z,i,2),bas(z,i,3),bas(z,i,4),bas(z,j,0),bas(z,j,1),bas(z,j,2),bas(z,j,3),bas(z,j,4)) if j <= i else 0
def Sm(z: Nat, i: Nat, j: Nat) -> Real:
    return Sm0(z,i,j) if j <= i else Sm0(z,j,i)
@table(3, nb, nb)
def Bm0(z: Nat, i: Nat, j: Nat) -> Real:
    return kin(bas(z,i,0),bas(z,i,1),bas(z,i,2),bas(z,i,3),bas(z,i,4),bas(z,j,0),bas(z,j,1),bas(z,j,2),bas(z,j,3),bas(z,j,4))+cc(z)*Sm(z,i,j) if j <= i else 0
def Bm(z: Nat, i: Nat, j: Nat) -> Real:
    return Bm0(z,i,j) if j <= i else Bm0(z,j,i)
@table(3, nb, nb)
def Gm0(z: Nat, i: Nat, j: Nat) -> Real:
    return mass(bas(z,i,0),bas(z,i,4))*mass(bas(z,j,0),bas(z,j,4))*gsum(z,1/bas(z,i,0)+1/bas(z,j,0),dd(bas(z,i,1)-bas(z,j,1),bas(z,i,2)-bas(z,j,2),bas(z,i,3)-bas(z,j,3))) if j <= i else 0
def Gm(z: Nat, i: Nat, j: Nat) -> Real:
    return Gm0(z,i,j) if j <= i else Gm0(z,j,i)
@table(3, 3, nb, nb)
def Uc0(z: Nat, c: Nat, i: Nat, j: Nat) -> Real:
    return coul((bas(z,i,0)+bas(z,j,0)),cen(bas(z,i,0),bas(z,i,1),bas(z,j,0),bas(z,j,1)),cen(bas(z,i,0),bas(z,i,2),bas(z,j,0),bas(z,j,2)),cen(bas(z,i,0),bas(z,i,3),bas(z,j,0),bas(z,j,3)),mw(bas(z,i,0),bas(z,i,1),bas(z,i,2),bas(z,i,3),bas(z,i,4),bas(z,j,0),bas(z,j,1),bas(z,j,2),bas(z,j,3),bas(z,j,4)),nx(c),ny(c),0) if j <= i else 0
def Uc(z: Nat, c: Nat, i: Nat, j: Nat) -> Real:
    return Uc0(z,c,i,j) if j <= i else Uc0(z,c,j,i)
@table(3, 3, nb, nb)
def Rc0(z: Nat, c: Nat, i: Nat, j: Nat) -> Real:
    return rint((bas(z,i,0)+bas(z,j,0)),cen(bas(z,i,0),bas(z,i,1),bas(z,j,0),bas(z,j,1)),cen(bas(z,i,0),bas(z,i,2),bas(z,j,0),bas(z,j,2)),cen(bas(z,i,0),bas(z,i,3),bas(z,j,0),bas(z,j,3)),mw(bas(z,i,0),bas(z,i,1),bas(z,i,2),bas(z,i,3),bas(z,i,4),bas(z,j,0),bas(z,j,1),bas(z,j,2),bas(z,j,3),bas(z,j,4)),nx(c),ny(c),0) if j <= i else 0
def Rc(z: Nat, c: Nat, i: Nat, j: Nat) -> Real:
    return Rc0(z,c,i,j) if j <= i else Rc0(z,c,j,i)
@table(3, 4, nb, nb)
def Um(z: Nat, c: Nat, i: Nat, j: Nat) -> Real:
    return Uc(z,c,i,j) if c < 3 else ov(vb(z,i,0),vb(z,i,1),vb(z,i,2),vb(z,i,3),vb(z,i,4),bas(z,j,0),bas(z,j,1),bas(z,j,2),bas(z,j,3),bas(z,j,4))
@table(3, 5, nb, nb)
def Rm(z: Nat, c: Nat, i: Nat, j: Nat) -> Real:
    return Rc(z,c,i,j) if c < 3 else Sm(z,i,j) if c==3 else Bm(z,i,j)
def Am(z: Nat, c: Nat, i: Nat, j: Nat) -> Real:
    return Uc(z,c,i,j) if c < 3 else ov(vb(z,i,0),vb(z,i,1),vb(z,i,2),vb(z,i,3),vb(z,i,4),vb(z,j,0),vb(z,j,1),vb(z,j,2),vb(z,j,3),vb(z,j,4)) if c==3 else Gm(z,i,j)
@table(3, 5, nb, nb)
def Cm(z: Nat, c: Nat, i: Nat, j: Nat) -> Real:
    return Um(z,3,i,j) if c==3 else Sm(z,i,j)
@table(3, 6, nb, nb)
def Lt(z: Nat, c: Nat, k: Nat, j: Nat) -> Real:
    return Pd(z,c,j,k)
@table(3, 6, nb, nb)
def Lu(z: Nat, c: Nat, j: Nat, k: Nat) -> Real:
    return Pd(z,c,j,k)
@table(3, 5, nb, nb)
def CL(z: Nat, c: Nat, i: Nat, k: Nat) -> Real:
    return sum(Cm(z,c,i,k+j)*Lt(z,c,k,k+j) for j in range(nb-k))
@table(3, 5, nb, nb)
def Fm(z: Nat, c: Nat, i: Nat, j: Nat) -> Real:
    return sum(CL(z,c,i,k)*Lu(z,c,j,k)  for k in range(j+1))
@table(3, 2, nb, nb)
def Dm0(z: Nat, e: Nat, i: Nat, j: Nat) -> Real:
    return sum(Lu(z,3+2*e,i,k)*Lu(z,3+2*e,j,k)  for k in range(j+1)) if j <= i else 0
def Dm(z: Nat, e: Nat, i: Nat, j: Nat) -> Real:
    return Dm0(z,e,i,j) if j <= i else Dm0(z,e,j,i)
@table(3, 5, nb, nb)
def F2(z: Nat, c: Nat, i: Nat, j: Nat) -> Real:
    return sum(Fm(z,c,i,k)*Rm(z,c,j,k)  for k in range(nb))-2*Cm(z,c,i,j)
@table(3, 5, nb, nb)
def Res(z: Nat, c: Nat, i: Nat, j: Nat) -> Real:
    return Am(z,c,i,j)+sum(F2(z,c,i,k)*Fm(z,c,j,k)  for k in range(nb))
@table(3, 2, nb, nb)
def Dt(z: Nat, e: Nat, i: Nat, j: Nat) -> Real:
    return Dm(z,e,i,j)
@table(3, 2, nb, nb)
def Gh(z: Nat, e: Nat, i: Nat, j: Nat) -> Real:
    return Sm(z,i,j) if e==0 else Res(z,4,i,j)
@table(3, 2, nb, nb)
def DG(z: Nat, e: Nat, i: Nat, j: Nat) -> Real:
    return sum(Dt(z,e,i,k)*Gh(z,e,j,k)  for k in range(nb))
@table(3, 2, nb, nb)
def DD(z: Nat, e: Nat, i: Nat, j: Nat) -> Real:
    return 2*Dt(z,e,i,j)-sum(DG(z,e,i,k)*Dt(z,e,j,k)  for k in range(nb))
@table(3, 3)
def kap(z: Nat, c: Nat) -> Real:
    return kk(z)*(real(NH(z,c))+1)
@table(3, 3, nb, nb)
def Q1(z: Nat, c: Nat, i: Nat, j: Nat) -> Real:
    return 1/kap(z,c)*Bm(z,i,j)-Um(z,c,i,j)+1/ep(z,c)*Res(z,c,i,j)
@table(3, 3, nb, nb)
def Tm(z: Nat, c: Nat, i: Nat, j: Nat) -> Real:
    return Td(z,c,i,j)*(1+(real(Te(z,c,i,j))-32768)/549755813888) if j <= i else 0
@table(3, 3, nb, nb)
def Q2(z: Nat, c: Nat, i: Nat, j: Nat) -> Real:
    return sum(Tm(z,c,i,k)*Q1(z,c,j,k)  for k in range(i+1))
@table(3, 3, nb, nb)
def Q3(z: Nat, c: Nat, i: Nat, j: Nat) -> Real:
    return sum(Tm(z,c,j,k)*Q2(z,c,i,k)  for k in range(j+1))
def sgn(z: Nat, c: Nat, k: Nat) -> Real:
    return -1 if sn(z,c,k)==1 else 1
def cnt(n: Nat) -> Nat:
    return sum(1 if i+j+k+l < n else 0  for i in range(n)  for j in range(n)  for k in range(n)  for l in range(2))
assert all(cnt(NH(z,c)) <= sum(1 if sn(z,c,k)==1 else 0  for k in range(nb)) and ep(z,c) < 1 and psd(nb,lambda i,j: (sgn(z,c,i) if i==j else 0)-Q3(z,c,i,j))  for z in range(3)  for c in range(3))
assert all(0 < ep(z,c)  for z in range(3)  for c in range(4))
@table(3, 3, nv, nb)
def Lm(z: Nat, c: Nat, j: Nat, i: Nat) -> Real:
    return Um(z,c,i,j)-1/kap(z,c)*Bm(z,i,j) if j < nb else Fm(z,c,i,j-nb)
@table(3, 3, nv, nb)
def Tl(z: Nat, c: Nat, j: Nat, k: Nat) -> Real:
    return sum(Tm(z,c,k,i)*Lm(z,c,j,i)  for i in range(k+1))
@table(3, 3, nv, nb)
def Tg(z: Nat, c: Nat, j: Nat, k: Nat) -> Real:
    return sgn(z,c,k)*Tl(z,c,j,k)
@table(3, 3, nv, nv)
def LL0(z: Nat, c: Nat, i: Nat, j: Nat) -> Real:
    return sum(Tl(z,c,i,k)*Tg(z,c,j,k)  for k in range(nb)) if j <= i else 0
def LL(z: Nat, c: Nat, i: Nat, j: Nat) -> Real:
    return LL0(z,c,i,j) if j <= i else LL0(z,c,j,i)
@table(3, 3)
def wc(z: Nat, c: Nat) -> Real:
    return (ZZ(c)*ep(z,c)+(0.392*lam if c==2 else 0))/(1-ep(z,c))
@table(3)
def mtot(z: Nat) -> Real:
    return sum((ZZ(c)+wc(z,c))/kap(z,c)  for c in range(3))+lam*ep(z,3)/cc(z)
@table(3, nv, nv)
def KM(z: Nat, i: Nat, j: Nat) -> Real:
    return sum(ZZ(c)*LL(z,c,i,j)  for c in range(3))+(((1-sum(ZZ(c)/kap(z,c)  for c in range(3)))*Bm(z,i,j)-lam*(Um(z,3,i,j)+1/ep(z,3)*Res(z,3,i,j)) if j < nb else -2*lam*Fm(z,3,i,j-nb)) if i < nb else (0 if j < nb else sum(wc(z,c)*LL(z,c,i,j)  for c in range(3))))
def SS(z: Nat, i: Nat, j: Nat) -> Real:
    return (Sm(z,i,j) if j < nb else (2 if i==j-nb else 0)) if i < nb else (0 if j < nb else DD(z,0,i-nb,j-nb))
def BP(z: Nat, i: Nat, j: Nat) -> Real:
    return 0 if i < nb else (0 if j < nb else DD(z,1,i-nb,j-nb))
@table(3, nv, nb)
def SI(z: Nat, j: Nat, i: Nat) -> Real:
    return Sm(z,i,j) if j < nb else (1 if i==j-nb else 0)
def cd(i0: Nat, i1: Nat) -> Real: ...
@table(nd, nd)
def S0(i: Nat, j: Nat) -> Real:
    return ov(B0(i,0),B0(i,1),B0(i,2),B0(i,3),B0(i,4),B0(j,0),B0(j,1),B0(j,2),B0(j,3),B0(j,4))
tfix = sum(cd(0,p)*S0(p,nc+q)*cd(1,q)  for p in range(nc)  for q in range(nc))/sum(cd(0,p)*S0(p,nc)  for p in range(nc))
assert 0 < abs(sum(cd(0,p)*S0(p,nc)  for p in range(nc)))
def c1(c: Nat, p: Nat) -> Real:
    return cd(c,p)-(tfix if c==1 and p==0 else 0)
@table(2)
def cn(c: Nat) -> Real:
    return sum(c1(c,p)*S0(c*nc+p,c*nc+q)*c1(c,q)  for p in range(nc)  for q in range(nc))
assert all(0 < cn(c)  for c in range(2))
@table(2, nc)
def co(c: Nat, p: Nat) -> Real:
    return c1(c,p)/sqrt(cn(c))
@table(2, nc, 5)
def cp(c: Nat, p: Nat, k: Nat) -> Real:
    return co(c,p)*B0(c*nc+p,k) if k==4 else B0(c*nc+p,k)
@table(2, nb)
def cv(c: Nat, i: Nat) -> Real:
    return sum(co(c,p) if i==c*nc+p else 0  for p in range(nc))
@table(3, 2, nb)
def sc(z: Nat, c: Nat, i: Nat) -> Real:
    return sum(cv(c,k)*Sm(z,k,i)  for k in range(nb))
def Yd(i0: Nat, i1: Nat, i2: Nat, i3: Nat) -> Real: ...
def Yg(i0: Nat, i1: Nat) -> Real: ...
def Zd(i0: Nat, i1: Nat) -> Real: ...
def Jd(i0: Nat, i1: Nat, i2: Nat) -> Real: ...
def Ld(i0: Nat, i1: Nat, i2: Nat, i3: Nat) -> Real: ...
def kp(i0: Nat, i1: Nat) -> Real: ...
def Yn(i0: Nat) -> Nat: ...
nI = 22+4*nd
def ln(t: Nat) -> Nat:
    return Yn(t//2) if t < 22 else nc
def Ed(t: Nat, p: Nat, s: Nat, k: Nat) -> Real:
    return Yd(t//2,p,(t+s)%2,k) if t < 22 else cp((t-22)//nd//2,p,k) if ((t-22)//nd+s)%2==0 else B0((t-22)%nd,k)
def Eg(t: Nat, p: Nat) -> Real:
    return Yg(t//2,p) if t < 22 else 0
assert all(0 < Ed(t,p,0,0) and 0 < Ed(t,p,1,0) and 0 <= Eg(t,p)  for t in range(nI)  for p in range(ln(t)))
@table(nI, nI)
def RI0(t: Nat, u: Nat) -> Real:
    return sum(rel((Ed(t,p,0,0)+Ed(u,q,0,0)),cen(Ed(t,p,0,0),Ed(t,p,0,1),Ed(u,q,0,0),Ed(u,q,0,1)),cen(Ed(t,p,0,0),Ed(t,p,0,2),Ed(u,q,0,0),Ed(u,q,0,2)),cen(Ed(t,p,0,0),Ed(t,p,0,3),Ed(u,q,0,0),Ed(u,q,0,3)),mw(Ed(t,p,0,0),Ed(t,p,0,1),Ed(t,p,0,2),Ed(t,p,0,3),Ed(t,p,0,4),Ed(u,q,0,0),Ed(u,q,0,1),Ed(u,q,0,2),Ed(u,q,0,3),Ed(u,q,0,4)),(Ed(t,p,1,0)+Ed(u,q,1,0)),cen(Ed(t,p,1,0),Ed(t,p,1,1),Ed(u,q,1,0),Ed(u,q,1,1)),cen(Ed(t,p,1,0),Ed(t,p,1,2),Ed(u,q,1,0),Ed(u,q,1,2)),cen(Ed(t,p,1,0),Ed(t,p,1,3),Ed(u,q,1,0),Ed(u,q,1,3)),mw(Ed(t,p,1,0),Ed(t,p,1,1),Ed(t,p,1,2),Ed(t,p,1,3),Ed(t,p,1,4),Ed(u,q,1,0),Ed(u,q,1,1),Ed(u,q,1,2),Ed(u,q,1,3),Ed(u,q,1,4)),Eg(t,p)+Eg(u,q))  for p in range(ln(t))  for q in range(ln(u))) if u <= t else 0
def RI(t: Nat, u: Nat) -> Real:
    return RI0(t,u) if u <= t else RI0(u,t)
@table(nI, nI)
def Zf(u: Nat, t: Nat) -> Real:
    return (1 if u==t else 0) if t < 22 else Zd(u,t)
@table(nI, nI)
def ZR(u: Nat, t: Nat) -> Real:
    return sum(Zf(u,k)*RI(t,k)  for k in range(nI))
@table(nI, nI)
def ZRZ(u: Nat, t: Nat) -> Real:
    return sum(ZR(u,k)*Zf(t,k)  for k in range(nI))
def Js(c: Nat, i: Nat, j: Nat) -> Real:
    return Jd(c,i,j) if j <= i else Jd(c,j,i)
assert psd(nI,lambda u,t: 2*(0 if t < 22 else Zf(u,t))-ZRZ(u,t)+((kp(u,t) if t < 22 else 2*Ld(u//2,(t-22)//nd//2,((t-22)//nd+u)%2,(t-22)%nd)) if u < 22 else (0 if t < 22 else -(Js((u-22)//nd//2,(u-22)%nd,(t-22)%nd) if (u-22)//nd==(t-22)//nd else 0))))
@table(2, 22, nP, nc, 5)
def ct(c: Nat, t: Nat, p: Nat, q: Nat, k: Nat) -> Real:
    return blur((Ed(t,p,0,0)+cp(c,q,0)),cen(Ed(t,p,0,0),Ed(t,p,0,1),cp(c,q,0),cp(c,q,1)),cen(Ed(t,p,0,0),Ed(t,p,0,2),cp(c,q,0),cp(c,q,2)),cen(Ed(t,p,0,0),Ed(t,p,0,3),cp(c,q,0),cp(c,q,3)),mw(Ed(t,p,0,0),Ed(t,p,0,1),Ed(t,p,0,2),Ed(t,p,0,3),Ed(t,p,0,4),cp(c,q,0),cp(c,q,1),cp(c,q,2),cp(c,q,3),cp(c,q,4)),Ed(t,p,1,0),Ed(t,p,1,1),Ed(t,p,1,2),Ed(t,p,1,3),Ed(t,p,1,4),Eg(t,p),k)
def cg(c: Nat, t: Nat, d: Nat, u: Nat) -> Real:
    return sum(ov(ct(c,t,p,q,0),ct(c,t,p,q,1),ct(c,t,p,q,2),ct(c,t,p,q,3),ct(c,t,p,q,4),ct(d,u,r,s,0),ct(d,u,r,s,1),ct(d,u,r,s,2),ct(d,u,r,s,3),ct(d,u,r,s,4))  for p in range(ln(t))  for q in range(nc)  for r in range(ln(u))  for s in range(nc))
def cb(z: Nat, c: Nat, t: Nat, i: Nat) -> Real:
    return sum(ov(ct(c,t,p,q,0),ct(c,t,p,q,1),ct(c,t,p,q,2),ct(c,t,p,q,3),ct(c,t,p,q,4),bas(z,i,0),bas(z,i,1),bas(z,i,2),bas(z,i,3),bas(z,i,4))  for p in range(ln(t))  for q in range(nc))
def fk(f: Nat, c: Nat) -> Nat:
    return (c if c==f else 2) if f < 2 else 1+f+4*c
def fw(f: Nat, c: Nat, s: Nat) -> Real:
    return (0.5 if c==f else 2 if s==c else -1) if f < 2 else (2 if s==0 else -1)
@table(6, 6)
def rg0(f: Nat, g: Nat) -> Real:
    return sum(fw(f,c,s)*fw(g,d,u)*cg(c,2*fk(f,c)+s,d,2*fk(g,d)+u)  for c in range(2)  for s in range(2)  for d in range(2)  for u in range(2)) if g <= f else 0
def rg(f: Nat, g: Nat) -> Real:
    return rg0(f,g) if g <= f else rg0(g,f)
@table(3, 6, nb)
def rb(z: Nat, f: Nat, i: Nat) -> Real:
    return sum(fw(f,c,s)*cb(z,c,2*fk(f,c)+s,i)  for c in range(2)  for s in range(2))
@table(6, nb)
def rl(f: Nat, i: Nat) -> Real:
    return sum(fw(f,c,s)*Ld(fk(f,c),c,s,i)  for c in range(2)  for s in range(2)) if i < nd else 0
@table(3, 6, 2)
def rx(z: Nat, f: Nat, c: Nat) -> Real:
    return sum(cv(c,i)*rb(z,f,i)  for i in range(nb))-sum(rl(f,i)*sc(z,c,i)  for i in range(nb))
@table(3, 6, nb)
def rf(z: Nat, f: Nat, i: Nat) -> Real:
    return sum(rb(z,f,k)*Dm(z,0,i,k)  for k in range(nb))
@table(3, 6, nb)
def rv(z: Nat, f: Nat, i: Nat) -> Real:
    return rf(z,f,i)-rl(f,i)-sum(rx(z,f,c)*cv(c,i)  for c in range(2))
@table(3, 6, nb)
def rs(z: Nat, f: Nat, i: Nat) -> Real:
    return rb(z,f,i)-sum(rf(z,f,k)*Sm(z,k,i)  for k in range(nb))
@table(3, 6, 6)
def rr(z: Nat, f: Nat, g: Nat) -> Real:
    return rg(f,g)-sum(rf(z,f,i)*rb(z,g,i)  for i in range(nb))-sum(rf(z,g,i)*rs(z,f,i)  for i in range(nb))
def ycc(t: Nat, c: Nat, d: Nat) -> Real:
    return sum(cv(d,i)*cb(0,c,t,i)  for i in range(nb))
def Ycc(k: Nat, c: Nat, d: Nat) -> Real:
    return ycc(2*k,c,d)-sum(Ld(k,c,0,i)*sc(0,d,i)  for i in range(nd))-sum(Ld(k,d,1,i)*sc(0,c,i)  for i in range(nd))
yqq = sum(rel0((Ed(4,p,0,0)+Ed(4,q,0,0)),cen(Ed(4,p,0,0),Ed(4,p,0,1),Ed(4,q,0,0),Ed(4,q,0,1)),cen(Ed(4,p,0,0),Ed(4,p,0,2),Ed(4,q,0,0),Ed(4,q,0,2)),cen(Ed(4,p,0,0),Ed(4,p,0,3),Ed(4,q,0,0),Ed(4,q,0,3)),mw(Ed(4,p,0,0),Ed(4,p,0,1),Ed(4,p,0,2),Ed(4,p,0,3),Ed(4,p,0,4),Ed(4,q,0,0),Ed(4,q,0,1),Ed(4,q,0,2),Ed(4,q,0,3),Ed(4,q,0,4)),(Ed(4,p,1,0)+Ed(4,q,1,0)),cen(Ed(4,p,1,0),Ed(4,p,1,1),Ed(4,q,1,0),Ed(4,q,1,1)),cen(Ed(4,p,1,0),Ed(4,p,1,2),Ed(4,q,1,0),Ed(4,q,1,2)),cen(Ed(4,p,1,0),Ed(4,p,1,3),Ed(4,q,1,0),Ed(4,q,1,3)),mw(Ed(4,p,1,0),Ed(4,p,1,1),Ed(4,p,1,2),Ed(4,p,1,3),Ed(4,p,1,4),Ed(4,q,1,0),Ed(4,q,1,1),Ed(4,q,1,2),Ed(4,q,1,3),Ed(4,q,1,4)),Eg(4,p)+Eg(4,q))  for p in range(ln(4))  for q in range(ln(4)))-cg(0,4,0,4)-cg(1,5,1,5)+ycc(4,0,1)**2
def en(i0: Nat, i1: Nat) -> Real: ...
def gx2(i0: Nat) -> Real: ...
def th(i0: Nat) -> Real: ...
def e0(i0: Nat) -> Real: ...
def Ze(i0: Nat, i1: Nat, i2: Nat) -> Real: ...
def Et(i0: Nat, i1: Nat, i2: Nat) -> Real: ...
def Cd(i0: Nat, i1: Nat, i2: Nat) -> Real: ...
def Od(i0: Nat, i1: Nat, i2: Nat) -> Real: ...
def own(i0: Nat, i1: Nat) -> Nat: ...
def occ(r: Nat) -> Nat:
    return r if r < 9 else 2 if r==9 else 6 if r==10 else 5 if r < 13 else 7
def zs(r: Nat) -> Nat:
    return (1 if r==7 else 0 if r==0 or r%2==1 else 2) if r < 9 else 0 if r==9 else 1 if r==10 else 0 if r < 13 else 1
def nt(r: Nat) -> Nat:
    return 2+nK if r==8 else 2
def sg(r: Nat) -> Real:
    return -1 if r==12 or r==14 else 1
def ex(r: Nat) -> Real:
    return gx2(0) if r==9 else gx2(1) if r==10 else 0
def fl(o: Nat, f: Nat) -> Real:
    return 1 if (o==5 and f==0) or (o==7 and f==1) or (o==8 and 2 <= f) else 0
@table(15)
def cs(r: Nat) -> Real:
    return ex(r)-en(occ(r),2)
@table(15)
def dl(r: Nat) -> Real:
    return 1-mtot(zs(r))-th(r)-e0(r)/cc(zs(r))
@table(15, 2+nL, nb)
def ze(r: Nat, l: Nat, i: Nat) -> Real:
    return cv(l,i) if l < 2 else Ze(r,l-2,i) if i < n2 else 0
@table(15, 2+nL, nb)
def et(r: Nat, l: Nat, i: Nat) -> Real:
    return cv(l,i) if l < 2 else Et(r,l-2,i) if i < n2 or r==8 else 0
@table(15, nL, 2)
def ec(r: Nat, l: Nat, c: Nat) -> Real:
    return sum(et(r,2+l,i)*sc(zs(r),c,i)  for i in range(nb))
@table(15, nL, nb)
def eqq(r: Nat, l: Nat, i: Nat) -> Real:
    return et(r,2+l,i)-sum(ec(r,l,c)*cv(c,i)  for c in range(2))
@table(15, nL, nL)
def Om(r: Nat, l: Nat, k: Nat) -> Real:
    return Od(r,l,k)-sg(r)*Od(r,k,l) if own(r,l)==own(r,k) else 0
@table(15, 2+nL, nb)
def om(r: Nat, l: Nat, i: Nat) -> Real:
    return 0 if l < 2 or r < 9 else sum(Om(r,l-2,k)*eqq(r,k,i)  for k in range(nL))
@table(15, 2+nL, nb)
def zB(r: Nat, l: Nat, i: Nat) -> Real:
    return sum(ze(r,l,k)*Bm(zs(r),i,k)  for k in range(n2))
@table(15, 2+nL, 2+nL)
def zBz(r: Nat, l: Nat, j: Nat) -> Real:
    return sum(zB(r,l,k)*ze(r,j,k)  for k in range(n2))
def nl(r: Nat) -> Nat:
    return nt(r) if r < 9 else 2+nL
@table(3, 2, nv, nd)
def JS(z: Nat, c: Nat, i: Nat, j: Nat) -> Real:
    return sum(SI(z,i,k)*Js(c,j,k)  for k in range(nd))
@table(3, 2, nv, nv)
def JV(z: Nat, c: Nat, i: Nat, j: Nat) -> Real:
    return sum(JS(z,c,i,k)*SI(z,j,k)  for k in range(nd))
@table(15, 2+nK, nv)
def eV(r: Nat, l: Nat, j: Nat) -> Real:
    return sum(et(r,l,i)*SI(zs(r),j,i)  for i in range(nb)) if l < nt(r) else 0
def Mtx(r: Nat, l: Nat, i: Nat) -> Real:
    return 2*(fl(occ(r),l)*rs(zs(r),l,i) if l < 6 else 0)+2*th(r)*zB(r,l,i)
@table(15, 2+nL, nb)
def Mts(r: Nat, l: Nat, i: Nat) -> Real:
    return 2*(fl(occ(r),l)*rv(zs(r),l,i) if l < 6 else 0)+2*om(r,l,i)-2*pen*(et(r,l,i) if l < nt(r) else 0)
def Mtt(r: Nat, l: Nat, k: Nat) -> Real:
    return ((((-en(occ(r),l)-cs(r)) if l==k else 0) if k < 2 else 0) if l < 2 else (0 if k < 2 else Cd(r,l-2,k-2)))+((pen if l < nt(r) else 0) if l==k else 0)-th(r)*zBz(r,l,k)-1/e0(r)*(fl(occ(r),l)*rr(zs(r),l,k)*fl(occ(r),k) if l < 6 and k < 6 else 0)
def Mtv(r: Nat, l: Nat, j: Nat) -> Real:
    return (Mtx(r,l,j) if j < nb else 0)+sum(Mts(r,l,i)*SI(zs(r),j,i)  for i in range(nb))
def Mvv(r: Nat, i: Nat, j: Nat) -> Real:
    return KM(zs(r),i,j)+(cs(r)-cc(zs(r)))*SS(zs(r),i,j)+dl(r)*BP(zs(r),i,j)+real(occ(r)//3)*JV(zs(r),0,i,j)+real(occ(r)%3)*JV(zs(r),1,i,j)+pen*sum(eV(r,l,i)*eV(r,l,j)  for l in range(nt(r)))-th(r)*((Bm(zs(r),i,j) if j < nb else 0) if i < nb else 0)
assert all(0 <= th(r) and 0 < e0(r) and 0 <= dl(r) and cc(zs(r)) <= cs(r) and psd(nl(r)+nv,lambda i,j: (Mtt(r,i,j) if j < nl(r) else Mtv(r,i,j-nl(r))) if i < nl(r) else (0 if j < nl(r) else Mvv(r,i-nl(r),j-nl(r)))) and 0 <= show(real(r))  for r in range(15))
@table(22, nP, 5)
def mg(t: Nat, p: Nat, k: Nat) -> Real:
    return blur(Ed(t,p,0,0),Ed(t,p,0,1),Ed(t,p,0,2),Ed(t,p,0,3),Ed(t,p,0,4),Ed(t,p,1,0),Ed(t,p,1,1),Ed(t,p,1,2),Ed(t,p,1,3),Ed(t,p,1,4),Eg(t,p),k)
def gpair(ga: Real, gx: Real, gy: Real, gz: Real, gw: Real, c: Real, ha: Real, hx: Real, hy: Real, hz: Real, hw: Real, d: Real, ua: Real, ux: Real, uy: Real, uz: Real, uw: Real) -> Real:
    return mass(ua,uw)*gsum(3,1/(ga+c)+1/(ha+d)+(c/(ga+c)-d/(ha+d))**2/ua,dd(cen(ga,gx,c,ux)-cen(ha,hx,d,ux),cen(ga,gy,c,uy)-cen(ha,hy,d,uy),cen(ga,gz,c,uz)-cen(ha,hz,d,uz)))
def ik(z: Nat, v: Nat, j: Nat) -> Nat:
    return z if v==0 else 3+4*z+j
def gi(t: Nat, u: Nat) -> Real:
    return sum(gpair(Ed(t,p,0,0),Ed(t,p,0,1),Ed(t,p,0,2),Ed(t,p,0,3),Ed(t,p,0,4),Eg(t,p),Ed(u,q,0,0),Ed(u,q,0,1),Ed(u,q,0,2),Ed(u,q,0,3),Ed(u,q,0,4),Eg(u,q),(mg(t,p,0)+mg(u,q,0)),cen(mg(t,p,0),mg(t,p,1),mg(u,q,0),mg(u,q,1)),cen(mg(t,p,0),mg(t,p,2),mg(u,q,0),mg(u,q,2)),cen(mg(t,p,0),mg(t,p,3),mg(u,q,0),mg(u,q,3)),mw(mg(t,p,0),mg(t,p,1),mg(t,p,2),mg(t,p,3),mg(t,p,4),mg(u,q,0),mg(u,q,1),mg(u,q,2),mg(u,q,3),mg(u,q,4)))  for p in range(ln(t))  for q in range(ln(u)))
@table(2, 2, 4, 4, 2, 2)
def GI(z: Nat, v: Nat, j: Nat, k: Nat, s: Nat, u: Nat) -> Real:
    return gi(2*ik(z,v,j)+s,2*ik(z,v,k)+u) if j <= 3*v and k <= 3*v else 0
@table(11, nP, n2, 5)
def yb(k: Nat, p: Nat, i: Nat, e: Nat) -> Real:
    return blur((Ed(2*k,p,0,0)+bas(1 if k==1 or 7 <= k else 0,i,0)),cen(Ed(2*k,p,0,0),Ed(2*k,p,0,1),bas(1 if k==1 or 7 <= k else 0,i,0),bas(1 if k==1 or 7 <= k else 0,i,1)),cen(Ed(2*k,p,0,0),Ed(2*k,p,0,2),bas(1 if k==1 or 7 <= k else 0,i,0),bas(1 if k==1 or 7 <= k else 0,i,2)),cen(Ed(2*k,p,0,0),Ed(2*k,p,0,3),bas(1 if k==1 or 7 <= k else 0,i,0),bas(1 if k==1 or 7 <= k else 0,i,3)),mw(Ed(2*k,p,0,0),Ed(2*k,p,0,1),Ed(2*k,p,0,2),Ed(2*k,p,0,3),Ed(2*k,p,0,4),bas(1 if k==1 or 7 <= k else 0,i,0),bas(1 if k==1 or 7 <= k else 0,i,1),bas(1 if k==1 or 7 <= k else 0,i,2),bas(1 if k==1 or 7 <= k else 0,i,3),bas(1 if k==1 or 7 <= k else 0,i,4)),Ed(2*k,p,1,0),Ed(2*k,p,1,1),Ed(2*k,p,1,2),Ed(2*k,p,1,3),Ed(2*k,p,1,4),Eg(2*k,p),e)
@table(11, n2, n2)
def YM(k: Nat, i: Nat, j: Nat) -> Real:
    return sum(ov(yb(k,p,i,0),yb(k,p,i,1),yb(k,p,i,2),yb(k,p,i,3),yb(k,p,i,4),bas(1 if k==1 or 7 <= k else 0,j,0),bas(1 if k==1 or 7 <= k else 0,j,1),bas(1 if k==1 or 7 <= k else 0,j,2),bas(1 if k==1 or 7 <= k else 0,j,3),bas(1 if k==1 or 7 <= k else 0,j,4))  for p in range(ln(2*k)))
def vs(r: Nat) -> Nat:
    return 0 if r < 11 else 1
@table(6, nL, n2)
def eS(d: Nat, l: Nat, i: Nat) -> Real:
    return sum(et(9+d,2+l,k)*Sm(zs(9+d),i,k)  for k in range(n2))
@table(6, nL, nL)
def eSe(d: Nat, l: Nat, j: Nat) -> Real:
    return sum(eS(d,l,k)*et(9+d,2+j,k)  for k in range(n2))
@table(6, 4, n2, n2)
def Xo(d: Nat, o: Nat, i: Nat, j: Nat) -> Real:
    return sum(ze(9+d,2+l,i)*et(9+d,2+l,j) if own(9+d,l)==o else 0  for l in range(nL))
def cost1(d: Nat, j: Nat, k: Nat) -> Real:
    return sum(Cd(9+d,l,m)*eSe(d,l,m)+(th(9+d)*zBz(9+d,2+l,2+m)-Cd(9+d,l,m))*sum(ec(9+d,l,c)*ec(9+d,m,c)  for c in range(2)) if own(9+d,l)==j and own(9+d,m)==k else 0  for l in range(nL)  for m in range(nL))
def cost2(r: Nat, j: Nat, k: Nat) -> Real:
    return sum(sg(r)**s*sg(r)**u*GI(zs(r),vs(r),j,k,s,u)  for s in range(2)  for u in range(2))
def cost3(d: Nat, k: Nat, o: Nat) -> Real:
    return sum((YM(k,i,j)+sg(9+d)*YM(k,j,i))*Xo(d,o,i,j)  for i in range(n2)  for j in range(n2))
@table(6, 4, 4)
def cost(d: Nat, j: Nat, k: Nat) -> Real:
    return cost1(d,j,k)+1/th(9+d)*cost2(9+d,j,k)-2*cost3(d,ik(zs(9+d),vs(9+d),j),k)
assert kk(0)==kk(3) and kk(1)==kk(3) and 0 <= gx2(0) and 0 <= gx2(1) and all(0 < th(9+d) and all(own(9+d,l) <= 3*vs(9+d)  for l in range(nL))  for d in range(6))
def kp2(j: Nat, k: Nat, s: Real) -> Real:
    return kp(2*j,2*k)+s*kp(2*j,2*k+1)+s*kp(2*j+1,2*k)+kp(2*j+1,2*k+1)
c0 = 2*(Ycc(0,0,0)+Ycc(1,1,1)+4*Ycc(2,0,1)-2*Ycc(2,1,0))-kp2(0,0,1)/4-kp2(1,1,1)/4-2*kp(4,4)-kp2(2,2,-1)-cost(0,0,0)/8-cost(1,0,0)/8-12*yqq/g11
def Gam(o: Nat) -> Real:
    return -c0 if o==8 else 2*gx2(0) if o==2 else 2*gx2(1) if o==6 else g11 if o==4 else 0
assert all(0 <= show(real(a)*en(3*(a-1)+b,0)+real(b)*en(3*a+(b-1),1)+(5-real(a)-real(b))*en(3*a+b,2)-E1-Gam(3*a+b))  for a in range(3)  for b in range(3))
def cvc(j: Nat, k: Nat) -> Real:
    return sum(kp(2*(3+4*c+j),2*(3+4*c+k))+1/2*kp2(3+4*c+j,3+4*c+k,-1)+1/8*cost(2+2*c,j,k)+3/8*cost(3+2*c,j,k)  for c in range(2))
@table(nK, nK)
def MM(i: Nat, j: Nat) -> Real:
    return -Cd(8,i,j)-(cvc(i,j) if i < 4 and j < 4 else 0)
def dim2(i0: Nat) -> Nat: ...
def os(i0: Nat) -> Nat: ...
def ol(i0: Nat) -> Nat: ...
def pq(i0: Nat, i1: Nat) -> Nat: ...
def odd(i0: Nat, i1: Nat) -> Nat: ...
def TP(i0: Nat, i1: Nat) -> Real: ...
def Ow(i0: Nat, i1: Nat) -> Real: ...
def CD(i0: Nat, i1: Nat) -> Real: ...
nT = dim2(0)
nO = dim2(1)
nD = dim2(2)
nm = dim2(3)
def pidx(i: Nat, j: Nat) -> Nat:
    return i*(i+1)//2+j if j <= i else j*(j+1)//2+i
nTT = dim2(4)
nOO = dim2(5)
assert 0 < nm and nO <= nT and all(0 < TP(i,0)  for i in range(nT)) and all(os(o)+ol(o) <= nT  for o in range(nO)) and all((pq(pidx(i,j),0)==i and pq(pidx(i,j),1)==j) or (pq(pidx(i,j),0)==j and pq(pidx(i,j),1)==i)  for i in range(nT)  for j in range(nT)) and all(odd(d,e) < nO  for d in range(nD)  for e in range(5))
@table(nT+nb, 5)
def AP(p: Nat, k: Nat) -> Real:
    return TP(p,k) if p < nT else bas(2,p-nT,k)
@table(nT+nb, 5)
def AV(p: Nat, k: Nat) -> Real:
    return pick((AP(p,0)+1.2),cen(AP(p,0),AP(p,1),1.2,nx(2)),cen(AP(p,0),AP(p,2),1.2,ny(2)),cen(AP(p,0),AP(p,3),1.2,0),mw(AP(p,0),AP(p,1),AP(p,2),AP(p,3),AP(p,4),1.2,nx(2),ny(2),0,1),k)
@table(nO+2+nK, nT+nb)
def oc(o: Nat, p: Nat) -> Real:
    return (Ow(o,p) if os(o) <= p and p < os(o)+ol(o) else 0) if o < nO else (0 if p < nT else et(8,o-nO,p-nT))
@table(4, nT+nb, nT+nb)
def P1(k: Nat, p: Nat, q: Nat) -> Real:
    return ov(AP(p,0),AP(p,1),AP(p,2),AP(p,3),AP(p,4),AP(q,0),AP(q,1),AP(q,2),AP(q,3),AP(q,4)) if k==0 else ov(AV(p,0),AV(p,1),AV(p,2),AV(p,3),AV(p,4),AP(q,0),AP(q,1),AP(q,2),AP(q,3),AP(q,4)) if k==1 else ov(AV(p,0),AV(p,1),AV(p,2),AV(p,3),AV(p,4),AV(q,0),AV(q,1),AV(q,2),AV(q,3),AV(q,4)) if k==2 else kin(AP(p,0),AP(p,1),AP(p,2),AP(p,3),AP(p,4),AP(q,0),AP(q,1),AP(q,2),AP(q,3),AP(q,4))-sum(ZZ(c)*coul((AP(p,0)+AP(q,0)),cen(AP(p,0),AP(p,1),AP(q,0),AP(q,1)),cen(AP(p,0),AP(p,2),AP(q,0),AP(q,2)),cen(AP(p,0),AP(p,3),AP(q,0),AP(q,3)),mw(AP(p,0),AP(p,1),AP(p,2),AP(p,3),AP(p,4),AP(q,0),AP(q,1),AP(q,2),AP(q,3),AP(q,4)),nx(c),ny(c),0)  for c in range(3))
@table(4, nO+2+nK, nT+nb)
def P2(k: Nat, o: Nat, p: Nat) -> Real:
    return sum(oc(o,q)*P1(k,p,q)  for q in range(nT+nb))
@table(4, nO+2+nK, nO+2+nK)
def O1(k: Nat, i: Nat, j: Nat) -> Real:
    return sum(oc(i,p)*P2(k,j,p)  for p in range(nT+nb))
@table(nTT, 5)
def PP(n: Nat, k: Nat) -> Real:
    return pick((TP(pq(n,0),0)+TP(pq(n,1),0)),cen(TP(pq(n,0),0),TP(pq(n,0),1),TP(pq(n,1),0),TP(pq(n,1),1)),cen(TP(pq(n,0),0),TP(pq(n,0),2),TP(pq(n,1),0),TP(pq(n,1),2)),cen(TP(pq(n,0),0),TP(pq(n,0),3),TP(pq(n,1),0),TP(pq(n,1),3)),mw(TP(pq(n,0),0),TP(pq(n,0),1),TP(pq(n,0),2),TP(pq(n,0),3),TP(pq(n,0),4),TP(pq(n,1),0),TP(pq(n,1),1),TP(pq(n,1),2),TP(pq(n,1),3),TP(pq(n,1),4)),k)
@table(nTT, nTT)
def W00(n: Nat, m: Nat) -> Real:
    return coul(red(PP(n,0),PP(m,0)),(PP(n,1)-PP(m,1)),(PP(n,2)-PP(m,2)),(PP(n,3)-PP(m,3)),mass(PP(n,0)+PP(m,0),PP(n,4)*PP(m,4)),0,0,0) if m <= n else 0
def W0(n: Nat, m: Nat) -> Real:
    return W00(n,m) if m <= n else W00(m,n)
@table(nTT, nO, nT)
def W1(n: Nat, o: Nat, p: Nat) -> Real:
    return sum(Ow(o,os(o)+k)*W0(n,pidx(p,os(o)+k))  for k in range(ol(o)))
@table(nOO, nTT)
def W2(m: Nat, n: Nat) -> Real:
    o = pq(m,0)
    u = pq(m,1)
    return sum(Ow(o,os(o)+k)*W1(n,u,os(o)+k)  for k in range(ol(o)))
@table(nOO, nO, nT)
def W3(m: Nat, o: Nat, p: Nat) -> Real:
    return sum(Ow(o,os(o)+k)*W2(m,pidx(p,os(o)+k))  for k in range(ol(o)))
@table(nOO, nOO)
def W4(m: Nat, n: Nat) -> Real:
    o = pq(n,0)
    u = pq(n,1)
    return sum(Ow(o,os(o)+k)*W3(m,u,os(o)+k)  for k in range(ol(o)))
def O2(k: Nat, i: Nat, j: Nat, p: Nat, q: Nat) -> Real:
    return 2*O1(1,i,j)*O1(1,p,q) if k==2 else W4(pidx(p,q),pidx(i,j))
def el(k: Nat, i0: Nat, i1: Nat, i2: Nat, i3: Nat, i4: Nat, j0: Nat, j1: Nat, j2: Nat, j3: Nat, j4: Nat) -> Real:
    s0 = O1(0,i0,j0)
    s1 = O1(0,i1,j1)
    s2 = O1(0,i2,j2)
    s3 = O1(0,i3,j3)
    s4 = O1(0,i4,j4)
    return s0*s1*s2*s3*s4 if k==0 else ((O1(k,i0,j0)*s1+s0*O1(k,i1,j1))*s2*s3*s4+s0*s1*(O1(k,i2,j2)*s3*s4+s2*(O1(k,i3,j3)*s4+s3*O1(k,i4,j4))))+(0 if k==1 else (O2(k,i0,j0,i1,j1)*s2+O2(k,i0,j0,i2,j2)*s1+O2(k,i1,j1,i2,j2)*s0)*s3*s4+((O2(k,i0,j0,i3,j3)*s4+O2(k,i0,j0,i4,j4)*s3)*s1+(O2(k,i1,j1,i3,j3)*s4+O2(k,i1,j1,i4,j4)*s3)*s0)*s2+(O2(k,i2,j2,i3,j3)*s4+O2(k,i2,j2,i4,j4)*s3+O2(k,i3,j3,i4,j4)*s2)*s0*s1)
def od(d: Nat, e: Nat) -> Nat:
    return odd(d,e) if d < nD else nO+(2+(d-nD) if e==2 else e%3)
def el2(k: Nat, d: Nat, f: Nat, a: Nat, b: Nat, c: Nat) -> Real:
    return el(k,od(d,0),od(d,1),od(d,2),od(d,3),od(d,4),od(f,a),od(f,b),od(f,c),od(f,3),od(f,4))-el(k,od(d,0),od(d,1),od(d,2),od(d,3),od(d,4),od(f,a),od(f,b),od(f,c),od(f,4),od(f,3))
@table(4, nD+nK, nD+nK)
def DM0(k: Nat, d: Nat, f: Nat) -> Real:
    return (0 if k==3 and nD <= d else el2(k,d,f,0,1,2)-el2(k,d,f,1,0,2)+el2(k,d,f,1,2,0)-el2(k,d,f,2,1,0)+el2(k,d,f,2,0,1)-el2(k,d,f,0,2,1)) if f <= d else 0
def DM(k: Nat, d: Nat, f: Nat) -> Real:
    return DM0(k,d,f) if f <= d else DM0(k,f,d)
@table(nm+nK, nD+nK)
def CS(t: Nat, d: Nat) -> Real:
    return (CD(t,d) if d < nD else 0) if t < nm else (1 if d==nD+(t-nm) else 0)
@table(4, nm+nK, nD+nK)
def DC(k: Nat, t: Nat, d: Nat) -> Real:
    return sum(CS(t,f)*DM(k,d,f)  for f in range(nD+nK))
@table(4, nm+nK, nm+nK)
def XM(k: Nat, t: Nat, u: Nat) -> Real:
    return sum(CS(t,d)*DC(k,u,d)  for d in range(nD+nK))
def Wd(i0: Nat, i1: Nat, i2: Nat) -> Real: ...
def Ec(i0: Nat, i1: Nat) -> Real: ...
def Vc(i0: Nat, i1: Nat, i2: Nat) -> Real: ...
def Mu(i0: Nat, i1: Nat, i2: Nat, i3: Nat) -> Real: ...
def fin(i0: Nat) -> Real: ...
def nE(i0: Nat) -> Nat: ...
def nV(i0: Nat, i1: Nat) -> Nat: ...
nS = nm+nK
nq = nS+nm+nm
@table(nm, nK)
def sM(j: Nat, i: Nat) -> Real:
    return sum(XM(0,nm+k,j)*(MM(k,i)+MM(i,k))/2  for k in range(nK))
def fn0(f: Nat) -> Nat:
    return nS+nm if f==0 else nm
def fo(f: Nat) -> Nat:
    return 0 if f==0 else nS if f==1 else nS+nm
def Gr(f: Nat, i: Nat, j: Nat) -> Real:
    return ((XM(0,i,j) if j < nS else XM(1,i,j-nS)) if i < nS else (XM(1,i-nS,j) if j < nS else XM(2,i-nS,j-nS))) if f==0 else XM(1,i,j) if f==1 else XM(3,i,j)-lam*XM(1,i,j)-E1*XM(0,i,j)-sum(sM(i,k)*XM(0,nm+k,j)  for k in range(nK))
@table(3, nq, nq)
def Fg(f: Nat, i: Nat, j: Nat) -> Real:
    return sum(Wd(f,k,i)*((2 if j==fo(f)+k else 0)-sum(Gr(f,k,l)*Wd(f,l,j)  for l in range(fn0(f))))  for k in range(fn0(f)))
@table(3, nq, nq)
def Ff(f: Nat, i: Nat, j: Nat) -> Real:
    return (Fg(f,i,j)+Fg(f,j,i))/2
def de(k: Nat, i: Nat) -> Real:
    return 1 if i==k else 0
@table(nq, nq)
def Mf(i: Nat, j: Nat) -> Real:
    return sum(de(nm+k,i)*((MM(k,l)+MM(l,k))/2)*de(nm+l,j)  for k in range(nK)  for l in range(nK))
@table(nm, nq)
def bq(j: Nat, i: Nat) -> Real:
    return de(nS+nm+j,i)+lam*de(nS+j,i)+sum(sM(j,k)*de(nm+k,i)  for k in range(nK))
def FF(n: Real, v: Real, a: Real, i: Nat, j: Nat) -> Real:
    return n*Ff(0,i,j)+v*Ff(1,i,j)+a*(Ff(2,i,j)+Mf(i,j))
def PN(dm: Real, d: Real, i: Nat, j: Nat) -> Real:
    return sum((bq(k,i)+dm*de(k,i))*(bq(k,j)+d*de(k,j))  for k in range(nm))
def GN(dm: Real, vm: Real, d: Real, v: Real, i: Nat, j: Nat) -> Real:
    return (sum((de(nS+k,i)-vm*de(k,i))/(XM(3,k,k)-E1+dm)*(2*(de(nS+k,j)-v*de(k,j))-sum((XM(3,k,l)+(d-E1)*XM(0,k,l))*((de(nS+l,j)-vm*de(l,j))/(XM(3,l,l)-E1+dm))  for l in range(nm)))  for k in range(nm)))
def m2(a: Real, b: Real, c: Real, i: Nat, j: Nat) -> Real:
    return (a if j==0 else b) if i==0 else (b if j==0 else c)
LO = 0.026718
UP = 0.066387
assert all(0 < nE(w) and XM(3,0,0) < (E1-Ec(w,0))*XM(0,0,0) and fin(0) <= Ec(w,nE(w)) and all(0 < nV(w,e) and Vc(w,e,0) <= 0 and 5 <= Vc(w,e,nV(w,e))  for e in range(nE(w)))  for w in range(2))
assert 0 <= fin(0) and psd(nq,lambda i,j: FF(fin(0),lam,1,i,j)) and 0 <= fin(1) and fin(1) < Ec(0,0) and psd(nq,lambda i,j: FF(fin(1),lam,1,i,j)+1000*(de(0,i)*de(0,j)))
def cN(w: Nat, e: Nat, b: Nat, d: Real, v: Real) -> Real:
    return (-LO if w==0 else UP)+d*Mu(w,e,b,0)-v*Mu(w,e,b,1)
def cV(w: Nat, e: Nat, b: Nat) -> Real:
    return lam*Mu(w,e,b,0)+Mu(w,e,b,1)
def PS(w: Nat, e: Nat, b: Nat, d: Real, v: Real, i: Nat, j: Nat) -> Real:
    return FF(cN(w,e,b,d,v),cV(w,e,b),Mu(w,e,b,0),i,j)+Mu(w,e,b,2)*PN((Ec(w,e)+Ec(w,e+1))/2,d,i,j)
assert all(0 <= cN(0,e,b,Ec(0,e+s),Vc(0,e,b+t)) and 0 <= cV(0,e,b) and 0 <= Mu(0,e,b,0) and psd(nq,lambda i,j: PS(0,e,b,Ec(0,e+s),Vc(0,e,b+t),i,j)+GN((Ec(0,e)+Ec(0,e+1))/2,Mu(0,e,b,3),Ec(0,e+s),Vc(0,e,b+t),i,j))  for e in range(nE(0))  for b in range(nV(0,e))  for s in range(2)  for t in range(2))
def UM(e: Nat, b: Nat, d: Real, v: Real, i: Nat, j: Nat) -> Real:
    return (FF(d,lam,1,i,j)+1000*(de(0,i)*de(0,j)) if j < nq else 2*FF(d*Mu(1,e,b,3)+v,lam*Mu(1,e,b,3)-1,Mu(1,e,b,3),i,j-nq)) if i < nq else (0 if j < nq else PS(1,e,b,d,v,i-nq,j-nq))
assert all(psd(2,lambda i,j: m2(Ec(1,e+s),Ec(1,e+s)*Mu(1,e,b,3)+Vc(1,e,b+t),cN(1,e,b,Ec(1,e+s),Vc(1,e,b+t)),i,j)) and psd(2,lambda i,j: m2(lam,lam*Mu(1,e,b,3)-1,cV(1,e,b),i,j)) and psd(2,lambda i,j: m2(1,Mu(1,e,b,3),Mu(1,e,b,0),i,j)) and psd(nq+nq,lambda i,j: UM(e,b,Ec(1,e+s),Vc(1,e,b+t),i,j))  for e in range(nE(1))  for b in range(nV(1,e))  for s in range(2)  for t in range(2))
```

The certificate's arrays, by value or by size: dims = [506, 80, 10, 180, 180, 30, 56, 140]; NT = [97, 97, 100, 39]; kk = [2.6, 2.6, 1.83, 2.6]; tn: 4 × 131; par = [1.5, -35.69, 4.797096795143535, 100000000000000.0]; B0: 80 × 5; B1: 3 × 506 × 5; Pd: 3 × 6 × 506 × 506; Td: 3 × 3 × 506 × 506; Te: 3 × 3 × 506 × 506; sn: 3 × 3 × 506; ep = [[0.167, 0.0703, 0.123, 0.014], [0.0703, 0.167, 0.123, 0.014], [0.129, 0.129, 0.11, 0.014]]; NH = [[6, 6, 3], [6, 6, 3], [7, 7, 5]]; cd: 2 × 10; Yd: 11 × 56 × 2 × 5; Yg: 11 × 56; Zd: 342 × 342; Jd: 2 × 80 × 80; Ld: 11 × 2 × 2 × 80; kp: 22 × 22; Yn = [32, 32, 30, 56, 44, 36, 36, 56, 44, 36, 36]; en: 9 × 3; gx2 = [3.227348992161387, 3.161901739464156]; th = [0.0, 0.0, 0.0, 0.0, 0.0, 0.0, 0.0, 0.0, 0.0, 0.28, 0.28, 0.101, 0.101, 0.101, 0.101]; e0: 15; Ze: 15 × 180 × 180; Et: 15 × 180 × 506; Cd: 15 × 180 × 180; Od: 15 × 180 × 180; own: 15 × 180; dim2 = [114, 91, 1206, 8, 6555, 4186]; os: 91; ol: 91; pq: 6555 × 2; odd: 1206 × 5; TP: 114 × 5; Ow: 91 × 114; CD: 8 × 1206; Wd: 3 × 54 × 54; Ec: 2 × 27; Vc: 2 × 26 × 66; Mu: 2 × 26 × 65 × 4; fin = [0.21076154126024246, 0.09737274399197102]; nE = [23, 26]; nV: 2 × 26.

The calls to `show` printed:

```text
2.000000000000000000000000
0
3.000000000000000000000000
1.000000000000000000000000
5.000000000000000000000000
6.000000000000000000000000
4.000000000000000000000000
7.000000000000000000000000
8.000000000000000000000000
10.00000000000000000000000
9.000000000000000000000000
11.00000000000000000000000
12.00000000000000000000000
14.00000000000000000000000
13.00000000000000000000000
[4.999998637345015595201403e-9 +/- 9.75e-35]
[4.000000330961483996361494e-9 +/- 6.44e-35]
[2.000001053659161698305979e-9 +/- 3.72e-34]
[4.000000330961483996361494e-9 +/- 6.44e-35]
[1.000004079543259649653919e-9 +/- 4.12e-35]
[2.000001941837581398431212e-9 +/- 2.91e-34]
[1.999997945034692747867666e-9 +/- 1.85e-34]
[1.999998389123902597930282e-9 +/- 3.55e-34]
[1.000635993443641383647305e-6 +/- 7.58e-31]
```

## Proof

Comments that start with `-->` or `/->` are Lean's own output: what is new in the first goal and its hypotheses before the next tactic, apart from very long entries. In them, … is a subterm that hasn't changed since that goal or hypothesis was last shown.

```lean
set_option maxHeartbeats 1800000
set_option maxRecDepth 10000
noncomputable section
namespace Numerics
open MeasureTheory Finset Real
abbrev BF (M : Type*) [AddCommGroup M] [Module ℝ M] := M →ₗ[ℝ] M →ₗ[ℝ] ℝ
section
variable {E : Type*} [NormedAddCommGroup E] [MeasureSpace E] {f g w w' : E → ℝ}
def Dec (f : E → ℝ) : Prop := Measurable f ∧ ∀ k : ℕ, ∃ C, ∀ x, (1+‖x‖)^k * |f x| ≤ C
def Wt (w : E → ℝ) : Prop := ∀ f, Dec f → Integrable fun x => w x * f x
theorem Dec.mono (h : Dec f) (m : Measurable g) (C : ℝ) (n : ℕ) (b : ∀ x, |g x| ≤ C * (1+‖x‖)^n * |f x|) : Dec g := by
  refine ⟨m, fun k => ?_⟩
  --> k : ℕ  ⊢ ∃ C, ∀ (x : E), (1 + ‖x‖) ^ k * |g x| ≤ C
  obtain ⟨D, hD⟩ := h.2 (k+n)
  --> D : ℝ;  hD : ∀ (x : E), (1 + ‖x‖) ^ (k + n) * |f x| ≤ D
  refine ⟨|C| * D, fun x => ?_⟩
  --> x : E  ⊢ (1 + ‖x‖) ^ k * |g x| ≤ |C| * D
  calc _ ≤ (1+‖x‖)^k * (|C| * (1+‖x‖)^n * |f x|) := by
        gcongr; refine (b x).trans ?_; gcongr; /-> ⊢ C ≤ |C| -/ exact le_abs_self _
    _ = |C| * ((1+‖x‖)^(k+n) * |f x|) := by ring
    _ ≤ _ := by gcongr; /-> ⊢ (1 + ‖x‖) ^ (k + n) * |f x| ≤ D -/ exact hD x
theorem Dec.bdd (h : Dec f) : ∃ C, ∀ x, |f x| ≤ C := by simpa using h.2 0
theorem Dec.bmul (h : Dec f) (m : Measurable g) (C : ℝ) (b : ∀ x, |g x| ≤ C) : Dec fun x => g x * f x :=
  h.mono (m.mul h.1) C 0 fun x => by rw [abs_mul, pow_zero, mul_one]; gcongr; /-> ⊢ |g x| ≤ C -/ exact b x
theorem Dec.mul (h : Dec f) (k : Dec g) : Dec fun x => f x * g x := by
  obtain ⟨C, b⟩ := h.bdd; /-> C : ℝ;  b : ∀ (x : E), |f x| ≤ C -/ exact k.bmul h.1 C b
theorem Dec.smul (h : Dec f) (c : ℝ) : Dec fun x => c * f x := h.bmul measurable_const _ fun _ => le_rfl
theorem Dec.abs (h : Dec f) : Dec fun x => |f x| := ⟨h.1.abs, by simpa using h.2⟩
theorem Dec.zero : Dec fun _ : E => (0:ℝ) := ⟨measurable_const, fun _ => ⟨0, by simp⟩⟩
theorem Dec.add (h : Dec f) (k : Dec g) : Dec fun x => f x + g x := …  -- left out, as it's much like another proof
theorem Dec.congr (h : Dec f) (e : ∀ x, f x = g x) : Dec g := by rwa [← funext e]
theorem Dec.sum {ι} (s : Finset ι) {f : ι → E → ℝ} (h : ∀ i ∈ s, Dec (f i)) : Dec fun x => ∑ i ∈ s, f i x :=
  (Finset.sum_induction f Dec (fun _ _ => Dec.add) Dec.zero h).congr (by simp)
theorem Wt.add (h : Wt w) (k : Wt w') : Wt fun x => w x + w' x := fun f d => by
  --> ⊢ Integrable (fun x => (fun x => w x + w' x) x * f x) volume
  simp only [add_mul]; /-> ⊢ Integrable (fun x => w x * f x + w' x * f x) volume -/ exact (h f d).add (k f d)
theorem Wt.smul (h : Wt w) (c : ℝ) : Wt fun x => c * w x := fun f d => by
  --> ⊢ Integrable (fun x => (fun x => c * w x) x * f x) volume
  simp only [mul_assoc]; /-> ⊢ Integrable (fun x => c * (w x * f x)) volume -/ exact (h f d).const_mul c
theorem Wt.sum {ι} (s : Finset ι) {w : ι → E → ℝ} (h : ∀ i ∈ s, Wt (w i)) : Wt fun x => ∑ i ∈ s, w i x := fun f d => by
  --> ⊢ Integrable (fun x => (fun x => ∑ i ∈ s, w i x) x * f x) volume
  simp only [sum_mul]; /-> ⊢ Integrable (fun x => ∑ i ∈ s, w i x * f x) volume -/ exact integrable_finset_sum _ fun i hi => h i hi f d
variable {M : Type*} [AddCommGroup M] [Module ℝ M]
def wform (L : M →ₗ[ℝ] E → ℝ) (d : ∀ m, Dec (L m)) (h : Wt w) : BF M :=
  LinearMap.mk₂ ℝ (fun f g => ∫ x, w x * (L f x * L g x))
    (fun a b c => by rw [← integral_add (h _ ((d _).mul (d _))) (h _ ((d _).mul (d _)))]; /-> ⊢ ∫ (x : E), w x * (L (a + b) x * L c x) = ∫ (a_1 : E), w a_1 * (L a a_1 * L c a_1) + w a_1 * (L b a_1 * L c a_1) -/ simp [add_mul, mul_add])
    (fun a b c => by rw [← integral_smul]; congr 1; ext x; simp; /-> x : E  ⊢ w x * (a * L b x * L c x) = a * (w x * (L b x * L c x)) -/ ring)
    (fun a b c => by rw [← integral_add (h _ ((d _).mul (d _))) (h _ ((d _).mul (d _)))]; /-> ⊢ ∫ (x : E), w x * (L a x * L (b + c) x) = ∫ (a_1 : E), w a_1 * (L a a_1 * L b a_1) + w a_1 * (L a a_1 * L c a_1) -/ simp [mul_add])
    (fun a b c => by rw [← integral_smul]; congr 1; ext x; simp; /-> x : E  ⊢ w x * (L b x * (a * L c x)) = a * (w x * (L b x * L c x)) -/ ring)
variable [NormedSpace ℝ E] [FiniteDimensional ℝ E] [BorelSpace E] [(volume : Measure E).IsAddHaarMeasure]
theorem Dec.int (h : Dec f) : Integrable f := …  -- left out, as it's much like another proof
theorem Wt.poly (m : Measurable w) (C : ℝ) (n : ℕ) (b : ∀ x, |w x| ≤ C * (1+‖x‖)^n) : Wt w := fun f d =>
  (d.mono (g := fun x => w x * f x) (m.mul d.1) C n fun x => by rw [abs_mul]; gcongr; exact b x).int
theorem Wt.one : Wt fun _ : E => (1:ℝ) := fun f d => (d.smul 1).int
theorem Dec.wt (h : Dec f) : Wt f := fun g d => (h.mul d).int
end
abbrev V := SchwartzMap Space ℝ
theorem decV (f : V) : Dec f := by
  refine ⟨f.continuous.measurable, fun k => ?_⟩
  --> k : ℕ  ⊢ ∃ C, ∀ (x : Space), (1 + ‖x‖) ^ k * |f x| ≤ C
  have := fun x => SchwartzMap.one_add_le_sup_seminorm_apply (𝕜 := ℝ) (m := (k,0)) (k := k) (n := 0) le_rfl le_rfl f x
  --> this : ∀ (x : Space), (1 + ‖x‖) ^ k * ‖iteratedFDeriv ℝ 0 (⇑f) x‖ ≤ 2 ^ (k, 0).1 * ((Iic (k, 0)).sup fun m => SchwartzMap.seminorm ℝ m.1 m.2) f
  simp only [norm_iteratedFDeriv_zero] at this
  --> this : ∀ (x : Space), (1 + ‖x‖) ^ k * ‖f x‖ ≤ 2 ^ k * ((Iic (k, 0)).sup fun m => SchwartzMap.seminorm ℝ m.1 m.2) f
  exact ⟨_, this⟩
theorem Dec.shift {f : Space → ℝ} (h : Dec f) (c : Space) : Dec fun x => f (x+c) := by
  refine ⟨h.1.comp (by fun_prop), fun k => ?_⟩
  --> k : ℕ  ⊢ ∃ C, ∀ (x : Space), (1 + ‖x‖) ^ k * |(fun x => f (x + c)) x| ≤ C
  obtain ⟨C, b⟩ := h.2 k
  --> C : ℝ;  b : ∀ (x : Space), (1 + ‖x‖) ^ k * |f x| ≤ C
  refine ⟨(1+‖c‖)^k*C, fun x => ?_⟩
  --> x : Space  ⊢ (1 + ‖x‖) ^ k * |(fun x => f (x + c)) x| ≤ (1 + ‖c‖) ^ k * C
  have : 1+‖x‖ ≤ (1+‖c‖)*(1+‖x+c‖) := by
    have := norm_sub_le (x+c) c; rw [add_sub_cancel_right] at this; /-> this : ‖x‖ ≤ ‖x + c‖ + ‖c‖ -/ nlinarith [norm_nonneg c, norm_nonneg (x+c)]
  dsimp only; /-> ⊢ (1 + ‖x‖) ^ k * |f (x + c)| ≤ (1 + ‖c‖) ^ k * C -/ grw [this, mul_pow, mul_assoc, b (x+c)]
theorem int_sing (n : ℕ) (hn : n ≤ 2) : Integrable fun x : Space => (‖x‖^n)⁻¹ * ((1+‖x‖)^4)⁻¹ := by
  rw [integrable_fun_norm_addHaar (volume : Measure Space) (f := fun r => (r^n)⁻¹ * ((1+r)^4)⁻¹)]
  --> ⊢ IntegrableOn (fun y => y ^ (Module.finrank ℝ Space - 1) • ((y ^ n)⁻¹ * ((1 + y) ^ 4)⁻¹)) (Set.Ioi 0) volume
  refine integrable_inv_one_add_sq.integrableOn.mono' (Measurable.aestronglyMeasurable (by fun_prop)) ?_
  --> ⊢ ∀ᵐ (a : ℝ) ∂volume.restrict (Set.Ioi 0), ‖a ^ (Module.finrank ℝ Space - 1) • ((a ^ n)⁻¹ * ((1 + a) ^ 4)⁻¹)‖ ≤ (1 + a ^ 2)⁻¹
  filter_upwards [ae_restrict_mem measurableSet_Ioi] with r (hr : 0 < r)
  --> r : ℝ;  hr : 0 < r
  --> ⊢ ‖r ^ (Module.finrank ℝ Space - 1) • ((r ^ n)⁻¹ * ((1 + r) ^ 4)⁻¹)‖ ≤ (1 + r ^ 2)⁻¹
  simp only [finrank_euclideanSpace, Fintype.card_fin, smul_eq_mul]
  --> ⊢ ‖r ^ (3 - 1) * ((r ^ n)⁻¹ * ((1 + r) ^ 4)⁻¹)‖ ≤ (1 + r ^ 2)⁻¹
  rw [norm_of_nonneg (by positivity)]
  --> ⊢ r ^ (3 - 1) * ((r ^ n)⁻¹ * ((1 + r) ^ 4)⁻¹) ≤ (1 + r ^ 2)⁻¹
  have := pow_pos hr 2; have := pow_pos hr 3; have := pow_pos hr 4
  --> this✝¹ : 0 < r ^ 2;  this✝ : 0 < r ^ 3;  this : 0 < r ^ 4
  interval_cases n <;> norm_num only <;> field_simp <;> nlinarith
theorem wt_sing (n : ℕ) (hn : n ≤ 2) : Wt fun x : Space => (‖x‖^n)⁻¹ := fun f d => by
  --> ⊢ Integrable (fun x => (fun x => (‖x‖ ^ n)⁻¹) x * f x) volume
  obtain ⟨C, b⟩ := d.2 4
  --> C : ℝ;  b : ∀ (x : Space), (1 + ‖x‖) ^ 4 * |f x| ≤ C
  have := d.1
  --> this : Measurable f
  refine ((int_sing n hn).mul_const C).mono' (Measurable.aestronglyMeasurable (by fun_prop)) (.of_forall fun x => ?_)
  --> x : Space  ⊢ ‖(fun x => (‖x‖ ^ n)⁻¹) x * f x‖ ≤ (‖x‖ ^ n)⁻¹ * ((1 + ‖x‖) ^ 4)⁻¹ * C
  rw [norm_mul, norm_of_nonneg (by positivity), mul_assoc]; gcongr
  --> ⊢ ‖f x‖ ≤ ((1 + ‖x‖) ^ 4)⁻¹ * C
  rw [le_inv_mul_iff₀ (by positivity)]; /-> ⊢ (1 + ‖x‖) ^ 4 * ‖f x‖ ≤ C -/ exact b x
theorem wtU (c : Space) : Wt fun x : Space => ‖x-c‖⁻¹ := fun f d => by
  --> ⊢ Integrable (fun x => (fun x => ‖x - c‖⁻¹) x * f x) volume
  simpa using (wt_sing 1 (by simp) _ (d.shift c)).comp_sub_right c
theorem wtR (c : Space) : Wt fun x : Space => ‖x-c‖ := Wt.poly (by fun_prop) (1+‖c‖) 1 fun x => by
  --> ⊢ |‖x - c‖| ≤ (1 + ‖c‖) * (1 + ‖x‖) ^ 1
  rw [abs_norm]; /-> ⊢ ‖x - c‖ ≤ (1 + ‖c‖) * (1 + ‖x‖) ^ 1 -/ nlinarith [norm_sub_le x c, norm_nonneg x, norm_nonneg c]
theorem ae_ne (c : Space) : ∀ᵐ x : Space, x ≠ c := by simp [ae_iff]
def evV : V →ₗ[ℝ] Space → ℝ := ⟨⟨fun f => f, fun _ _ => rfl⟩, fun _ _ => rfl⟩
def fS : BF V := wform evV decV Wt.one
def fU (c : Space) : BF V := wform evV decV (wtU c)
def fR (c : Space) : BF V := wform evV decV (wtR c)
def fM (v : V) : BF V := wform evV decV (decV v).wt
def ee (i : Fin 3) : Space := EuclideanSpace.single i 1
def dV (i : Fin 3) : V →ₗ[ℝ] V := (LineDeriv.lineDerivOpCLM ℝ V (ee i)).toLinearMap
theorem dV_apply (i) (f : V) (x) : dV i f x = fderiv ℝ f x (ee i) := rfl
def fT : BF V := (1/2:ℝ) • ∑ i, fS.compl₁₂ (dV i) (dV i)
def fB (c : ℝ) : BF V := fT + c • fS
theorem fS_eq (f g : V) : fS f g = ∫ x, f x * g x := by
  show ∫ x, 1 * (f x * g x) = _; /-> ⊢ ∫ (x : Space), 1 * (f x * g x) = ∫ (x : Space), f x * g x -/ simp
theorem fU_eq (c) (f g : V) : fU c f g = ∫ x, ‖x-c‖⁻¹ * (f x * g x) := rfl
theorem fR_eq (c) (f g : V) : fR c f g = ∫ x, ‖x-c‖ * (f x * g x) := rfl
theorem fM_eq (v f g : V) : fM v f g = ∫ x, v x * (f x * g x) := rfl
theorem fT_eq (f g : V) : fT f g = 1/2 * ∑ i, fS (dV i f) (dV i g) := by simp [fT]
theorem fB_eq (c) (f g : V) : fB c f g = fT f g + c * fS f g := rfl
attribute [irreducible] fS fU fR fM fT fB dV
theorem fS_symm (f g) : fS f g = fS g f := by simp [fS_eq, mul_comm]
theorem fU_symm (c f g) : fU c f g = fU c g f := by simp [fU_eq, mul_comm]
theorem fR_symm (c f g) : fR c f g = fR c g f := by simp [fR_eq, mul_comm]
theorem fM_symm (c f g) : fM c f g = fM c g f := by simp [fM_eq, mul_comm]
theorem fT_symm (f g) : fT f g = fT g f := by simp only [fT_eq, fS_symm]
theorem fB_symm (c f g) : fB c f g = fB c g f := by rw [fB_eq, fB_eq, fS_symm, fT_symm]
theorem fS_pos (f) : 0 ≤ fS f f := by rw [fS_eq]; /-> ⊢ 0 ≤ ∫ (x : Space), f x * f x -/ exact integral_nonneg fun x => mul_self_nonneg _
theorem fU_pos (c f) : 0 ≤ fU c f f := by rw [fU_eq]; /-> ⊢ 0 ≤ ∫ (x : Space), ‖x - c‖⁻¹ * (f x * f x) -/ exact integral_nonneg fun x => mul_nonneg (by positivity) (mul_self_nonneg _)
theorem fT_pos (f) : 0 ≤ fT f f := by rw [fT_eq]; /-> ⊢ 0 ≤ 1 / 2 * ∑ i, (fS ((dV i) f)) ((dV i) f) -/ exact mul_nonneg (by simp) (sum_nonneg fun _ _ => fS_pos _)
theorem fB_pos {c} (h : 0 ≤ c) (f) : 0 ≤ fB c f f := by rw [fB_eq]; /-> ⊢ 0 ≤ (fT f) f + c * (fS f) f -/ exact add_nonneg (fT_pos f) (mul_nonneg h (fS_pos f))
theorem dec2 (f g : V) : Dec fun x => f x * g x := (decV f).mul (decV g)
theorem fS_def {f} (h : fS f f = 0) : f = 0 := by
  rw [fS_eq, integral_eq_zero_iff_of_nonneg (fun x => mul_self_nonneg _) (dec2 f f).int] at h
  --> h : (fun x => f x * f x) =ᵐ[volume] 0
  have := ((f.continuous.mul f.continuous).ae_eq_iff_eq volume continuous_const).1 h
  --> this : ⇑f * ⇑f = fun x => Real.zero✝
  ext x; /-> x : Space  ⊢ f x = 0 x -/ exact mul_self_eq_zero.1 (congrFun this x)
theorem coul_res (c) (g w p : V) {e : ℝ} (he : 0 < e) : 2 * fU c g p ≤ 2 * fS w p + e * fU c p p + 1/e * (fU c g g + fR c w w - 2 * fS g w) := by
  have (u : V) : 2 * fS u w ≤ fU c u u + fR c w w := by
    rw [fS_eq, fU_eq, fR_eq, ← integral_const_mul, ← integral_add (wtU c _ (dec2 _ _)) (wtR c _ (dec2 _ _))]
    --> ⊢ ∫ (a : Space), 2 * (u a * w a) ≤ ∫ (a : Space), (fun x => ‖x - c‖⁻¹) a * (u a * u a) + (fun x => ‖x - c‖) a * (w a * w a)
    refine integral_mono_ae ((dec2 _ _).int.const_mul _) ((wtU c _ (dec2 _ _)).add (wtR c _ (dec2 _ _))) ?_
    --> ⊢ (fun a => 2 * (u a * w a)) ≤ᵐ[volume] fun a => …
    filter_upwards [ae_ne c] with x hx
    --> x : Space;  hx : x ≠ c  ⊢ 2 * (u x * w x) ≤ ‖x - c‖⁻¹ * (u x * u x) + ‖x - c‖ * (w x * w x)
    have : 0 < ‖x-c‖ := norm_pos_iff.2 (sub_ne_zero.2 hx)
    field_simp; /-> ⊢ 2 * u x * w x * ‖x - c‖ ≤ u x ^ 2 + w x ^ 2 * ‖x - c‖ ^ 2 -/ nlinarith [sq_nonneg (u x - ‖x-c‖ * w x)]
  have := this (g - e • p)
  --> this : 2 * (fS (g - e • p)) w ≤ ((fU c) (g - e • p)) (g - e • p) + ((fR c) w) w
  simp only [map_sub, map_smul, LinearMap.sub_apply, LinearMap.smul_apply, smul_eq_mul, fU_symm c p g, fS_symm p w] at this
  --> this : 2 * ((fS g) w - e * (fS w) p) ≤ ((fU c) g) g - e * ((fU c) g) p - e * (((fU c) g) p - e * ((fU c) p) p) + ((fR c) w) w
  field_simp; /-> ⊢ 2 * ((fU c) g) p * e ≤ e * (2 * (fS w) p + e * ((fU c) p) p) + (((fU c) g) g + ((fR c) w) w - 2 * (fS g) w) -/ nlinarith
theorem exists_proj {M : Type*} [AddCommGroup M] [Module ℝ M] (B : BF M) (sy : ∀ f g, B f g = B g f) (po : ∀ f, 0 ≤ B f f) {s : Set M} (hs : s.Finite) (f : M) :
    ∃ p ∈ Submodule.span ℝ s, ∀ g ∈ Submodule.span ℝ s, B g (f - p) = 0 := by
  induction s, hs using Set.Finite.induction_on generalizing f with
  --> ⊢ ∃ p ∈ Submodule.span ℝ ∅, ∀ g ∈ Submodule.span ℝ ∅, (B g) (f - p) = 0
  | empty => simp
  | @insert a s _ _ ih =>
    --> a : M;  a✝ : a ∉ s
    --> ih : ∀ (f : M), ∃ p ∈ Submodule.span ℝ s, ∀ g ∈ Submodule.span ℝ s, (B g) (f - p) = 0
    --> ⊢ ∃ p ∈ Submodule.span ℝ (insert a s), ∀ g ∈ Submodule.span ℝ (insert a s), (B g) (f - p) = 0
    obtain ⟨p, hp, h⟩ := ih f
    --> p : M;  hp : p ∈ Submodule.span ℝ s;  h : ∀ g ∈ Submodule.span ℝ s, (B g) (f - p) = 0
    obtain ⟨q, hq, k⟩ := ih a
    --> q : M;  hq : q ∈ Submodule.span ℝ s;  k : ∀ g ∈ Submodule.span ℝ s, (B g) (a - q) = 0
    have m := Submodule.span_mono (R := ℝ) (Set.subset_insert a s)
    --> m : Submodule.span ℝ s ≤ Submodule.span ℝ (insert a s)
    obtain ⟨t, ht⟩ : ∃ t, B (a-q) (f-p) = t * B (a-q) (a-q) := by
      generalize a - q = u; generalize f - p = v
      --> u v : M  ⊢ ∃ t, (B u) v = t * (B u) u
      by_cases z : B u u = 0
      --> z : (B u) u = 0
      · have := discrim_le_zero (a := 0) (b := 2 * B u v) (c := B v v) fun t => by
          --> t : ℝ  ⊢ 0 ≤ 0 * (t * t) + 2 * (B u) v * t + (B v) v
          have := po (t • u + v); simp [z, sy v u] at this; /-> this : 0 ≤ t * (B u) v + (t * (B u) v + (B v) v) -/ linarith
        --> this : discrim 0 (2 * (B u) v) ((B v) v) ≤ 0
        simp [discrim] at this; /-> this : (B u) v = 0 -/ exact ⟨0, by simpa using this⟩
      --> z : ¬(B u) u = 0
      · exact ⟨B u v / B u u, by field_simp⟩
    refine ⟨p + t • (a-q), add_mem (m hp) (Submodule.smul_mem _ _ (sub_mem (Submodule.subset_span (by simp)) (m hq))), fun g hg => ?_⟩
    --> g : M;  hg : g ∈ Submodule.span ℝ (insert a s)  ⊢ (B g) (f - (p + t • (a - q))) = 0
    obtain ⟨c, z, hz, rfl⟩ := Submodule.mem_span_insert.1 hg
    --> c : ℝ;  z : M;  hz : z ∈ Submodule.span ℝ s;  hg : c • a + z ∈ Submodule.span ℝ (insert a s)
    --> ⊢ (B (c • a + z)) (f - (p + t • (a - q))) = 0
    have h1 := h z hz; have h2 := k z hz; have h3 := h q hq; have h4 := k q hq
    --> h1 : (B z) (f - p) = 0;  h2 : (B z) (a - q) = 0;  h3 : (B q) (f - p) = 0;  h4 : (B q) (a - q) = 0
    simp only [map_sub, map_add, map_smul, LinearMap.sub_apply, LinearMap.add_apply, LinearMap.smul_apply, smul_eq_mul] at h1 h2 h3 h4 ht ⊢
    --> h1 : (B z) f - (B z) p = 0;  h2 : (B z) a - (B z) q = 0;  h3 : (B q) f - (B q) p = 0
    --> h4 : (B q) a - (B q) q = 0
    --> ht : (B a) f - (B q) f - ((B a) p - (B q) p) = t * ((B a) a - (B q) a - ((B a) q - (B q) q))
    --> ⊢ c * (B a) f + (B z) f - (c * (B a) p + (B z) p + t * (c * (B a) a + (B z) a - (c * (B a) q + (B z) q))) = 0
    linear_combination h1 - t*h2 + c*(ht + h3 - t*h4)
macro "bil" loc:(Lean.Parser.Tactic.location)? : tactic => `(tactic| simp only [map_sub, map_add, map_smul, map_neg, map_sum, map_zero, LinearMap.zero_apply, LinearMap.sum_apply, LinearMap.neg_apply, LinearMap.sub_apply, LinearMap.add_apply, LinearMap.smul_apply, smul_eq_mul] $[$loc]?)
theorem fS_young (f g : V) {e : ℝ} (he : 0 < e) : 2 * fS f g ≤ 1/e * fS f f + e * fS g g := by
  have := fS_pos (f - e • g); bil at this; rw [fS_symm g f] at this; field_simp; /-> this : 0 ≤ (fS f) f - e * (fS f) g - e * ((fS f) g - e * (fS g) g)  ⊢ 2 * (fS f) g * e ≤ (fS f) f + e ^ 2 * (fS g) g -/ nlinarith
end Numerics
end

noncomputable section
namespace Numerics
open MeasureTheory Finset Real
structure Gs where (a x y z w : ℝ)
def Gs.of (t : ℕ → ℝ) : Gs := ⟨t 0, t 1, t 2, t 3, t 4⟩
def Gs.c (g : Gs) : Space := !₂[g.x, g.y, g.z]
def Gs.f (g : Gs) (x : Space) : ℝ := g.w * exp (-(g.a * ‖x - g.c‖^2))
def Gs.m (g : Gs) : ℝ := mass g.a g.w
def Gs.mul (g h : Gs) : Gs := ⟨g.a+h.a, cen g.a g.x h.a h.x, cen g.a g.y h.a h.y, cen g.a g.z h.a h.z, mw g.a g.x g.y g.z g.w h.a h.x h.y h.z h.w⟩
def Gs.cor (g h : Gs) : Gs := ⟨red g.a h.a, g.x-h.x, g.y-h.y, g.z-h.z, mass (g.a+h.a) (g.w*h.w)⟩
def Gs.o (c : ℝ) : Gs := ⟨c,0,0,0,1⟩
theorem nsq (x : Space) : ‖x‖^2 = dd (x 0) (x 1) (x 2) := by
  rw [EuclideanSpace.norm_sq_eq]; simp [Fin.sum_univ_three, dd, sq]
theorem Gs.f_eq (g : Gs) (x) : g.f x = g.w * exp (-(g.a * dd (x 0-g.x) (x 1-g.y) (x 2-g.z))) := by
  simp [Gs.f, nsq, Gs.c]
theorem Gs.mul_f {g h : Gs} (p : 0 < g.a+h.a) (x) : g.f x * h.f x = (g.mul h).f x := by
  simp only [Gs.f_eq, Gs.mul, mw]
  --> ⊢ g.w * rexp (-(g.a * dd (x.ofLp 0 - g.x) (x.ofLp 1 - g.y) (x.ofLp 2 - g.z))) * (h.w * rexp (-(h.a * dd (x.ofLp 0 - h.x) (x.ofLp 1 - h.y) (x.ofLp 2 - h.z)))) = g.w * h.w * rexp (-(red g.a h.a * dd (g.x - h.x) (g.y - h.y) (g.z - h.z))) * rexp (-((g.a + h.a) * dd (x.ofLp 0 - cen g.a g.x h.a h.x) (x.ofLp 1 - cen g.a g.y h.a h.y) (x.ofLp 2 - cen g.a g.z h.a h.z)))
  rw [mul_mul_mul_comm, mul_assoc (g.w*h.w), ← exp_add, ← exp_add]; congr 2
  --> ⊢ -… + -… = -… + -…
  simp only [dd, red, cen]; field_simp; /-> ⊢ (-(g.a * ((x.ofLp 0 - g.x) ^ 2 + (x.ofLp 1 - g.y) ^ 2 + (x.ofLp 2 - g.z) ^ 2)) + -(h.a * ((x.ofLp 0 - h.x) ^ 2 + (x.ofLp 1 - h.y) ^ 2 + (x.ofLp 2 - h.z) ^ 2))) * (g.a + h.a) = -(g.a * h.a * ((g.x - h.x) ^ 2 + (g.y - h.y) ^ 2 + (g.z - h.z) ^ 2)) + -((x.ofLp 0 * (g.a + h.a) - (g.a * g.x + h.a * h.x)) ^ 2 + (x.ofLp 1 * (g.a + h.a) - (g.a * g.y + h.a * h.y)) ^ 2 + (x.ofLp 2 * (g.a + h.a) - (g.a * g.z + h.a * h.z)) ^ 2) -/ ring
@[fun_prop] theorem Gs.cont (g : Gs) : Continuous g.f := by unfold Gs.f; /-> ⊢ Continuous fun x => g.w * rexp (-(g.a * ‖x - g.c‖ ^ 2)) -/ fun_prop
lemma gauss_schw {a : ℝ} (p : 0 < a) : ∃ f : V, ∀ x, f x = exp (-(a*‖x‖^2)) := …  -- left out, as it's proved elsewhere
lemma Gs.exv (g : Gs) : ∃ f : V, 0 < g.a → ∀ x, f x = g.f x := by
  by_cases p : 0 < g.a
  --> p : 0 < g.a
  · obtain ⟨f, h⟩ := gauss_schw p
    --> f : V;  h : ∀ (x : Space), f x = rexp (-(g.a * ‖x‖ ^ 2))
    exact ⟨g.w • SchwartzMap.compSubConstCLM ℝ g.c f, fun _ x => by simp [h, Gs.f]⟩
  --> p : ¬0 < g.a
  · exact ⟨0, fun h => (p h).elim⟩
def Gs.v (g : Gs) : V := g.exv.choose
variable {g h : Gs}
theorem Gs.v_eq (p : 0 < g.a) (x) : g.v x = g.f x := g.exv.choose_spec p x
theorem Gs.dec (p : 0 < g.a) : Dec g.f := (decV g.v).congr (Gs.v_eq p)
theorem p32_eq {t : ℝ} (h : 0 < t) : p32 t = t ^ (3/2:ℝ) := by
  rw [p32, sqrt_eq_rpow, show (3/2:ℝ) = 1 + 1/2 by norm_num, rpow_add h, rpow_one]
theorem Gs.int (p : 0 < g.a) : ∫ x, g.f x = g.m := by
  simp only [Gs.f, integral_const_mul, Gs.m, mass]
  --> ⊢ g.w * ∫ (a : Space), rexp (-(g.a * ‖a - g.c‖ ^ 2)) = g.w * p32 (π / g.a)
  rw [integral_sub_right_eq_self (fun x : Space => exp (-(g.a*‖x‖^2))), p32_eq (by positivity)]
  --> ⊢ g.w * ∫ (x : Space), rexp (-(g.a * ‖x‖ ^ 2)) ∂volume = g.w * (π / g.a) ^ (3 / 2)
  congr 1; /-> ⊢ ∫ (x : Space), rexp (-(g.a * ‖x‖ ^ 2)) ∂volume = (π / g.a) ^ (3 / 2) -/ simpa using GaussianFourier.integral_rexp_neg_mul_sq_norm (V := Space) p
theorem Gs.vv (p : 0 < g.a) (q : 0 < h.a) (x) : g.v x * h.v x = (g.mul h).f x := by
  rw [Gs.v_eq p, Gs.v_eq q, Gs.mul_f (add_pos p q)]
theorem Gs.S (p : 0 < g.a) (q : 0 < h.a) : fS g.v h.v = ov g.a g.x g.y g.z g.w h.a h.x h.y h.z h.w := by
  simp only [fS_eq, Gs.vv p q]; /-> ⊢ ∫ (x : Space), (g.mul h).f x = ov g.a g.x g.y g.z g.w h.a h.x h.y h.z h.w -/ exact Gs.int (add_pos p q)
lemma Gs.der (g : Gs) (x : Space) : HasFDerivAt g.f ((-2*g.a*g.f x) • innerSL ℝ (x - g.c)) x := by
  have := ((((hasFDerivAt_id x).sub_const g.c).norm_sq.const_mul g.a).neg.exp).const_mul g.w
  --> this : HasFDerivAt (fun y => g.w * rexp ((-fun y => g.a * ‖id y - g.c‖ ^ 2) y)) (g.w • rexp ((-fun y => g.a * ‖id y - g.c‖ ^ 2) x) • -(g.a • 2 • (innerSL ℝ) (id x - g.c) ∘SL ContinuousLinearMap.id ℝ Space)) x
  refine this.congr_fderiv ?_
  --> ⊢ g.w • rexp ((-fun y => g.a * ‖id y - g.c‖ ^ 2) x) • -(g.a • 2 • (innerSL ℝ) (id x - g.c) ∘SL ContinuousLinearMap.id ℝ Space) = (-2 * g.a * g.f x) • (innerSL ℝ) (x - g.c)
  ext v; simp [Gs.f]; /-> v : Space  ⊢ g.w * (rexp (-(g.a * ‖x - g.c‖ ^ 2)) * (g.a * (2 * (inner ℝ x v - inner ℝ g.c v)))) = 2 * g.a * (g.w * rexp (-(g.a * ‖x - g.c‖ ^ 2))) * (inner ℝ x v - inner ℝ g.c v) -/ ring
lemma Gs.d1 (p : 0 < g.a) (i x) : dV i g.v x = -2*g.a*((x i - g.c i) * g.f x) := by
  rw [dV_apply, funext (Gs.v_eq p), (g.der x).fderiv]; simp [ee, EuclideanSpace.inner_single_right]; /-> ⊢ 2 * g.a * g.f x * (x.ofLp i - g.c.ofLp i) = 2 * g.a * ((x.ofLp i - g.c.ofLp i) * g.f x) -/ ring
lemma Gs.d2 (p : 0 < g.a) (i x) : dV i (dV i g.v) x = (4*g.a^2*(x i - g.c i)^2 - 2*g.a) * g.f x := by
  have : HasFDerivAt (fun x : Space => -2*g.a*((x i - g.c i) * g.f x)) _ x := ((((EuclideanSpace.proj (𝕜 := ℝ) i).hasFDerivAt (x := x)).sub_const (g.c i)).mul (g.der x)).const_mul (-2*g.a)
  --> this : HasFDerivAt (fun x => -2 * g.a * ((x.ofLp i - g.c.ofLp i) * g.f x)) ((-2 * g.a) • (((EuclideanSpace.proj i) x - g.c.ofLp i) • (-2 * g.a * g.f x) • (innerSL ℝ) (x - g.c) + g.f x • EuclideanSpace.proj i)) x
  rw [dV_apply, funext (Gs.d1 p i), this.fderiv]; simp [ee, EuclideanSpace.inner_single_right]; /-> ⊢ 2 * g.a * ((x.ofLp i - g.c.ofLp i) * (2 * g.a * g.f x * (x.ofLp i - g.c.ofLp i))) + -(2 * g.a * g.f x) = … -/ ring
lemma int_dV (i) (f : V) : ∫ x, dV i f x = 0 := by
  have := integral_mul_fderiv_eq_neg_fderiv_mul_of_integrable (μ := volume) (f := fun _ : Space => (1:ℝ)) (g := f) (v := ee i) (by simp) (by simpa [← dV_apply] using (dV i f).integrable) (by simpa using f.integrable) (fun _ _ => by fun_prop) (fun _ _ => f.differentiableAt)
  simpa [dV_apply] using this
lemma Gs.mom (p : 0 < g.a) (B C : Space) : ∫ x : Space, ∑ i, (x i - B i) * (x i - C i) * g.f x = (3/(2*g.a) + ∑ i, (g.c i - B i) * (g.c i - C i)) * g.m := by
  let F (i) : V := (1/(4*g.a^2)) • dV i (dV i g.v) - ((2*g.c i - B i - C i)/(2*g.a)) • dV i g.v + (1/(2*g.a) + (g.c i - B i) * (g.c i - C i)) • g.v
  have a (i) (x : Space) : (x i - B i) * (x i - C i) * g.f x = F i x := by
    simp [F, Gs.d1 p, Gs.d2 p, Gs.v_eq p]; field_simp; /-> ⊢ … * g.a * 4 * 2 = g.f x * (2 * (g.a * 4 * (x.ofLp i - g.c.ofLp i) ^ 2 - 2 + g.a * 4 * (x.ofLp i - g.c.ofLp i) * (g.c.ofLp i * 2 - B.ofLp i - C.ofLp i)) + 4 * (1 + g.a * 2 * (g.c.ofLp i - B.ofLp i) * (g.c.ofLp i - C.ofLp i))) -/ ring
  have b (i) : ∫ x, F i x = (1/(2*g.a) + (g.c i - B i) * (g.c i - C i)) * g.m := by
    rw [← SchwartzMap.integralCLM_apply ℝ]; simp only [F]; bil
    --> ⊢ 1 / (4 * g.a ^ 2) * (SchwartzMap.integralCLM ℝ volume) ((dV i) ((dV i) g.v)) - (2 * g.c.ofLp i - B.ofLp i - C.ofLp i) / (2 * g.a) * (SchwartzMap.integralCLM ℝ volume) ((dV i) g.v) + … * (SchwartzMap.integralCLM ℝ volume) g.v = (1 / (2 * g.a) + (g.c.ofLp i - B.ofLp i) * (g.c.ofLp i - C.ofLp i)) * g.m
    simp [int_dV, Gs.v_eq p, Gs.int p]
  simp only [a]; rw [integral_finset_sum _ fun i _ => (F i).integrable]
  --> ⊢ ∑ i, ∫ (a : Space), (F i) a ∂volume = (3 / (2 * g.a) + ∑ x, (g.c.ofLp x - B.ofLp x) * (g.c.ofLp x - C.ofLp x)) * g.m
  simp only [b, Fin.sum_univ_three]; /-> ⊢ (1 / (2 * g.a) + (g.c.ofLp 0 - B.ofLp 0) * (g.c.ofLp 0 - C.ofLp 0)) * g.m + (1 / (2 * g.a) + (g.c.ofLp 1 - B.ofLp 1) * (g.c.ofLp 1 - C.ofLp 1)) * g.m + (1 / (2 * g.a) + (g.c.ofLp 2 - B.ofLp 2) * (g.c.ofLp 2 - C.ofLp 2)) * g.m = (3 / (2 * g.a) + ((g.c.ofLp 0 - B.ofLp 0) * (g.c.ofLp 0 - C.ofLp 0) + (g.c.ofLp 1 - B.ofLp 1) * (g.c.ofLp 1 - C.ofLp 1) + (g.c.ofLp 2 - B.ofLp 2) * (g.c.ofLp 2 - C.ofLp 2))) * g.m -/ ring
theorem Gs.T (p : 0 < g.a) (q : 0 < h.a) : fT g.v h.v = kin g.a g.x g.y g.z g.w h.a h.x h.y h.z h.w := by
  simp only [fT_eq, fS_eq]
  --> ⊢ 1 / 2 * ∑ x, ∫ (x_1 : Space), ((dV x) g.v) x_1 * ((dV x) h.v) x_1 = …
  rw [← integral_finset_sum _ fun i _ => (dec2 _ _).int]
  --> ⊢ 1 / 2 * ∫ (a : Space), ∑ i, ((dV i) g.v) a * ((dV i) h.v) a = kin g.a g.x g.y g.z g.w h.a h.x h.y h.z h.w
  have this (i x) : dV i g.v x * dV i h.v x = 4*g.a*h.a * ((x i - g.c i) * (x i - h.c i) * (g.mul h).f x) := by
    rw [Gs.d1 p, Gs.d1 q, ← Gs.mul_f (add_pos p q)]; /-> ⊢ -2 * g.a * ((x.ofLp i - g.c.ofLp i) * g.f x) * (-2 * h.a * ((x.ofLp i - h.c.ofLp i) * h.f x)) = 4 * g.a * h.a * (… * (g.f x * h.f x)) -/ ring
  simp only [this, ← mul_sum, integral_const_mul]
  --> ⊢ 1 / 2 * (4 * g.a * h.a * ∫ (a : Space), ∑ i, (a.ofLp i - g.c.ofLp i) * (a.ofLp i - h.c.ofLp i) * (g.mul h).f a) = …
  rw [Gs.mom (g := g.mul h) (add_pos p q), kin, show ov g.a g.x g.y g.z g.w h.a h.x h.y h.z h.w = (g.mul h).m from rfl]
  --> ⊢ 1 / 2 * (4 * g.a * h.a * ((3 / (2 * (g.mul h).a) + ∑ i, ((g.mul h).c.ofLp i - g.c.ofLp i) * ((g.mul h).c.ofLp i - h.c.ofLp i)) * (g.mul h).m)) = (g.mul h).m * red g.a h.a * (3 - 2 * red g.a h.a * dd (g.x - h.x) (g.y - h.y) (g.z - h.z))
  generalize (g.mul h).m = m
  --> m : ℝ  ⊢ 1 / 2 * (4 * g.a * h.a * (… * m)) = m * red g.a h.a * …
  simp [Fin.sum_univ_three, Gs.c, Gs.mul, cen, red, dd]; field_simp; /-> ⊢ 4 * (3 * (g.a + h.a) + 2 * ((g.a * g.x + h.a * h.x - (g.a + h.a) * g.x) * (g.a * g.x + h.a * h.x - (g.a + h.a) * h.x) + (g.a * g.y + h.a * h.y - (g.a + h.a) * g.y) * (g.a * g.y + h.a * h.y - (g.a + h.a) * h.y) + (g.a * g.z + h.a * h.z - (g.a + h.a) * g.z) * (g.a * g.z + h.a * h.z - (g.a + h.a) * h.z))) * m = 2 ^ 2 * m * (3 * (g.a + h.a) - 2 * g.a * h.a * ((g.x - h.x) ^ 2 + (g.y - h.y) ^ 2 + (g.z - h.z) ^ 2)) -/ ring
lemma inv_rep {f : Space → ℝ} (d : Dec f) (c : Space) : ∫ x, ‖x-c‖⁻¹ * f x = 2/√π * ∫ t in Set.Ioi (0:ℝ), ∫ x, exp (-‖x-c‖^2*t^2) * f x := by
  have e (x : Space) : ∫ t in Set.Ioi (0:ℝ), exp (-‖x-c‖^2*t^2) = √π/2 * ‖x-c‖⁻¹ := by
    rw [integral_gaussian_Ioi, sqrt_div pi_pos.le, sqrt_sq (norm_nonneg _)]; /-> ⊢ √π / ‖x - c‖ / 2 = √π / 2 * ‖x - c‖⁻¹ -/ ring
  have := d.1
  --> this : Measurable f
  rw [← integral_integral_swap, ← integral_const_mul]
  --> ⊢ ∫ (x : Space), ‖x - c‖⁻¹ * f x = ∫ (a : Space), 2 / √π * ∫ (y : ℝ) in Set.Ioi 0, rexp (-‖a - c‖ ^ 2 * y ^ 2) * f a
  · congr 1; ext x; rw [integral_mul_const, e]; /-> x : Space  ⊢ ‖x - c‖⁻¹ * f x = 2 / √π * (√π / 2 * ‖x - c‖⁻¹ * f x) -/ field_simp
  --> ⊢ Integrable (Function.uncurry fun x t => rexp (-‖x - c‖ ^ 2 * t ^ 2) * f x) (volume.prod (volume.restrict (Set.Ioi 0)))
  refine (integrable_prod_iff (Measurable.aestronglyMeasurable (by unfold Function.uncurry; fun_prop))).2 ⟨?_, ?_⟩
  --> ⊢ ∀ᵐ (x : Space), Integrable (fun y => Function.uncurry (fun x t => rexp (-‖x - c‖ ^ 2 * t ^ 2) * f x) (x, y)) (volume.restrict (Set.Ioi 0))
  · filter_upwards [ae_ne c] with x hx
    --> x : Space;  hx : x ≠ c
    exact ((integrable_exp_neg_mul_sq (pow_pos (norm_pos_iff.2 (sub_ne_zero.2 hx)) 2)).mul_const (f x)).integrableOn
  --> ⊢ Integrable (fun x => ∫ (y : ℝ) in Set.Ioi 0, ‖Function.uncurry (fun x t => rexp (-‖x - c‖ ^ 2 * t ^ 2) * f x) (x, y)‖) volume
  · simp only [Function.uncurry, norm_mul, norm_eq_abs, abs_exp, integral_mul_const, e, mul_assoc]
    --> ⊢ Integrable (fun x => √π / 2 * (‖x - c‖⁻¹ * |f x|)) volume
    exact (wtU c _ d.abs).const_mul _
lemma subs {a : ℝ} (p : 0 < a) (F : ℝ → ℝ) : ∫ s in (0:ℝ)..1, F s = ∫ t in Set.Ioi (0:ℝ), a / p32 (a+t^2) * F (t/√(a+t^2)) := by
  have d (t : ℝ) : HasDerivAt (fun t => t/√(a+t^2)) (a / p32 (a+t^2)) t := by
    have q : 0 < a+t^2 := by positivity
    refine ((hasDerivAt_id' t).div (((hasDerivAt_pow 2 t).const_add a).sqrt q.ne') (by positivity)).congr_deriv ?_
    --> ⊢ (1 * √(a + t ^ 2) - t * (↑2 * t ^ (2 - 1) / (2 * √(a + t ^ 2)))) / √(a + t ^ 2) ^ 2 = a / p32 (a + t ^ 2)
    rw [p32, sq_sqrt q.le]; field_simp; rw [sq_sqrt q.le]; norm_num; /-> ⊢ (a + t ^ 2) * 2 - t * 2 * t = a * 2 -/ ring
  have po (t : ℝ) : 0 < a / p32 (a+t^2) := by unfold p32; /-> ⊢ 0 < a / ((a + t ^ 2) * √(a + t ^ 2)) -/ positivity
  have im : (fun t => t/√(a+t^2)) '' Set.Ioi 0 = Set.Ioo 0 1 := by
    ext s; constructor
    --> s : ℝ  ⊢ s ∈ (fun t => t / √(a + t ^ 2)) '' Set.Ioi 0 → s ∈ Set.Ioo 0 1
    · rintro ⟨t, (ht : 0 < t), rfl⟩
      --> t : ℝ;  ht : 0 < t  ⊢ (fun t => t / √(a + t ^ 2)) t ∈ Set.Ioo 0 1
      exact ⟨by positivity, (div_lt_one (by positivity)).2 (lt_sqrt_of_sq_lt (by linarith))⟩
    --> s : ℝ  ⊢ s ∈ Set.Ioo 0 1 → s ∈ (fun t => t / √(a + t ^ 2)) '' Set.Ioi 0
    · rintro ⟨h0, h1⟩
      --> h0 : 0 < s;  h1 : s < 1
      have : 0 < 1-s^2 := by nlinarith
      refine ⟨s*√(a/(1-s^2)), Set.mem_Ioi.2 (by positivity), ?_⟩
      --> ⊢ (fun t => t / √(a + t ^ 2)) (s * √(a / (1 - s ^ 2))) = s
      have e : a + (s*√(a/(1-s^2)))^2 = a/(1-s^2) := by rw [mul_pow, sq_sqrt (by positivity)]; field_simp; /-> ⊢ 1 - s ^ 2 + s ^ 2 = 1 -/ ring
      simp only [e]; /-> ⊢ s * √(a / (1 - s ^ 2)) / √(a / (1 - s ^ 2)) = s -/ field_simp
  rw [intervalIntegral.integral_of_le zero_le_one, integral_Ioc_eq_integral_Ioo, ← im, integral_image_eq_integral_abs_deriv_smul measurableSet_Ioi (fun t _ => (d t).hasDerivWithinAt) (strictMono_of_hasDerivAt_pos d po).injective.injOn]
  --> ⊢ ∫ (x : ℝ) in Set.Ioi 0, |a / p32 (a + x ^ 2)| • F (x / √(a + x ^ 2)) = …
  simp only [abs_of_pos (po _), smul_eq_mul]
lemma F0_eq (u : ℝ) : F0 u = ∫ s in (0:ℝ)..1, exp (-u*s^2) := by
  unfold F0; split_ifs with h
  --> h : u < 1e-30  ⊢ boys 0 u = ∫ (s : ℝ) in 0..1, rexp (-u * s ^ 2)
  · simp [boys]
  --> h : ¬u < 1e-30  ⊢ erfq √u = ∫ (s : ℝ) in 0..1, rexp (-u * s ^ 2)
  have p : 0 < u := lt_of_lt_of_le (by norm_num) (not_lt.1 h)
  have := intervalIntegral.integral_comp_mul_left (a := 0) (b := 1) (fun t => exp (-t^2)) (sqrt_pos.2 p).ne'
  --> this : ∫ (x : ℝ) in 0..1, rexp (-(√u * x) ^ 2) = (√u)⁻¹ • ∫ (x : ℝ) in √u * 0..√u * 1, rexp (-x ^ 2)
  simp only [mul_pow, sq_sqrt p.le, mul_zero, mul_one, smul_eq_mul] at this
  --> this : ∫ (x : ℝ) in 0..1, rexp (-(u * x ^ 2)) = (√u)⁻¹ * ∫ (x : ℝ) in 0..√u, rexp (-x ^ 2)
  simp only [neg_mul, this, erfq, spi, erf]; field_simp
lemma Gs.inv_gen (p : 0 < g.a) (x y z : ℝ) (P : Space → ℝ) (Q : ℝ → ℝ) (d : Dec fun r => P r * g.f r)
    (H : ∀ t : ℝ, ∫ r, P r * (g.mul ⟨t^2,x,y,z,1⟩).f r = Q (t^2/(g.a+t^2)) * (g.mul ⟨t^2,x,y,z,1⟩).m) :
    ∫ r, ‖r - !₂[x,y,z]‖⁻¹ * (P r * g.f r) = 2*π*g.w/g.a * ∫ s in (0:ℝ)..1, Q (s^2) * exp (-(g.a*dd (g.x-x) (g.y-y) (g.z-z))*s^2) := by
  rw [inv_rep d, subs p, ← integral_const_mul, ← integral_const_mul]; congr 1; ext t
  --> t : ℝ
  --> ⊢ 2 / √π * ∫ (x_1 : Space), rexp (-‖x_1 - !₂[x, y, z]‖ ^ 2 * t ^ 2) * (P x_1 * g.f x_1) = 2 * π * g.w / g.a * (g.a / p32 (g.a + t ^ 2) * (Q ((t / √(g.a + t ^ 2)) ^ 2) * rexp (… * (t / √(g.a + t ^ 2)) ^ 2)))
  have q : 0 < g.a+t^2 := by positivity
  have (r : Space) : exp (-‖r - !₂[x,y,z]‖^2*t^2) * (P r * g.f r) = P r * (g.mul ⟨t^2,x,y,z,1⟩).f r := by
    rw [← Gs.mul_f q]; simp only [Gs.f, Gs.c]; /-> ⊢ … * (P r * (g.w * rexp (-(g.a * ‖r - !₂[g.x, g.y, g.z]‖ ^ 2)))) = P r * (g.w * rexp (-(g.a * ‖r - !₂[g.x, g.y, g.z]‖ ^ 2)) * (1 * rexp (-(t ^ 2 * ‖r - !₂[x, y, z]‖ ^ 2)))) -/ ring_nf
  simp only [this, H, div_pow, sq_sqrt q.le]
  --> ⊢ 2 / √π * (Q (t ^ 2 / (g.a + t ^ 2)) * (g.mul { a := t ^ 2, x := x, y := y, z := z, w := 1 }).m) = 2 * π * g.w / g.a * (g.a / p32 (g.a + t ^ 2) * (Q (t ^ 2 / (g.a + t ^ 2)) * rexp (… * (t ^ 2 / (g.a + t ^ 2)))))
  simp only [Gs.m, Gs.mul, mass, mw, p32, sqrt_div pi_pos.le, red]
  --> ⊢ 2 / √π * (Q (t ^ 2 / (g.a + t ^ 2)) * (g.w * 1 * rexp (-(g.a * t ^ 2 / (g.a + t ^ 2) * dd (g.x - x) (g.y - y) (g.z - z))) * (π / (g.a + t ^ 2) * (√π / √(g.a + t ^ 2))))) = 2 * π * g.w / g.a * (g.a / ((g.a + t ^ 2) * √(g.a + t ^ 2)) * …)
  field_simp
theorem Gs.coul_eq (p : 0 < g.a) (x y z : ℝ) : ∫ r, ‖r - !₂[x,y,z]‖⁻¹ * g.f r = coul g.a g.x g.y g.z g.w x y z := by
  have := Gs.inv_gen p x y z (fun _ => 1) (fun _ => 1) ((Gs.dec p).smul 1) fun t => by
    --> t : ℝ
    --> ⊢ ∫ (r : Space), 1 * (g.mul { a := t ^ 2, x := x, y := y, z := z, w := 1 }).f r = 1 * (g.mul { a := t ^ 2, x := x, y := y, z := z, w := 1 }).m
    simp only [one_mul]; /-> ⊢ ∫ (r : Space), … = … -/ exact Gs.int (show 0 < g.a+t^2 by positivity)
  --> this : ∫ (r : WithLp 2 (Fin 3 → ℝ)), ‖r - !₂[x, y, z]‖⁻¹ * (1 * g.f r) = 2 * π * g.w / g.a * ∫ (s : ℝ) in 0..1, 1 * rexp (-(g.a * dd (g.x - x) (g.y - y) (g.z - z)) * s ^ 2)
  simpa [coul, F0_eq] using this
theorem Dec.rmul {f : Space → ℝ} (d : Dec f) (c : Space) : Dec fun x => ‖x-c‖ * f x := by
  have := d.1
  --> this : Measurable f
  refine d.mono (by fun_prop) (1+‖c‖) 1 fun x => ?_
  --> x : Space  ⊢ |‖x - c‖ * f x| ≤ (1 + ‖c‖) * (1 + ‖x‖) ^ 1 * |f x|
  rw [abs_mul, abs_norm]; gcongr; nlinarith [norm_sub_le x c, norm_nonneg x, norm_nonneg c]
theorem Gs.rint_eq (p : 0 < g.a) (x y z : ℝ) : ∫ r, ‖r - !₂[x,y,z]‖ * g.f r = rint g.a g.x g.y g.z g.w x y z := by
  have := Gs.inv_gen p x y z (fun r => ‖r - !₂[x,y,z]‖^2) (fun s => 1/(2*g.a) * (3*(1-s) + 2*(g.a*dd (g.x-x) (g.y-y) (g.z-z))*(1-s)^2)) ((((Gs.dec p).rmul !₂[x,y,z]).rmul !₂[x,y,z]).congr fun _ => by ring) fun t => by
    --> t : ℝ
    --> ⊢ ∫ (r : Space), ‖r - !₂[x, y, z]‖ ^ 2 * (g.mul { a := t ^ 2, x := x, y := y, z := z, w := 1 }).f r = 1 / (2 * g.a) * (3 * (1 - t ^ 2 / (g.a + t ^ 2)) + 2 * (g.a * dd (g.x - x) (g.y - y) (g.z - z)) * (1 - t ^ 2 / (g.a + t ^ 2)) ^ 2) * (g.mul { a := t ^ 2, x := x, y := y, z := z, w := 1 }).m
    have q : 0 < g.a+t^2 := by positivity
    convert Gs.mom (g := g.mul ⟨t^2,x,y,z,1⟩) q !₂[x,y,z] !₂[x,y,z] using 2
    --> ⊢ (fun r => …) = fun x_1 => ∑ i, (x_1.ofLp i - !₂[x, y, z].ofLp i) * (x_1.ofLp i - !₂[x, y, z].ofLp i) * ….f x_1
    · ext r; simp [nsq, dd, Fin.sum_univ_three]; /-> r : Space  ⊢ ((r.ofLp 0 - x) * (r.ofLp 0 - x) + (r.ofLp 1 - y) * (r.ofLp 1 - y) + (r.ofLp 2 - z) * (r.ofLp 2 - z)) * … = (r.ofLp 0 - x) * (r.ofLp 0 - x) * … r + (r.ofLp 1 - y) * (r.ofLp 1 - y) * (g.mul { a := t ^ 2, x := x, y := y, z := z, w := 1 }).f r + (r.ofLp 2 - z) * (r.ofLp 2 - z) * (g.mul { a := t ^ 2, x := x, y := y, z := z, w := 1 }).f r -/ ring
    --> ⊢ … = 3 / (2 * ….a) + ∑ i, ((g.mul { a := t ^ 2, x := x, y := y, z := z, w := 1 }).c.ofLp i - !₂[x, y, z].ofLp i) * ((g.mul { a := t ^ 2, x := x, y := y, z := z, w := 1 }).c.ofLp i - !₂[x, y, z].ofLp i)
    · simp [dd, Fin.sum_univ_three, Gs.c, Gs.mul, cen]; field_simp; /-> ⊢ (g.a + t ^ 2 - t ^ 2) * (3 * (g.a + t ^ 2) + g.a * 2 * (g.a + t ^ 2 - t ^ 2) * ((g.x - x) ^ 2 + (g.y - y) ^ 2 + (g.z - z) ^ 2)) = g.a * (3 * (g.a + t ^ 2) + 2 * ((g.a * g.x + t ^ 2 * x - (g.a + t ^ 2) * x) ^ 2 + (g.a * g.y + t ^ 2 * y - (g.a + t ^ 2) * y) ^ 2 + (g.a * g.z + t ^ 2 * z - (g.a + t ^ 2) * z) ^ 2)) -/ ring
  --> this : ∫ (r : WithLp 2 (Fin 3 → ℝ)), ‖r - !₂[x, y, z]‖⁻¹ * (‖r - !₂[x, y, z]‖ ^ 2 * g.f r) = 2 * π * g.w / g.a * ∫ (s : ℝ) in 0..1, 1 / (2 * g.a) * (3 * (1 - s ^ 2) + 2 * (g.a * dd (g.x - x) (g.y - y) (g.z - z)) * (1 - s ^ 2) ^ 2) * rexp (-(g.a * dd (g.x - x) (g.y - y) (g.z - z)) * s ^ 2)
  have e (r f : ℝ) : r⁻¹ * (r^2*f) = r*f := by by_cases h : r = 0; simp [h]; /-> h : ¬r = 0 -/ field_simp
  simp only [e] at this
  --> this : ∫ (r : WithLp 2 (Fin 3 → ℝ)), ‖r - !₂[x, y, z]‖ * g.f r = …
  simp only [this, rint, F0_eq]
  --> ⊢ 2 * π * g.w / g.a * ∫ (s : ℝ) in 0..1, 1 / (2 * g.a) * (3 * (1 - s ^ 2) + 2 * (g.a * dd (g.x - x) (g.y - y) (g.z - z)) * (1 - s ^ 2) ^ 2) * rexp (-(g.a * dd (g.x - x) (g.y - y) (g.z - z)) * s ^ 2) = π * g.w / (g.a * g.a) * (((2 * (g.a * dd (g.x - x) (g.y - y) (g.z - z)) + 1) * ∫ (s : ℝ) in 0..1, rexp (-(g.a * dd (g.x - x) (g.y - y) (g.z - z)) * s ^ 2)) + rexp (-(g.a * dd (g.x - x) (g.y - y) (g.z - z))))
  generalize g.a*dd (g.x-x) (g.y-y) (g.z-z) = u
  --> u : ℝ
  --> ⊢ 2 * π * g.w / g.a * ∫ (s : ℝ) in 0..1, 1 / (2 * g.a) * (3 * (1 - s ^ 2) + 2 * u * (1 - s ^ 2) ^ 2) * rexp (-u * s ^ 2) = π * g.w / (g.a * g.a) * (((2 * u + 1) * ∫ (s : ℝ) in 0..1, rexp (-u * s ^ 2)) + rexp (-u))
  have k := intervalIntegral.integral_eq_sub_of_hasDerivAt (a := 0) (b := 1) (f := fun s => (2*s-s^3) * exp (-u*s^2)) (f' := fun s => (3*(1-s^2) + 2*u*(1-s^2)^2) * exp (-u*s^2) - (2*u+1) * exp (-u*s^2))
    (fun s _ => ((((hasDerivAt_id' s).const_mul 2).sub (hasDerivAt_pow 3 s)).mul ((hasDerivAt_pow 2 s).const_mul (-u)).exp).congr_deriv (by simp; ring)) (Continuous.intervalIntegrable (by fun_prop) _ _)
  --> k : ∫ (y : ℝ) in 0..1, (3 * (1 - y ^ 2) + 2 * u * (1 - y ^ 2) ^ 2) * rexp (-u * y ^ 2) - (2 * u + 1) * rexp (-u * y ^ 2) = (2 * 1 - 1 ^ 3) * rexp (-u * 1 ^ 2) - (2 * 0 - 0 ^ 3) * rexp (-u * 0 ^ 2)
  rw [intervalIntegral.integral_sub (Continuous.intervalIntegrable (by fun_prop) _ _) (Continuous.intervalIntegrable (by fun_prop) _ _), intervalIntegral.integral_const_mul, sub_eq_iff_eq_add] at k
  --> k : ∫ (x : ℝ) in 0..1, (3 * (1 - x ^ 2) + 2 * u * (1 - x ^ 2) ^ 2) * rexp (-u * x ^ 2) = … + (2 * u + 1) * ∫ (x : ℝ) in 0..1, rexp (-u * x ^ 2)
  simp only [mul_assoc (1/(2*g.a)), intervalIntegral.integral_const_mul, k]
  --> ⊢ 2 * π * g.w / g.a * (1 / (2 * g.a) * ((2 * 1 - 1 ^ 3) * rexp (-u * 1 ^ 2) - (2 * 0 - 0 ^ 3) * rexp (-u * 0 ^ 2) + (2 * u + 1) * ∫ (x : ℝ) in 0..1, rexp (-u * x ^ 2))) = π * g.w / (g.a * g.a) * (((2 * u + 1) * ∫ (x : ℝ) in 0..1, rexp (-u * x ^ 2)) + rexp (-u))
  norm_num; /-> ⊢ 2 * π * g.w / g.a * (g.a⁻¹ * (1 / 2) * (rexp (-u) + (2 * u + 1) * ∫ (x : ℝ) in 0..1, rexp (-(u * x ^ 2)))) = π * g.w / (g.a * g.a) * (((2 * u + 1) * ∫ (x : ℝ) in 0..1, rexp (-(u * x ^ 2))) + rexp (-u)) -/ ring
theorem Gs.U (p : 0 < g.a) (q : 0 < h.a) (x y z) : fU !₂[x,y,z] g.v h.v = coul (g.mul h).a (g.mul h).x (g.mul h).y (g.mul h).z (g.mul h).w x y z := by
  simp only [fU_eq, Gs.vv p q]; /-> ⊢ ∫ (x_1 : Space), ‖x_1 - !₂[x, y, z]‖⁻¹ * (g.mul h).f x_1 = … -/ exact Gs.coul_eq (add_pos p q) ..
theorem Gs.R (p : 0 < g.a) (q : 0 < h.a) (x y z) : fR !₂[x,y,z] g.v h.v = rint (g.mul h).a (g.mul h).x (g.mul h).y (g.mul h).z (g.mul h).w x y z := by
  simp only [fR_eq, Gs.vv p q]; /-> ⊢ ∫ (x_1 : Space), ‖x_1 - !₂[x, y, z]‖ * (g.mul h).f x_1 = … -/ exact Gs.rint_eq (add_pos p q) ..
end Numerics
end

noncomputable section
namespace Numerics
open MeasureTheory Finset Real
variable {M M' : Type*} [AddCommGroup M] [Module ℝ M] [AddCommGroup M'] [Module ℝ M'] {n m : ℕ} {A B C : ℕ → ℕ → ℝ} {x y : ℕ → ℝ}
def lc (n : ℕ) (φ : ℕ → M) (x : ℕ → ℝ) : M := ∑ i ∈ range n, x i • φ i
def qf (n m : ℕ) (A : ℕ → ℕ → ℝ) (x y : ℕ → ℝ) : ℝ := ∑ i ∈ range n, ∑ j ∈ range m, x i * A i j * y j
def vm (n : ℕ) (x : ℕ → ℝ) (A : ℕ → ℕ → ℝ) (j : ℕ) : ℝ := ∑ i ∈ range n, x i * A i j
theorem sumc {f g : ℕ → M} (h : ∀ i < n, f i = g i) : ∑ i ∈ range n, f i = ∑ i ∈ range n, g i := sum_congr rfl fun i hi => h i (mem_range.1 hi)
theorem qf_congr (h : ∀ i < n, ∀ j < m, A i j = B i j) : qf n m A x y = qf n m B x y :=
  sumc fun i hi => sumc fun j hj => by rw [h i hi j hj]
theorem lc_l (F : M →ₗ[ℝ] M' →ₗ[ℝ] ℝ) (φ g) : F (lc n φ x) g = ∑ i ∈ range n, x i * F (φ i) g := by simp [lc]
theorem lc_r (F : M →ₗ[ℝ] ℝ) (φ) : F (lc n φ x) = ∑ i ∈ range n, x i * F (φ i) := by simp [lc]
theorem gram (F : M →ₗ[ℝ] M' →ₗ[ℝ] ℝ) {φ ψ} (h : ∀ i < n, ∀ j < m, A i j = F (φ i) (ψ j)) : qf n m A x y = F (lc n φ x) (lc m ψ y) := by
  rw [qf_congr h, lc_l]; simp only [lc_r, mul_sum]; /-> ⊢ qf n m (fun i j => (F (φ i)) (ψ j)) x y = ∑ x_1 ∈ range n, ∑ i ∈ range m, x x_1 * (y i * (F (φ x_1)) (ψ i)) -/ exact sumc fun i _ => sumc fun j _ => by ring
theorem lc_lc (φ : ℕ → M) : lc n (fun i => lc m φ (A i)) x = lc m φ (vm n x A) := by
  simp only [lc, vm, smul_sum, sum_smul, mul_smul]; /-> ⊢ ∑ i ∈ range n, ∑ x_1 ∈ range m, x i • A i x_1 • φ x_1 = ∑ i ∈ range m, ∑ x_1 ∈ range n, x x_1 • A x_1 i • φ i -/ exact sum_comm
theorem qf_vm : qf n m A x y = ∑ j ∈ range m, vm n x A j * y j := by
  simp only [qf, vm, sum_mul]; /-> ⊢ ∑ i ∈ range n, ∑ j ∈ range m, x i * A i j * y j = ∑ j ∈ range m, ∑ i ∈ range n, x i * A i j * y j -/ exact sum_comm
theorem qf_row : qf n m A x y = ∑ i ∈ range n, x i * ∑ j ∈ range m, A i j * y j := by simp only [qf, mul_sum, mul_assoc]
theorem qf_tr : qf n m A x y = qf m n (fun i j => A j i) y x := by
  rw [qf, sum_comm]; exact sumc fun i _ => sumc fun j _ => by ring
theorem qf_add : qf n m (fun i j => A i j + B i j) x y = qf n m A x y + qf n m B x y := by simp [qf, mul_add, add_mul, sum_add_distrib]
theorem qf_sub : qf n m (fun i j => A i j - B i j) x y = qf n m A x y - qf n m B x y := by simp [qf, mul_sub, sub_mul]
theorem qf_mul (c : ℝ) : qf n m (fun i j => c * A i j) x y = c * qf n m A x y := by
  simp only [qf, mul_sum]; exact sumc fun i _ => sumc fun j _ => by ring
theorem qf_zero : qf n m (fun _ _ => 0) x y = 0 := by simp [qf]
theorem qf_sum {ι} (s : Finset ι) (A : ι → ℕ → ℕ → ℝ) : qf n m (fun i j => ∑ k ∈ s, A k i j) x y = ∑ k ∈ s, qf n m (A k) x y := by
  simp only [qf, mul_sum, sum_mul]; /-> ⊢ ∑ x_1 ∈ range n, ∑ x_2 ∈ range m, ∑ i ∈ s, x x_1 * A i x_1 x_2 * y x_2 = ∑ k ∈ s, ∑ i ∈ range n, ∑ j ∈ range m, x i * A k i j * y j -/ exact (sumc fun i _ => sum_comm).trans sum_comm
theorem qf_one (a b : ℕ → ℝ) : qf n m (fun i j => a i * b j) x y = (∑ i ∈ range n, x i * a i) * ∑ j ∈ range m, y j * b j := by
  rw [sum_mul_sum]; exact sumc fun i _ => sumc fun j _ => by ring
theorem qf_diag (d : ℕ → ℝ) : qf n n (fun i j => if i = j then d i else 0) x y = ∑ i ∈ range n, x i * d i * y i :=
  sumc fun i hi => by simp [hi]
theorem psd.qf (h : psd n A) (x) : 0 ≤ qf n n A x x := h x
theorem qf_split : qf (n+m) (n+m) A x x = qf n n A x x + qf n m (fun i j => A i (n+j)) x (fun j => x (n+j)) + qf m n (fun i j => A (n+i) j) (fun j => x (n+j)) x + qf m m (fun i j => A (n+i) (n+j)) (fun j => x (n+j)) (fun j => x (n+j)) := by
  simp only [qf, sum_range_add, sum_add_distrib]; ring
theorem qf_blk : qf (n+m) (n+m) (fun i j => if i < n then (if j < n then A i j else B i j) else if j < n then 0 else C i j) x x = qf n n A x x + qf n m (fun i j => B i (n+j)) x (fun j => x (n+j)) + qf m m (fun i j => C (n+i) (n+j)) (fun j => x (n+j)) (fun j => x (n+j)) := by
  rw [qf_split]; congr 1
  --> ⊢ (qf n n … x x + qf n m (fun i j => if i < n then if n + j < n then A i (n + j) else B i (n + j) else if n + j < n then 0 else C i (n + j)) x fun j => x (n + j)) + qf m n (fun i j => if n + i < n then if j < n then A (n + i) j else B (n + i) j else if j < n then 0 else C (n + i) j) (fun j => x (n + j)) x = qf n n A x x + …
  · rw [qf_congr (n := m) (m := n) (B := fun _ _ => 0) (by intro i _ j h; simp [h]), qf_zero, add_zero]
    --> ⊢ (qf n n (fun i j => if i < n then if j < n then A i j else B i j else if j < n then 0 else C i j) x x + qf n m (fun i j => if i < n then if n + j < n then A i (n + j) else B i (n + j) else if n + j < n then 0 else C i (n + j)) x fun j => x (n + j)) = qf n n A x x + qf n m (fun i j => B i (n + j)) x fun j => x (n + j)
    congr 1 <;> exact qf_congr fun i hi j hj => by simp [hi, hj]
  --> ⊢ (qf m m (fun i j => if n + i < n then if n + j < n then A (n + i) (n + j) else B (n + i) (n + j) else if n + j < n then 0 else C (n + i) (n + j)) (fun j => x (n + j)) fun j => x (n + j)) = …
  · simp
theorem tri {k : ℕ} (h : k < n) (f g : ℕ → ℝ) (z : ∀ j, k < j → f j = 0) : ∑ j ∈ range (k+1), f j * g j = ∑ j ∈ range n, f j * g j :=
  sum_subset (range_subset_range.2 h) fun j _ hj => by rw [z j (by simpa using hj), zero_mul]
theorem symt {i j : ℕ} {a b c : ℝ} (h : a = c) (k : b = c) : (if j ≤ i then (if j ≤ i then a else 0) else if i ≤ j then b else 0) = c := by
  split_ifs <;> first | assumption | omega
end Numerics
end

noncomputable section
namespace Numerics
open MeasureTheory Finset Real
open scoped FourierTransform
lemma nn_deriv {f g : ℝ → ℝ} (d : ∀ x, HasDerivAt f (g x) x) (z : f 0 = 0) (p : ∀ x, 0 ≤ x → 0 ≤ g x) (x) (h : 0 ≤ x) : 0 ≤ f x := by
  rw [← z]
  exact monotoneOn_of_hasDerivWithinAt_nonneg (convex_Ici 0) (fun x _ => (d x).continuousAt.continuousWithinAt) (fun x _ => (d x).hasDerivWithinAt) (fun x hx => p x (interior_subset hx)) (le_refl (0:ℝ)) h h
lemma simpson {q a b : ℝ} (hq : 0 < q) (h : a ≤ b) : exp (-(q*a))/q - exp (-(q*b))/q ≤ (b-a)/6 * (exp (-(q*a)) + 4*exp (-(q*((a+b)/2))) + exp (-(q*b))) := by
  have h1 := nn_deriv (fun x => ((hasDerivAt_id' x).fun_mul (hasDerivAt_cosh x)).fun_sub (hasDerivAt_sinh x)) (by simp) (fun x h => by nlinarith [sinh_nonneg_iff.2 h])
  --> h1 : ∀ (x : ℝ), 0 ≤ x → 0 ≤ x * cosh x - sinh x
  have h2 := nn_deriv (fun x => (((hasDerivAt_id' x).fun_mul (hasDerivAt_sinh x)).add_const 2).fun_sub ((hasDerivAt_cosh x).const_mul 2)) (by simp) (fun x h => by linarith [h1 x h])
  --> h2 : ∀ (x : ℝ), 0 ≤ x → 0 ≤ x * sinh x + 2 - 2 * cosh x
  have h3 := nn_deriv (fun x => ((hasDerivAt_id' x).fun_mul ((hasDerivAt_cosh x).add_const 2)).fun_sub ((hasDerivAt_sinh x).const_mul 3)) (by simp) (fun x h => by linarith [h2 x h]) (q*(b-a)/2) (by nlinarith)
  --> h3 : 0 ≤ q * (b - a) / 2 * (cosh (q * (b - a) / 2) + 2) - 3 * sinh (q * (b - a) / 2)
  rw [← sub_div, div_le_iff₀ hq, show -(q*a) = -(q*((a+b)/2)) + q*(b-a)/2 by ring, show -(q*b) = -(q*((a+b)/2)) + -(q*(b-a)/2) by ring, exp_add, exp_add]
  --> ⊢ rexp (-(q * ((a + b) / 2))) * rexp (q * (b - a) / 2) - rexp (-(q * ((a + b) / 2))) * rexp (-(q * (b - a) / 2)) ≤ (b - a) / 6 * (rexp (-(q * ((a + b) / 2))) * rexp (q * (b - a) / 2) + 4 * rexp (-(q * ((a + b) / 2))) + rexp (-(q * ((a + b) / 2))) * rexp (-(q * (b - a) / 2))) * q
  rw [cosh_eq, sinh_eq] at h3
  --> h3 : 0 ≤ q * (b - a) / 2 * ((rexp (q * (b - a) / 2) + rexp (-(q * (b - a) / 2))) / 2 + 2) - 3 * ((rexp (q * (b - a) / 2) - rexp (-(q * (b - a) / 2))) / 2)
  linarith [mul_nonneg h3 (exp_pos (-(q*((a+b)/2)))).le]
theorem cc_pos (F : Facts) {z} (hz : z < 4) : 0 < cc z := by have := (F.1 z hz).1; unfold cc; /-> this : 0 < kk z  ⊢ 0 < kk z * kk z / 2 -/ positivity
lemma tn_pos (F : Facts) {z} (hz : z < 4) : ∀ i ≤ NT z, 0 ≤ tn z i
  | 0, _ => (F.1 z hz).2.1.ge
  | i+1, h => (tn_pos F hz i (by omega)).trans ((F.1 z hz).2.2 i h)
lemma simpson2 (F : Facts) {z} (hz : z < 4) {p : ℝ} (hp : 0 ≤ p) : 1/(p+cc z) ≤ ∑ i ∈ range (NT z), ∑ s ∈ range 2, tw z i s * exp (-(p*tt z i s)) + tl z * exp (-(p*tn z (NT z))) := by
  have c := cc_pos F hz
  --> c : 0 < cc z
  have this (N) (h : N ≤ NT z) : 1/(p+cc z) ≤ ∑ i ∈ range N, ∑ s ∈ range 2, tw z i s * exp (-(p*tt z i s)) + exp (-(cc z*tn z N)) * ((tn z N - tn z (N-1))/6+1/(p+cc z)) * exp (-(p*tn z N)) := by
    induction N with
    --> h : 0 ≤ NT z
    --> ⊢ 1 / (p + cc z) ≤ ∑ i ∈ range 0, … + rexp (-(cc z * tn z 0)) * ((tn z 0 - tn z (0 - 1)) / 6 + 1 / (p + cc z)) * rexp (-(p * tn z 0))
    | zero => simp [(F.1 z hz).2.1]
    | succ N ih =>
      --> ih : N ≤ NT z → 1 / (p + cc z) ≤ ∑ i ∈ range N, ∑ s ∈ range 2, tw z i s * rexp (-(p * tt z i s)) + rexp (-(cc z * tn z N)) * ((tn z N - tn z (N - 1)) / 6 + 1 / (p + cc z)) * rexp (-(p * tn z N))
      --> h : N + 1 ≤ NT z
      --> ⊢ 1 / (p + cc z) ≤ ∑ i ∈ range (N + 1), … + rexp (-(cc z * tn z (N + 1))) * ((tn z (N + 1) - tn z (N + 1 - 1)) / 6 + 1 / (p + cc z)) * rexp (-(p * tn z (N + 1)))
      have s := simpson (q := p+cc z) (by positivity) ((F.1 z hz).2.2 N h)
      --> s : rexp (-((p + cc z) * tn z N)) / (p + cc z) - rexp (-((p + cc z) * tn z (N + 1))) / (p + cc z) ≤ (tn z (N + 1) - tn z N) / 6 * (rexp (-((p + cc z) * tn z N)) + 4 * rexp (-((p + cc z) * ((tn z N + tn z (N + 1)) / 2))) + rexp (-((p + cc z) * tn z (N + 1))))
      simp only [add_mul, neg_add, exp_add] at s
      --> s : rexp (-(p * tn z N)) * rexp (-(cc z * tn z N)) / (p + cc z) - rexp (-(p * tn z (N + 1))) * rexp (-(cc z * tn z (N + 1))) / (p + cc z) ≤ (tn z (N + 1) - tn z N) / 6 * (rexp (-(p * tn z N)) * rexp (-(cc z * tn z N)) + 4 * (rexp (-(p * ((tn z N + tn z (N + 1)) / 2))) * rexp (-(cc z * ((tn z N + tn z (N + 1)) / 2)))) + rexp (-(p * tn z (N + 1))) * rexp (-(cc z * tn z (N + 1))))
      grw [sum_range_succ, add_assoc]
      --> ⊢ 1 / (p + cc z) ≤ ∑ x ∈ range N, ∑ s ∈ range 2, tw z x s * rexp (-(p * tt z x s)) + (∑ s ∈ range 2, tw z N s * rexp (-(p * tt z N s)) + …)
      refine (ih (by omega)).trans (add_le_add le_rfl ?_)
      --> ⊢ rexp (-(cc z * tn z N)) * ((tn z N - tn z (N - 1)) / 6 + 1 / (p + cc z)) * rexp (-(p * tn z N)) ≤ … + …
      simp [sum_range_succ, tw, tt]
      --> ⊢ rexp (-(cc z * tn z N)) * ((tn z N - tn z (N - 1)) / 6 + (p + cc z)⁻¹) * rexp (-(p * tn z N)) ≤ rexp (-(cc z * tn z N)) * ((tn z (N + 1) - tn z (N - 1)) / 6) * rexp (-(p * tn z N)) + rexp (-(cc z * ((tn z N + tn z (N + 1)) / 2))) * (2 * (tn z (N + 1) - tn z N) / 3) * rexp (-(p * ((tn z N + tn z (N + 1)) / 2))) + rexp (-(cc z * tn z (N + 1))) * ((tn z (N + 1) - tn z N) / 6 + (p + cc z)⁻¹) * rexp (-(p * tn z (N + 1)))
      linear_combination s
  refine (this _ le_rfl).trans ?_
  --> ⊢ … + rexp (-(cc z * tn z (NT z))) * ((tn z (NT z) - tn z (NT z - 1)) / 6 + 1 / (p + cc z)) * rexp (-(p * tn z (NT z))) ≤ ∑ i ∈ range (NT z), ∑ s ∈ range 2, tw z i s * rexp (-(p * tt z i s)) + tl z * rexp (-(p * tn z (NT z)))
  unfold tl; gcongr; /-> ⊢ cc z ≤ p + cc z -/ linarith
def cxV : V →L[ℝ] SchwartzMap Space ℂ := SchwartzMap.postcompCLM Complex.ofRealCLM
lemma cxV_ap (f x) : cxV f x = (f x : ℂ) := rfl
def hatV (ξ : Space) : V →ₗ[ℝ] ℂ := ⟨⟨fun f => 𝓕 (cxV f) ξ, by simp⟩, by simp⟩
def prV (ξ : Space) : BF V := (innerₗ ℂ).compl₁₂ (hatV ξ) (hatV ξ)
lemma prV_eq (ξ f g) : prV ξ f g = (inner ℂ (𝓕 (cxV f) ξ) (𝓕 (cxV g) ξ)).re := rfl
lemma prV_dec (f g) : Dec fun ξ => prV ξ f g := by
  let r : SchwartzMap Space ℂ →L[ℝ] V := SchwartzMap.postcompCLM Complex.reCLM
  let i : SchwartzMap Space ℂ →L[ℝ] V := SchwartzMap.postcompCLM Complex.imCLM
  refine ((dec2 (r (𝓕 (cxV f))) (r (𝓕 (cxV g)))).add (dec2 (i (𝓕 (cxV f))) (i (𝓕 (cxV g))))).congr fun x => ?_
  --> x : Space
  --> ⊢ (r (𝓕 (cxV f))) x * (r (𝓕 (cxV g))) x + (i (𝓕 (cxV f))) x * (i (𝓕 (cxV g))) x = ((prV x) f) g
  simp [prV_eq, r, i]; /-> ⊢ ((𝓕 (cxV f)) x).re * ((𝓕 (cxV g)) x).re + ((𝓕 (cxV f)) x).im * ((𝓕 (cxV g)) x).im = ((𝓕 (cxV g)) x).re * ((𝓕 (cxV f)) x).re + ((𝓕 (cxV g)) x).im * ((𝓕 (cxV f)) x).im -/ ring
lemma prV_S (f) : ∀ g, fS f g = ∫ ξ, prV ξ f g := by
  intro g
  --> g : V
  have I : Integrable fun ξ => inner ℂ (𝓕 (cxV f) ξ) (𝓕 (cxV g) ξ) := by
    simp only [RCLike.inner_apply]
    --> ⊢ Integrable (fun ξ => (𝓕 (cxV g)) ξ * (starRingEnd ℂ) ((𝓕 (cxV f)) ξ)) volume
    exact ((𝓕 (cxV g)).memLp 2 volume).integrable_mul ((𝓕 (cxV f)).memLp 2 volume).star
  refine Eq.trans ?_ (integral_re I).symm
  --> ⊢ (fS f) g = RCLike.re (∫ (x : Space), inner ℂ ((𝓕 (cxV f)) x) ((𝓕 (cxV g)) x))
  rw [SchwartzMap.integral_inner_fourier_fourier, fS_symm]
  --> ⊢ (fS g) f = RCLike.re (∫ (x : Space), inner ℂ ((cxV f) x) ((cxV g) x))
  simp only [RCLike.inner_apply, cxV_ap, Complex.conj_ofReal, ← Complex.ofReal_mul, integral_complex_ofReal]; rw [fS_eq]; /-> ⊢ ∫ (x : Space), g x * f x = RCLike.re ↑(∫ (x : Space), g x * f x) -/ rfl
lemma prV_d (i ξ f) : prV ξ (dV i f) (dV i f) = 4*π^2*ξ i^2 * prV ξ f f := by
  have : cxV (dV i f) = LineDeriv.lineDerivOp (ee i) (cxV f) := by
    ext x
    --> x : Space  ⊢ (cxV ((dV i) f)) x = (LineDeriv.lineDerivOp (ee i) (cxV f)) x
    have h : HasFDerivAt (cxV f) _ x := Complex.ofRealCLM.hasFDerivAt.comp x f.differentiableAt.hasFDerivAt
    --> h : HasFDerivAt (⇑(cxV f)) (Complex.ofRealCLM ∘SL fderiv ℝ (⇑f) x) x
    rw [SchwartzMap.lineDerivOp_apply_eq_fderiv, h.fderiv, cxV_ap, dV_apply]; /-> ⊢ ↑((fderiv ℝ (⇑f) x) (ee i)) = (Complex.ofRealCLM ∘SL fderiv ℝ (⇑f) x) (ee i) -/ rfl
  have t : (inner ℝ · (ee i)).HasTemperateGrowth := by fun_prop
  have e : inner ℝ ξ (ee i) = ξ i := by simp [ee, EuclideanSpace.inner_single_right]
  rw [prV_eq, prV_eq, this, SchwartzMap.fourier_lineDerivOp_eq]
  --> ⊢ (inner ℂ (((2 * ↑π * Complex.I) • (SchwartzMap.smulLeftCLM ℂ fun x => inner ℝ x (ee i)) (𝓕 (cxV f))) ξ) (((2 * ↑π * Complex.I) • (SchwartzMap.smulLeftCLM ℂ fun x => inner ℝ x (ee i)) (𝓕 (cxV f))) ξ)).re = 4 * π ^ 2 * ξ.ofLp i ^ 2 * (inner ℂ ((𝓕 (cxV f)) ξ) ((𝓕 (cxV f)) ξ)).re
  simp only [RCLike.inner_apply]
  --> ⊢ (… ξ * (starRingEnd ℂ) …).re = 4 * π ^ 2 * ξ.ofLp i ^ 2 * ((𝓕 (cxV f)) ξ * (starRingEnd ℂ) ((𝓕 (cxV f)) ξ)).re
  simp [t, e]; /-> ⊢ 2 * π * (ξ.ofLp i * ((𝓕 (cxV f)) ξ).re) * (2 * π * (ξ.ofLp i * ((𝓕 (cxV f)) ξ).re)) + 2 * π * (ξ.ofLp i * ((𝓕 (cxV f)) ξ).im) * (2 * π * (ξ.ofLp i * ((𝓕 (cxV f)) ξ).im)) = 4 * π ^ 2 * ξ.ofLp i ^ 2 * (((𝓕 (cxV f)) ξ).re * ((𝓕 (cxV f)) ξ).re + ((𝓕 (cxV f)) ξ).im * ((𝓕 (cxV f)) ξ).im) -/ ring
lemma cgauss {a : ℝ} (h : 0 < a) (w : Space) : ∫ v : Space, Complex.exp (-a*‖v‖^2 + (-2*π*Complex.I) * (inner ℝ w v : ℝ)) = (p32 (π/a) * exp (-(π^2*‖w‖^2/a)) : ℝ) := by
  rw [GaussianFourier.integral_cexp_neg_mul_sq_norm_add (by simpa), p32_eq (by positivity), Complex.ofReal_mul, Complex.ofReal_cpow (by positivity)]
  --> ⊢ (↑π / ↑a) ^ (↑(Module.finrank ℝ Space) / 2) * Complex.exp ((-2 * ↑π * Complex.I) ^ 2 * ↑‖w‖ ^ 2 / (4 * ↑a)) = ↑(π / a) ^ ↑(3 / 2) * ↑(rexp (-(π ^ 2 * ‖w‖ ^ 2 / a)))
  congr 1
  --> ⊢ (↑π / ↑a) ^ (↑(Module.finrank ℝ Space) / 2) = ↑(π / a) ^ ↑(3 / 2)
  · simp
  --> ⊢ Complex.exp ((-2 * ↑π * Complex.I) ^ 2 * ↑‖w‖ ^ 2 / (4 * ↑a)) = ↑(rexp (-(π ^ 2 * ‖w‖ ^ 2 / a)))
  push_cast; congr 1; simp only [mul_pow, Complex.I_sq]; /-> ⊢ (-2) ^ 2 * ↑π ^ 2 * -1 * ↑‖w‖ ^ 2 / (4 * ↑a) = -(↑π ^ 2 * ↑‖w‖ ^ 2 / ↑a) -/ ring
lemma Gs.hat {g : Gs} (p : 0 < g.a) (ξ) : 𝓕 (cxV g.v) ξ = (g.m : ℂ) * Complex.exp ((-(π^2*‖ξ‖^2/g.a) : ℝ) + (-2*π*inner ℝ g.c ξ : ℝ) * Complex.I) := by
  rw [SchwartzMap.fourier_coe, fourier_eq', ← integral_add_right_eq_self _ g.c]
  --> ⊢ ∫ (x : Space), Complex.exp (↑(-2 * π * inner ℝ (x + g.c) ξ) * Complex.I) • (cxV g.v) (x + g.c) ∂volume = …
  have := congrArg (g.w * Complex.exp ((-2*π*inner ℝ g.c ξ : ℝ) * Complex.I) * ·) (cgauss p ξ)
  --> this : ↑g.w * Complex.exp (↑(-2 * π * inner ℝ g.c ξ) * Complex.I) * ∫ (v : Space), Complex.exp (-↑g.a * ↑‖v‖ ^ 2 + -2 * ↑π * Complex.I * ↑(inner ℝ ξ v)) = ↑g.w * Complex.exp (↑(-2 * π * inner ℝ g.c ξ) * Complex.I) * ↑(p32 (π / g.a) * rexp (-(π ^ 2 * ‖ξ‖ ^ 2 / g.a)))
  simp only [← integral_const_mul] at this
  --> this : ∫ (a : Space), … * Complex.exp (-↑g.a * ↑‖a‖ ^ 2 + -2 * ↑π * Complex.I * ↑(inner ℝ ξ a)) = …
  convert this using 1
  --> ⊢ … = ∫ (a : Space), ↑g.w * Complex.exp (↑(-2 * π * inner ℝ g.c ξ) * Complex.I) * Complex.exp (-↑g.a * ↑‖a‖ ^ 2 + -2 * ↑π * Complex.I * ↑(inner ℝ ξ a))
  · congr 1; ext v
    --> v : Space
    --> ⊢ Complex.exp (↑(-2 * π * inner ℝ (v + g.c) ξ) * Complex.I) • (cxV g.v) (v + g.c) = … * Complex.exp (-↑g.a * ↑‖v‖ ^ 2 + -2 * ↑π * Complex.I * ↑(inner ℝ ξ v))
    rw [cxV_ap, Gs.v_eq p, Gs.f, add_sub_cancel_right, inner_add_left, real_inner_comm v, smul_eq_mul]; push_cast
    --> ⊢ Complex.exp (-2 * ↑π * (↑(inner ℝ v ξ) + ↑(inner ℝ g.c ξ)) * Complex.I) * (↑g.w * Complex.exp (-(↑g.a * ↑‖v‖ ^ 2))) = ↑g.w * Complex.exp (-2 * ↑π * ↑(inner ℝ g.c ξ) * Complex.I) * Complex.exp (-↑g.a * ↑‖v‖ ^ 2 + -2 * ↑π * Complex.I * ↑(inner ℝ v ξ))
    rw [mul_left_comm, mul_assoc (g.w:ℂ), ← Complex.exp_add, ← Complex.exp_add]; /-> ⊢ ↑g.w * Complex.exp (… * Complex.I + -(↑g.a * ↑‖v‖ ^ 2)) = ↑g.w * Complex.exp (-2 * ↑π * ↑(inner ℝ g.c ξ) * Complex.I + …) -/ ring_nf
  --> ⊢ … = ↑g.w * Complex.exp (↑(-2 * π * inner ℝ g.c ξ) * Complex.I) * ↑(p32 (π / g.a) * rexp (-(π ^ 2 * ‖ξ‖ ^ 2 / g.a)))
  · rw [Complex.exp_add, Gs.m, mass]; push_cast; /-> ⊢ ↑g.w * ↑(p32 (π / g.a)) * (Complex.exp (-(↑π ^ 2 * ↑‖ξ‖ ^ 2 / ↑g.a)) * Complex.exp (-2 * ↑π * ↑(inner ℝ g.c ξ) * Complex.I)) = ↑g.w * Complex.exp (-2 * ↑π * ↑(inner ℝ g.c ξ) * Complex.I) * (↑(p32 (π / g.a)) * Complex.exp (-(↑π ^ 2 * ↑‖ξ‖ ^ 2 / ↑g.a))) -/ ring
lemma heat_int (f g) {t : ℝ} (h : 0 ≤ t) : Integrable fun ξ : Space => exp (-(2*π^2*‖ξ‖^2*t)) * prV ξ f g :=
  ((prV_dec f g).bmul (by fun_prop) 1 fun x => by simp; positivity).int
lemma Gs.heat {g h : Gs} (p : 0 < g.a) (q : 0 < h.a) {t : ℝ} (ht : 0 ≤ t) : ∫ ξ : Space, exp (-(2*π^2*‖ξ‖^2*t)) * prV ξ g.v h.v = g.m*h.m*hk (1/g.a+1/h.a+2*t) (dd (g.x-h.x) (g.y-h.y) (g.z-h.z)) := by
  set s := 1/g.a+1/h.a+2*t with es
  --> ⊢ … = g.m * h.m * hk s …
  have sp : 0 < s := by positivity
  have a : 0 < π^2*s := by positivity
  have e (ξ : Space) : exp (-(2*π^2*‖ξ‖^2*t)) * prV ξ g.v h.v = g.m*h.m* RCLike.re (Complex.exp (-(π^2*s:ℝ)*‖ξ‖^2 + (-2*π*Complex.I) * (inner ℝ (h.c-g.c) ξ : ℝ))) := by
    rw [prV_eq, Gs.hat p, Gs.hat q, RCLike.re_to_complex, ← Complex.re_ofReal_mul, ← Complex.re_ofReal_mul]; congr 1
    --> ⊢ ↑(rexp (-(2 * π ^ 2 * ‖ξ‖ ^ 2 * t))) * inner ℂ (↑g.m * Complex.exp (↑(-(π ^ 2 * ‖ξ‖ ^ 2 / g.a)) + ↑(-2 * π * inner ℝ g.c ξ) * Complex.I)) (↑h.m * Complex.exp (↑(-(π ^ 2 * ‖ξ‖ ^ 2 / h.a)) + ↑(-2 * π * inner ℝ h.c ξ) * Complex.I)) = ↑(g.m * h.m) * Complex.exp …
    simp only [RCLike.inner_apply, map_mul, ← Complex.exp_conj, map_add, Complex.conj_ofReal, Complex.conj_I, Complex.ofReal_exp]
    --> ⊢ Complex.exp ↑(-(2 * π ^ 2 * ‖ξ‖ ^ 2 * t)) * (↑h.m * … * (↑g.m * Complex.exp (↑(-(π ^ 2 * ‖ξ‖ ^ 2 / g.a)) + ↑(-2 * π * inner ℝ g.c ξ) * -Complex.I))) = …
    rw [show ∀ a b c d e : ℂ, a*(b*c*(d*e)) = d*b*(a*c*e) by intros; ring, ← Complex.exp_add, ← Complex.exp_add, inner_sub_left, es]; push_cast; congr 2; /-> ⊢ -(2 * ↑π ^ 2 * ↑‖ξ‖ ^ 2 * ↑t) + (-(↑π ^ 2 * ↑‖ξ‖ ^ 2 / ↑h.a) + -2 * ↑π * ↑(inner ℝ h.c ξ) * Complex.I) + (-(↑π ^ 2 * ↑‖ξ‖ ^ 2 / ↑g.a) + -2 * ↑π * ↑(inner ℝ g.c ξ) * -Complex.I) = -(↑π ^ 2 * (1 / ↑g.a + 1 / ↑h.a + 2 * ↑t)) * ↑‖ξ‖ ^ 2 + -2 * ↑π * Complex.I * (↑(inner ℝ h.c ξ) - ↑(inner ℝ g.c ξ)) -/ ring
  simp only [e]
  --> ⊢ ∫ (ξ : Space), g.m * h.m * RCLike.re (Complex.exp (-↑(π ^ 2 * s) * ↑‖ξ‖ ^ 2 + -2 * ↑π * Complex.I * ↑(inner ℝ (h.c - g.c) ξ))) = …
  rw [integral_const_mul, integral_re (GaussianFourier.integrable_cexp_neg_mul_sq_norm_add (by rwa [Complex.ofReal_re]) _ _), cgauss a, RCLike.re_to_complex, Complex.ofReal_re, hk, p32_eq (by positivity), p32_eq (by positivity), show π/(π^2*s) = (π*s)⁻¹ by field_simp, inv_rpow (by positivity), inv_mul_eq_div, norm_sub_rev, nsq]
  --> ⊢ g.m * h.m * (rexp (-(π ^ 2 * dd ((g.c - h.c).ofLp 0) ((g.c - h.c).ofLp 1) ((g.c - h.c).ofLp 2) / (π ^ 2 * s))) / (π * s) ^ (3 / 2)) = g.m * h.m * (rexp (-(dd (g.x - h.x) (g.y - h.y) (g.z - h.z) / s)) / (π * s) ^ (3 / 2))
  congr 4; simp [Gs.c]; /-> ⊢ π ^ 2 * dd (g.x - h.x) (g.y - h.y) (g.z - h.z) / (π ^ 2 * s) = dd (g.x - h.x) (g.y - h.y) (g.z - h.z) / s -/ field_simp
theorem heat (F : Facts) {z} (hz : z < 4) {ι} (s : Finset ι) (g : ι → Gs) (p : ∀ i ∈ s, 0 < (g i).a) (y : ι → ℝ) (u : V) : 2 * fS (∑ i ∈ s, y i • (g i).v) u ≤ fB (cc z) u u + ∑ i ∈ s, ∑ j ∈ s, y i * ((g i).m*(g j).m*gsum z (1/(g i).a+1/(g j).a) (dd ((g i).x-(g j).x) ((g i).y-(g j).y) ((g i).z-(g j).z))) * y j := by
  let W (f g : V) (ξ : Space) := ∑ i ∈ range (NT z), ∑ s ∈ range 2, tw z i s * (exp (-(2*π^2*‖ξ‖^2*tt z i s)) * prV ξ f g) + tl z * (exp (-(2*π^2*‖ξ‖^2*tn z (NT z))) * prV ξ f g)
  let R (f : Space → ℝ) (v : ℝ) := Integrable f ∧ ∫ x, f x = v
  have ad {f g a b} (h : R f a) (k : R g b) : R (fun x => f x + g x) (a+b) := ⟨h.1.add k.1, by rw [integral_add h.1 k.1, h.2, k.2]⟩
  have mu {f a} (c) (h : R f a) : R (fun x => c * f x) (c*a) := ⟨h.1.const_mul c, by rw [integral_const_mul, h.2]⟩
  have su (s : Finset ι) {f : ι → _} {a : ι → ℝ} (h : ∀ i ∈ s, R (f i) (a i)) : R (fun x => ∑ i ∈ s, f i x) (∑ i ∈ s, a i) := ⟨integrable_finset_sum _ fun i hi => (h i hi).1, by rw [integral_finset_sum _ fun i hi => (h i hi).1]; /-> p : ∀ i ∈ s✝, 0 < (g i).a;  f : ι → Space → ℝ;  a : ι → ℝ;  h : ∀ i ∈ s, R (f i) (a i)  ⊢ ∑ i ∈ s, ∫ (a : Space), f i a ∂volume = ∑ i ∈ s, a i -/ exact sum_congr rfl fun i hi => (h i hi).2⟩
  have sn (s : Finset ℕ) {f : ℕ → _} {a : ℕ → ℝ} (h : ∀ i ∈ s, R (f i) (a i)) : R (fun x => ∑ i ∈ s, f i x) (∑ i ∈ s, a i) := ⟨integrable_finset_sum _ fun i hi => (h i hi).1, by rw [integral_finset_sum _ fun i hi => (h i hi).1]; /-> p : ∀ i ∈ s✝, 0 < (g i).a;  s : Finset ℕ;  f : ℕ → Space → ℝ;  a : ℕ → ℝ;  h : ∀ i ∈ s, R (f i) (a i)  ⊢ ∑ i ∈ s, ∫ (a : Space), f i a ∂volume = ∑ i ∈ s, a i -/ exact sum_congr rfl fun i hi => (h i hi).2⟩
  have S (f g) : R (fun ξ => prV ξ f g) (fS f g) := ⟨(prV_dec f g).int, (prV_S f g).symm⟩
  have H (i) (hi : i ∈ s) (j) (hj : j ∈ s) {t : ℝ} (ht : 0 ≤ t) := (⟨heat_int _ _ ht, Gs.heat (p i hi) (p j hj) ht⟩ : R _ _)
  --> H : ∀ i ∈ s, ∀ j ∈ s, ∀ {t : ℝ}, 0 ≤ t → Integrable (fun ξ => rexp (-(2 * π ^ 2 * ‖ξ‖ ^ 2 * t)) * ((prV ξ) (g i).v) (g j).v) volume ∧ ∫ (x : Space), rexp (-(2 * π ^ 2 * ‖x‖ ^ 2 * t)) * ((prV x) (g i).v) (g j).v = (g i).m * (g j).m * hk (1 / (g i).a + 1 / (g j).a + 2 * t) (dd ((g i).x - (g j).x) ((g i).y - (g j).y) ((g i).z - (g j).z))
  have tp (i) (hi : i ∈ range (NT z)) (s) : 0 ≤ tt z i s := by
    have := tn_pos F hz i (mem_range.1 hi).le; have := tn_pos F hz (i+1) (mem_range.1 hi)
    --> this✝ : 0 ≤ tn z i;  this : 0 ≤ tn z (i + 1)
    unfold tt; /-> ⊢ 0 ≤ if s = 0 then tn z i else (tn z i + tn z (i + 1)) / 2 -/ positivity
  have A := ad (ad (mu (1/2) (ad (ad (S (dV 0 u) (dV 0 u)) (S (dV 1 u) (dV 1 u))) (S (dV 2 u) (dV 2 u)))) (mu (cc z) (S u u))) (su s fun i hi => su s fun j hj => mu (y i*y j) (ad (sn (range (NT z)) fun k hk => sn (range 2) fun l _ => mu (tw z k l) (H i hi j hj (tp k hk l))) (mu (tl z) (H i hi j hj (tn_pos F hz _ le_rfl)))))
  set ρ := ∑ i ∈ s, y i • (g i).v with hρ
  --> ⊢ 2 * (fS ρ) u ≤ …
  have B := mu 2 (S ρ u)
  --> B : R (fun x => 2 * ((prV x) ρ) u) (2 * (fS ρ) u)
  have := integral_mono B.1 A.1 fun ξ => by
    --> ξ : Space
    --> ⊢ 2 * ((prV ξ) ρ) u ≤ 1 / 2 * (((prV ξ) ((dV 0) u)) ((dV 0) u) + ((prV ξ) ((dV 1) u)) ((dV 1) u) + ((prV ξ) ((dV 2) u)) ((dV 2) u)) + cc z * ((prV ξ) u) u + ∑ i ∈ s, ∑ i_1 ∈ s, y i * y i_1 * (∑ i_2 ∈ range (NT z), ∑ i_3 ∈ range 2, tw z i_2 i_3 * (rexp (-(2 * π ^ 2 * ‖ξ‖ ^ 2 * tt z i_2 i_3)) * ((prV ξ) (g i).v) (g i_1).v) + tl z * (rexp (-(2 * π ^ 2 * ‖ξ‖ ^ 2 * tn z (NT z))) * ((prV ξ) (g i).v) (g i_1).v))
    have c := cc_pos F hz
    --> c : 0 < cc z
    have P (f) : 0 ≤ prV ξ f f := real_inner_self_nonneg (F := ℂ)
    have h1 := simpson2 F hz (p := 2*π^2*‖ξ‖^2) (by positivity)
    --> h1 : 1 / (2 * π ^ 2 * ‖ξ‖ ^ 2 + cc z) ≤ ∑ i ∈ range (NT z), ∑ s ∈ range 2, tw z i s * rexp (-(2 * π ^ 2 * ‖ξ‖ ^ 2 * tt z i s)) + tl z * rexp (-(2 * π ^ 2 * ‖ξ‖ ^ 2 * tn z (NT z)))
    have e (f g) : W f g ξ = (∑ i ∈ range (NT z), ∑ s ∈ range 2, tw z i s * exp (-(2*π^2*‖ξ‖^2*tt z i s)) + tl z * exp (-(2*π^2*‖ξ‖^2*tn z (NT z)))) * prV ξ f g := by simp only [W, add_mul, sum_mul, mul_assoc]
    generalize (∑ i ∈ range (NT z), ∑ s ∈ range 2, tw z i s * exp (-(2*π^2*‖ξ‖^2*tt z i s)) + tl z * exp (-(2*π^2*‖ξ‖^2*tn z (NT z)))) = w at e h1
    --> w : ℝ;  e : ∀ (f g : V), W f g ξ = w * ((prV ξ) f) g;  h1 : 1 / (2 * π ^ 2 * ‖ξ‖ ^ 2 + cc z) ≤ w
    change _ ≤ _ + ∑ i ∈ s, ∑ j ∈ s, y i*y j*W (g i).v (g j).v ξ
    --> ⊢ 2 * ((prV ξ) ρ) u ≤ … + ∑ i ∈ s, ∑ j ∈ s, y i * y j * W (g i).v (g j).v ξ
    have e2 : ∑ i ∈ s, ∑ j ∈ s, y i*y j*W (g i).v (g j).v ξ = w * prV ξ ρ ρ := by
      rw [hρ, sum_comm]; bil; simp only [e, mul_sum]; /-> ⊢ ∑ x ∈ s, ∑ x_1 ∈ s, y x_1 * y x * (w * ((prV ξ) (g x_1).v) (g x).v) = ∑ x ∈ s, ∑ i ∈ s, w * (y x * (y i * ((prV ξ) (g i).v) (g x).v)) -/ exact sum_congr rfl fun _ _ => sum_congr rfl fun _ _ => by ring
    have qp : 0 < 2*π^2*‖ξ‖^2+cc z := by positivity
    have h2 : 2*prV ξ ρ u ≤ (2*π^2*‖ξ‖^2+cc z) * prV ξ u u + w * prV ξ ρ ρ := by
      generalize 2*π^2*‖ξ‖^2+cc z = q at h1 qp
      --> q : ℝ;  h1 : 1 / q ≤ w;  qp : 0 < q  ⊢ 2 * ((prV ξ) ρ) u ≤ q * ((prV ξ) u) u + w * ((prV ξ) ρ) ρ
      have a := P ρ; have b := P (ρ - q • u); have sy : prV ξ u ρ = prV ξ ρ u := real_inner_comm (F := ℂ) _ _
      --> a : 0 ≤ ((prV ξ) ρ) ρ;  b : 0 ≤ ((prV ξ) (ρ - q • u)) (ρ - q • u)
      bil at b; rw [sy] at b; grw [← h1]; field_simp; /-> b : 0 ≤ ((prV ξ) ρ) ρ - q * ((prV ξ) ρ) u - q * (((prV ξ) ρ) u - q * ((prV ξ) u) u)  ⊢ 2 * ((prV ξ) ρ) u * q ≤ q ^ 2 * ((prV ξ) u) u + ((prV ξ) ρ) ρ -/ linarith
    rw [e2]; simp only [prV_d]; rw [nsq, dd] at h2; /-> h2 : 2 * ((prV ξ) ρ) u ≤ (2 * π ^ 2 * (ξ.ofLp 0 * ξ.ofLp 0 + ξ.ofLp 1 * ξ.ofLp 1 + ξ.ofLp 2 * ξ.ofLp 2) + cc z) * ((prV ξ) u) u + w * ((prV ξ) ρ) ρ  ⊢ 2 * ((prV ξ) ρ) u ≤ 1 / 2 * (4 * π ^ 2 * ξ.ofLp 0 ^ 2 * ((prV ξ) u) u + 4 * π ^ 2 * ξ.ofLp 1 ^ 2 * ((prV ξ) u) u + 4 * π ^ 2 * ξ.ofLp 2 ^ 2 * ((prV ξ) u) u) + cc z * ((prV ξ) u) u + w * ((prV ξ) ρ) ρ -/ linarith
  rw [B.2, A.2] at this
  refine this.trans_eq ?_
  rw [fB_eq, fT_eq, Fin.sum_univ_three]; congr 1
  --> ⊢ ∑ i ∈ s, ∑ i_1 ∈ s, y i * y i_1 * (∑ i_2 ∈ range (NT z), ∑ i_3 ∈ range 2, tw z i_2 i_3 * ((g i).m * (g i_1).m * hk (1 / (g i).a + 1 / (g i_1).a + 2 * tt z i_2 i_3) (dd ((g i).x - (g i_1).x) ((g i).y - (g i_1).y) ((g i).z - (g i_1).z))) + tl z * ((g i).m * (g i_1).m * hk (1 / (g i).a + 1 / (g i_1).a + 2 * tn z (NT z)) (dd ((g i).x - (g i_1).x) ((g i).y - (g i_1).y) ((g i).z - (g i_1).z)))) = …
  refine sum_congr rfl fun i _ => sum_congr rfl fun j _ => ?_
  --> i : ι;  x✝¹ : i ∈ s;  j : ι;  x✝ : j ∈ s  ⊢ (long)
  simp only [gsum, mul_left_comm (tw _ _ _) ((g i).m*(g j).m), ← mul_sum]; ring
end Numerics
end

noncomputable section
namespace Numerics
open MeasureTheory Finset Real
open scoped FourierTransform
lemma ibp0 {F G : Space → ℝ} (v : Space) (a : Integrable F) (b : Integrable G) (m : Measurable G) (d : ∀ x ≠ 0, HasLineDerivAt ℝ F (G x) x v) : ∫ x, G x = 0 := by
  have I : Integrable (Function.uncurry fun (t : ℝ) (x : Space) => G (x+t•v)) ((volume.restrict (Set.Ioc 0 1)).prod volume) := by
    refine (integrable_prod_iff (Measurable.aestronglyMeasurable (by fun_prop))).2 ⟨.of_forall fun t => b.comp_add_right (t•v), ?_⟩
    --> ⊢ Integrable (fun x => ∫ (y : Space), ‖Function.uncurry (fun t x => G (x + t • v)) (x, y)‖) (volume.restrict (Set.Ioc 0 1))
    simp only [Function.uncurry, integral_add_right_eq_self (fun x => ‖G x‖)]; /-> ⊢ Integrable (fun x => ∫ (x : Space), ‖G x‖ ∂volume) (volume.restrict (Set.Ioc 0 1)) -/ exact integrable_const _
  have h := integral_integral_swap I
  --> h : ∫ (x : ℝ) in Set.Ioc 0 1, ∫ (y : Space), G (y + x • v) = ∫ (y : Space), ∫ (x : ℝ) in Set.Ioc 0 1, G (y + x • v)
  simp [integral_add_right_eq_self G] at h
  --> h : ∫ (x : Space), G x ∂volume = ∫ (y : Space), ∫ (x : ℝ) in Set.Ioc 0 1, G (y + x • v)
  have N : ∀ᵐ x : Space, x ∉ (ℝ ∙ v) := measure_eq_zero_iff_ae_notMem.1 (Measure.addHaar_submodule _ (ℝ ∙ v) fun e => by
    --> e : ℝ ∙ v = ⊤  ⊢ False
    have := finrank_span_le_card (R := ℝ) ({v} : Set Space); rw [e] at this; /-> this : Module.finrank ℝ ↥⊤ ≤ #{v}.toFinset -/ simp at this)
  rw [h, integral_congr_ae (g := fun x => F (x+v) - F x), integral_sub (a.comp_add_right v) a, integral_add_right_eq_self, sub_self]
  --> ⊢ (fun y => ∫ (x : ℝ) in Set.Ioc 0 1, G (y + x • v)) =ᵐ[volume] fun x => F (x + v) - F x
  filter_upwards [N, I.prod_left_ae] with x hx i
  --> x : Space;  hx : x ∉ ℝ ∙ v
  --> i : Integrable (fun x_1 => Function.uncurry (fun t x => G (x + t • v)) (x_1, x)) (volume.restrict (Set.Ioc 0 1))
  --> ⊢ ∫ (x_1 : ℝ) in Set.Ioc 0 1, G (x + x_1 • v) = F (x + v) - F x
  rw [← intervalIntegral.integral_of_le zero_le_one, intervalIntegral.integral_eq_sub_of_hasDerivAt (f := fun t => F (x+t•v))]
  --> ⊢ F (x + 1 • v) - F (x + 0 • v) = F (x + v) - F x
  · simp
  --> ⊢ ∀ x_1 ∈ Set.uIcc 0 1, HasDerivAt (fun t => F (x + t • v)) (G (x + x_1 • v)) x_1
  · intro t _
    --> t : ℝ;  a✝ : t ∈ Set.uIcc 0 1  ⊢ HasDerivAt (fun t => F (x + t • v)) (G (x + t • v)) t
    have : HasDerivAt _ _ _ := d (x+t•v) fun e => hx (Submodule.mem_span_singleton.2 ⟨-t, by rw [eq_neg_of_add_eq_zero_left e, neg_smul]⟩)
    --> this : HasDerivAt (fun t_1 => F (x + t • v + t_1 • v)) (G (x + t • v)) 0
    rw [← sub_self t] at this
    --> this : HasDerivAt (fun t_1 => F (x + t • v + t_1 • v)) (G (x + t • v)) (t - t)
    simpa [sub_smul] using this.comp_sub_const t t
  --> ⊢ IntervalIntegrable (fun x_1 => G (x + x_1 • v)) volume 0 1
  · exact (intervalIntegrable_iff_integrableOn_Ioc_of_le zero_le_one).2 i
def HX : Submodule ℝ ((Space → ℝ) × (Fin 3 → Space → ℝ)) where
  carrier := {f | Dec f.1 ∧ ∀ i, Dec (f.2 i) ∧ ∀ x ≠ 0, HasLineDerivAt ℝ f.1 (f.2 i x) x (ee i)}
  zero_mem' := ⟨.zero, fun i => ⟨.zero, fun x _ => hasDerivAt_const (0:ℝ) (0:ℝ)⟩⟩
  add_mem' a b := ⟨a.1.add b.1, fun i => ⟨(a.2 i).1.add (b.2 i).1, fun x h => HasDerivAt.fun_add ((a.2 i).2 x h) ((b.2 i).2 x h)⟩⟩
  smul_mem' c _ a := ⟨a.1.smul c, fun i => ⟨(a.2 i).1.smul c, fun x h => HasDerivAt.const_mul c ((a.2 i).2 x h)⟩⟩
namespace Hy
lemma wt0 : Wt fun x : Space => ‖x‖⁻¹ := by simpa using wtU 0
def e0 : HX →ₗ[ℝ] Space → ℝ := ⟨⟨fun f => f.1.1, fun _ _ => rfl⟩, fun _ _ => rfl⟩
def e1 (i : Fin 3) : HX →ₗ[ℝ] Space → ℝ := ⟨⟨fun f => f.1.2 i, fun _ _ => rfl⟩, fun _ _ => rfl⟩
def U : BF HX := wform e0 (fun f => f.2.1) wt0
def B (k : ℝ) : BF HX := (1/2:ℝ) • ∑ i, wform (e1 i) (fun f => (f.2.2 i).1) Wt.one + (k*k/2) • wform e0 (fun f => f.2.1) Wt.one
lemma U_eq (f g) : U f g = ∫ x, ‖x‖⁻¹ * (f.1.1 x * g.1.1 x) := rfl
lemma B_eq (k f g) : B k f g = 1/2 * (∑ i, ∫ x, f.1.2 i x * g.1.2 i x) + k*k/2 * ∫ x, f.1.1 x * g.1.1 x := by simp [B, wform, e0, e1]
variable (k : ℝ) (l : Space)
def mo (m : ℕ) (j : ℤ) (x : Space) : ℝ := inner ℝ l x^m * ‖x‖^j * exp (-k*‖x‖)
def ra (m : ℕ) (j : ℤ) (x : Space) : ℝ := j * mo k l m (j-1) x + -k * mo k l m j x
def d1 (i : Fin 3) (m : ℕ) (j : ℤ) (x : Space) : ℝ := m * l i * mo k l (m-1) j x + x i/‖x‖ * ra k l m j x
def d2 (i : Fin 3) (m : ℕ) (j : ℤ) (x : Space) : ℝ := m * l i * d1 k l i (m-1) j x + x i/‖x‖ * (j * d1 k l i m (j-1) x + -k * d1 k l i m j x) + (1-(x i/‖x‖)^2) * (j * mo k l m (j-1-1) x + -k * mo k l m (j-1) x)
lemma mo_s (m j) {x : Space} (h : x ≠ 0) : mo k l m (j-1) x = mo k l m j x / ‖x‖ := by
  simp only [mo, zpow_sub_one₀ (norm_ne_zero_iff.2 h)]; /-> ⊢ inner ℝ l x ^ m * (‖x‖ ^ j * ‖x‖⁻¹) * rexp (-k * ‖x‖) = inner ℝ l x ^ m * ‖x‖ ^ j * rexp (-k * ‖x‖) / ‖x‖ -/ ring
lemma inn (i) : inner ℝ l (ee i) = l i := by simp [ee, EuclideanSpace.inner_single_right]
lemma dn (i) {x : Space} (h : x ≠ 0) : HasDerivAt (fun t : ℝ => ‖x+t•ee i‖) (x i/‖x‖) 0 := …  -- left out, as it's much like another proof
lemma dmo (i m j) {x : Space} (h : x ≠ 0) : HasDerivAt (fun t : ℝ => mo k l m j (x+t•ee i)) (d1 k l i m j x) 0 := by
  have a : HasDerivAt (fun t : ℝ => inner ℝ l (x+t•ee i)) (l i) 0 := by
    simpa [inner_add_right, inner_smul_right, inn] using (hasDerivAt_id' (0:ℝ)).mul_const (l i)
  have b := (hasDerivAt_zpow j ‖x‖ (.inl (by simpa))).comp_of_eq 0 (dn i h) (by simp)
  --> b : HasDerivAt ((fun x => x ^ j) ∘ fun t => ‖x + t • ee i‖) (↑j * ‖x‖ ^ (j - 1) * (x.ofLp i / ‖x‖)) 0
  refine (((a.fun_pow m).fun_mul b).fun_mul ((dn i h).const_mul (-k)).exp).congr_deriv ?_
  --> ⊢ (↑m * inner ℝ l (x + 0 • ee i) ^ (m - 1) * l.ofLp i * ((fun x => x ^ j) ∘ fun t => ‖x + t • ee i‖) 0 + inner ℝ l (x + 0 • ee i) ^ m * (↑j * ‖x‖ ^ (j - 1) * (x.ofLp i / ‖x‖))) * rexp (-k * ‖x + 0 • ee i‖) + inner ℝ l (x + 0 • ee i) ^ m * ((fun x => x ^ j) ∘ fun t => ‖x + t • ee i‖) 0 * (rexp (-k * ‖x + 0 • ee i‖) * (-k * (x.ofLp i / ‖x‖))) = d1 k l i m j x
  simp [d1, ra, mo]; /-> ⊢ (↑m * inner ℝ l x ^ (m - 1) * l.ofLp i * ‖x‖ ^ j + inner ℝ l x ^ m * …) * rexp (-(k * ‖x‖)) + -(inner ℝ l x ^ m * ‖x‖ ^ j * (rexp (-(k * ‖x‖)) * (k * (x.ofLp i / ‖x‖)))) = ↑m * l.ofLp i * (inner ℝ l x ^ (m - 1) * ‖x‖ ^ j * rexp (-(k * ‖x‖))) + x.ofLp i / ‖x‖ * (↑j * (inner ℝ l x ^ m * ‖x‖ ^ (j - 1) * rexp (-(k * ‖x‖))) + -(k * (inner ℝ l x ^ m * ‖x‖ ^ j * rexp (-(k * ‖x‖))))) -/ ring
lemma dd1 (i m j) {x : Space} (h : x ≠ 0) : HasDerivAt (fun t : ℝ => d1 k l i m j (x+t•ee i)) (d2 k l i m j x) 0 := by
  have a : HasDerivAt (fun t : ℝ => (x+t•ee i) i) 1 0 := by simpa [ee] using (hasDerivAt_id' (0:ℝ)).const_add (x i)
  refine (((dmo k l i (m-1) j h).const_mul (m*l i)).fun_add ((a.fun_div (dn i h) (by simpa)).fun_mul (((dmo k l i m (j-1) h).const_mul (j:ℝ)).fun_add ((dmo k l i m j h).const_mul (-k))))).congr_deriv ?_
  --> ⊢ ↑m * l.ofLp i * d1 k l i (m - 1) j x + ((1 * ‖x + 0 • ee i‖ - (x + 0 • ee i).ofLp i * (x.ofLp i / ‖x‖)) / ‖x + 0 • ee i‖ ^ 2 * (↑j * mo k l m (j - 1) (x + 0 • ee i) + -k * mo k l m j (x + 0 • ee i)) + (x + 0 • ee i).ofLp i / ‖x + 0 • ee i‖ * (↑j * d1 k l i m (j - 1) x + -k * d1 k l i m j x)) = d2 k l i m j x
  have := norm_ne_zero_iff.2 h
  --> this : ‖x‖ ≠ 0
  simp only [zero_smul, add_zero, d2, mo_s k l _ _ h]; field_simp; /-> ⊢ … * ‖x‖ ^ 4 + ((‖x‖ ^ 2 - x.ofLp i ^ 2) * mo k l m j x * (↑j + -(‖x‖ * k)) + ‖x‖ ^ 3 * x.ofLp i * (↑j * d1 k l i m (j - 1) x + -(k * d1 k l i m j x))) = ‖x‖ ^ 3 * (↑m * l.ofLp i * d1 k l i (m - 1) j x * ‖x‖ + x.ofLp i * (↑j * d1 k l i m (j - 1) x + -(k * d1 k l i m j x))) + (‖x‖ ^ 2 - x.ofLp i ^ 2) * mo k l m j x * (↑j + -(‖x‖ * k)) -/ ring
lemma lap (m j) {x : Space} (h : x ≠ 0) : ∑ i, d2 k l i m j x = k*k*mo k l m j x + m*(m-1:ℕ)*‖l‖^2*mo k l (m-1-1) j x + (j*(j+1+2*m)/‖x‖^2 - 2*k*(m+j+1)/‖x‖) * mo k l m j x := by
  have r := norm_ne_zero_iff.2 h
  --> r : ‖x‖ ≠ 0
  have e (i) : d2 k l i m j x = m*(m-1:ℕ)*mo k l (m-1-1) j x * l i^2 + 2*(j/‖x‖-k)/‖x‖*(m*mo k l (m-1) j x * (x i*l i)) + ((j/‖x‖-k)^2-j/‖x‖^2-(j/‖x‖-k)/‖x‖)/‖x‖^2*mo k l m j x * x i^2 + (j/‖x‖-k)/‖x‖*mo k l m j x := by
    simp only [d2, d1, ra, mo_s k l _ _ h]; push_cast; ring
  have t : m*mo k l (m-1) j x * ∑ i, x i*l i = m*mo k l m j x := by
    rw [show ∑ i, x i*l i = inner ℝ l x by simp [PiLp.inner_apply]]
    --> ⊢ ↑m * mo k l (m - 1) j x * inner ℝ l x = ↑m * mo k l m j x
    cases m with
    --> e : ∀ (i : Fin 3), d2 k l i 0 j x = ↑0 * ↑(0 - 1) * mo k l (0 - 1 - 1) j x * l.ofLp i ^ 2 + 2 * (↑j / ‖x‖ - k) / ‖x‖ * (↑0 * mo k l (0 - 1) j x * (x.ofLp i * l.ofLp i)) + … * mo k l 0 j x * x.ofLp i ^ 2 + (↑j / ‖x‖ - k) / ‖x‖ * mo k l 0 j x
    --> ⊢ ↑0 * mo k l (0 - 1) j x * inner ℝ l x = ↑0 * mo k l 0 j x
    | zero => simp
    --> e : ∀ (i : Fin 3), d2 k l i (m + 1) j x = ↑(m + 1) * ↑(m + 1 - 1) * mo k l (m + 1 - 1 - 1) j x * l.ofLp i ^ 2 + 2 * (↑j / ‖x‖ - k) / ‖x‖ * (↑(m + 1) * mo k l (m + 1 - 1) j x * (x.ofLp i * l.ofLp i)) + … * mo k l (m + 1) j x * x.ofLp i ^ 2 + (↑j / ‖x‖ - k) / ‖x‖ * mo k l (m + 1) j x
    --> ⊢ ↑(m + 1) * mo k l (m + 1 - 1) j x * inner ℝ l x = ↑(m + 1) * mo k l (m + 1) j x
    | succ m => simp only [mo, Nat.add_sub_cancel]; /-> ⊢ ↑(m + 1) * (inner ℝ l x ^ m * ‖x‖ ^ j * rexp (-k * ‖x‖)) * inner ℝ l x = ↑(m + 1) * (inner ℝ l x ^ (m + 1) * ‖x‖ ^ j * rexp (-k * ‖x‖)) -/ ring
  simp only [e, sum_add_distrib, ← mul_sum, t, ← EuclideanSpace.real_norm_sq_eq]
  --> ⊢ ↑m * ↑(m - 1) * mo k l (m - 1 - 1) j x * ‖l‖ ^ 2 + 2 * (↑j / ‖x‖ - k) / ‖x‖ * (↑m * mo k l m j x) + ((↑j / ‖x‖ - k) ^ 2 - ↑j / ‖x‖ ^ 2 - (↑j / ‖x‖ - k) / ‖x‖) / ‖x‖ ^ 2 * mo k l m j x * ‖x‖ ^ 2 + (↑j / ‖x‖ - k) / ‖x‖ * ∑ i, mo k l m j x = …
  simp only [Fin.sum_univ_three]; field_simp; /-> ⊢ ↑m * (↑(m - 1) * mo k l (m - 1 - 1) j x * ‖l‖ ^ 2 * ‖x‖ ^ 2 + 2 * (↑j - ‖x‖ * k) * mo k l m j x) + mo k l m j x * ((↑j - ‖x‖ * k) ^ 2 - ↑j - (↑j - ‖x‖ * k)) + (↑j - ‖x‖ * k) * mo k l m j x * (1 + 1 + 1) = ‖x‖ ^ 2 * (k ^ 2 * mo k l m j x + …) + mo k l m j x * (↑j * (↑j + 1 + ↑m * 2) - 2 * ‖x‖ * k * (↑m + ↑j + 1)) -/ ring
variable {k}
lemma dexp (hk : 0 < k) : Dec fun x : Space => exp (-k*‖x‖) := …  -- left out, as it's much like another proof
@[fun_prop] lemma mmo (m j) : Measurable (mo k l m j) := by unfold mo; /-> ⊢ Measurable fun x => inner ℝ l x ^ m * ‖x‖ ^ j * rexp (-k * ‖x‖) -/ fun_prop
lemma dpow {f : Space → ℝ} (d : Dec f) (m) : Dec fun x => inner ℝ l x^m * f x :=
  d.mono (by have := d.1; fun_prop) (‖l‖^m) m fun x => by
    --> ⊢ |inner ℝ l x ^ m * f x| ≤ ‖l‖ ^ m * (1 + ‖x‖) ^ m * |f x|
    rw [abs_mul, abs_pow, ← mul_pow]; gcongr; grw [abs_real_inner_le_norm]; gcongr; /-> ⊢ ‖x‖ ≤ 1 + ‖x‖ -/ simp
lemma decmo (hk : 0 < k) (m) {j : ℤ} (h : 0 ≤ j) : Dec (mo k l m j) := by
  lift j to ℕ using h
  --> j : ℕ  ⊢ Dec (mo k l m ↑j)
  refine (dpow l (dexp hk) m).mono (mmo ..) 1 j fun x => ?_
  --> x : Space  ⊢ |mo k l m (↑j) x| ≤ 1 * (1 + ‖x‖) ^ j * |inner ℝ l x ^ m * rexp (-k * ‖x‖)|
  rw [mo, mul_comm (_^m), mul_assoc, abs_mul, zpow_natCast, abs_pow, one_mul]; gcongr; /-> ⊢ |‖x‖| ≤ 1 + ‖x‖ -/ simp
lemma wtmo (hk : 0 < k) (m) {j : ℤ} (h : -2 ≤ j) : Wt (mo k l m j) := fun f d => by
  --> ⊢ Integrable (fun x => mo k l m j x * f x) volume
  refine (wt_sing 2 le_rfl _ ((decmo l hk m (j := j+1+1) (by omega)).mul d)).congr ?_
  --> ⊢ (fun x => (fun x => (‖x‖ ^ 2)⁻¹) x * (mo k l m (j + 1 + 1) x * f x)) =ᵐ[volume] fun x => mo k l m j x * f x
  filter_upwards [ae_ne 0] with x h
  --> x : Space;  h : x ≠ 0  ⊢ (‖x‖ ^ 2)⁻¹ * (mo k l m (j + 1 + 1) x * f x) = mo k l m j x * f x
  conv_rhs => rw [show j = j+1+1-1-1 by ring, mo_s _ _ _ _ h, mo_s _ _ _ _ h]
  --> ⊢ (‖x‖ ^ 2)⁻¹ * (mo k l m (j + 1 + 1) x * f x) = mo k l m (j + 1 + 1) x / ‖x‖ / ‖x‖ * f x
  ring
lemma nbd (i) (x : Space) : |x i/‖x‖| ≤ 1 := by
  rw [abs_div, abs_norm]; /-> ⊢ |x.ofLp i| / ‖x‖ ≤ 1 -/ exact div_le_one_of_le₀ (PiLp.norm_apply_le x i) (norm_nonneg _)
lemma wtb {w g : Space → ℝ} (h : Wt w) (m : Measurable g) (b : ∀ x, |g x| ≤ 1) : Wt fun x => g x * w x := fun f d =>
  (h _ (d.bmul m 1 b)).congr (.of_forall fun x => by ring)
lemma wtd1 (hk : 0 < k) (i m) {j : ℤ} (h : -1 ≤ j) : Wt (d1 k l i m j) :=
  ((wtmo l hk _ (by omega)).smul _).add (wtb (((wtmo l hk _ (by omega)).smul _).add ((wtmo l hk _ (by omega)).smul _)) (by fun_prop) (nbd i))
lemma wtd2 (hk : 0 < k) (i m) (j : ℕ) : Wt (d2 k l i m j) :=
  (((wtd1 l hk i _ (by omega)).smul _).add (wtb (((wtd1 l hk i _ (by omega)).smul _).add ((wtd1 l hk i _ (by omega)).smul _)) (by fun_prop) (nbd i))).add (wtb (((wtmo l hk _ (by omega)).smul _).add ((wtmo l hk _ (by omega)).smul _)) (by fun_prop) fun x => by
    --> ⊢ |1 - (x.ofLp i / ‖x‖) ^ 2| ≤ 1
    have := abs_le.1 (nbd i x); rw [abs_le]; /-> this : -1 ≤ x.ofLp i / ‖x‖ ∧ x.ofLp i / ‖x‖ ≤ 1  ⊢ -1 ≤ 1 - (x.ofLp i / ‖x‖) ^ 2 ∧ 1 - (x.ofLp i / ‖x‖) ^ 2 ≤ 1 -/ constructor <;> nlinarith)
def J (hk : 0 < k) (l : Space) (m j : ℕ) : HX := ⟨(mo k l m j, fun i => d1 k l i m j), decmo l hk m (by omega), fun i => ⟨by
  --> ⊢ Dec ((mo k l m ↑j, fun i => d1 k l i m ↑j).2 i)
  have : Dec fun x => ((j:ℤ):ℝ) * mo k l m (j-1) x := by
    rcases j with _|j
    --> ⊢ Dec fun x => ↑↑0 * mo k l m (↑0 - 1) x
    · simpa using Dec.zero
    --> ⊢ Dec fun x => ↑↑(j + 1) * mo k l m (↑(j + 1) - 1) x
    · exact (decmo l hk m (by omega)).smul _
  exact ((decmo l hk _ (by omega)).smul _).add ((this.add ((decmo l hk m (by omega)).smul _)).bmul (by fun_prop) 1 (nbd i)), fun x h => dmo k l i m j h⟩⟩
lemma UJ (hk : 0 < k) (m j f) : U (J hk l m j) f = ∫ x, ‖x‖⁻¹ * (mo k l m j x * f.1.1 x) := rfl
lemma BJ (hk : 0 < k) (m j f) : B k (J hk l m j) f = k*(m+j+1) * U (J hk l m j) f + -(m*(m-1:ℕ)*‖l‖^2/2) * U (J hk l (m-1-1) (j+1)) f + -(j*(j+1+2*m)/2) * U (J hk l m (j-1)) f := by
  have I (i) := wtd2 l hk i m j _ f.2.1
  --> I : ∀ (i : Fin 3), Integrable (fun x => d2 k l i m (↑j) x * (↑f).1 x) volume
  have a (i) : ∫ x, (J hk l m j).1.2 i x * f.1.2 i x = -∫ x, d2 k l i m j x * f.1.1 x := by
    have d := ((J hk l m j).2.2 i).1
    --> d : Dec ((↑(J hk l m j)).2 i)
    rw [eq_neg_iff_add_eq_zero, add_comm, ← integral_add (I i) (d.mul (f.2.2 i).1).int]
    --> ⊢ ∫ (a : Space), d2 k l i m (↑j) a * (↑f).1 a + (↑(J hk l m j)).2 i a * (↑f).2 i a = 0
    refine ibp0 (ee i) (d.mul f.2.1).int ((I i).add (d.mul (f.2.2 i).1).int) (.add (.mul (by unfold d2 d1 ra; fun_prop) f.2.1.1) (d.mul (f.2.2 i).1).1) fun x h => ?_
    --> x : Space;  h : x ≠ 0
    --> ⊢ HasLineDerivAt ℝ (fun x => (↑(J hk l m j)).2 i x * (↑f).1 x) (d2 k l i m (↑j) x * (↑f).1 x + (↑(J hk l m j)).2 i x * (↑f).2 i x) x (ee i)
    exact ((dd1 k l i m j h).fun_mul ((f.2.2 i).2 x h)).congr_deriv (by simp [J])
  have K (c : ℝ) (m j : ℕ) := (wt0 _ ((decmo l hk m (j := j) (by omega)).mul f.2.1)).const_mul c
  --> K : ∀ (c : ℝ) (m j : ℕ), Integrable (fun x => c * ((fun x => ‖x‖⁻¹) x * (mo k l m (↑j) x * (↑f).1 x))) volume
  simp only [B_eq, a, UJ, sum_neg_distrib]
  --> ⊢ (1 / 2 * -∑ x, ∫ (x_1 : Space), d2 k l x m (↑j) x_1 * (↑f).1 x_1) + k * k / 2 * ∫ (x : Space), (↑(J hk l m j)).1 x * (↑f).1 x = ((k * (↑m + ↑j + 1) * ∫ (x : Space), ‖x‖⁻¹ * (mo k l m (↑j) x * (↑f).1 x)) + -(↑m * ↑(m - 1) * ‖l‖ ^ 2 / 2) * ∫ (x : Space), ‖x‖⁻¹ * (mo k l (m - 1 - 1) (↑(j + 1)) x * (↑f).1 x)) + -(↑j * (↑j + 1 + 2 * ↑m) / 2) * ∫ (x : Space), ‖x‖⁻¹ * (mo k l m (↑(j - 1)) x * (↑f).1 x)
  rw [← integral_finset_sum _ fun i _ => I i, mul_neg, ← neg_mul]
  --> ⊢ (-(1 / 2) * ∫ (a : Space), ∑ i, d2 k l i m (↑j) a * (↑f).1 a) + … = …
  simp only [← integral_const_mul]
  --> ⊢ (∫ (a : Space), -(1 / 2) * ∑ i, d2 k l i m (↑j) a * (↑f).1 a) + ∫ (a : Space), k * k / 2 * ((↑(J hk l m j)).1 a * (↑f).1 a) = ((∫ (a : Space), k * (↑m + ↑j + 1) * (‖a‖⁻¹ * (mo k l m (↑j) a * (↑f).1 a))) + ∫ (a : Space), -(↑m * ↑(m - 1) * ‖l‖ ^ 2 / 2) * (‖a‖⁻¹ * (mo k l (m - 1 - 1) (↑(j + 1)) a * (↑f).1 a))) + ∫ (a : Space), -(↑j * (↑j + 1 + 2 * ↑m) / 2) * (‖a‖⁻¹ * (mo k l m (↑(j - 1)) a * (↑f).1 a))
  rw [← integral_add ((integrable_finset_sum _ fun i _ => I i).const_mul _) (((J hk l m j).2.1.mul f.2.1).int.const_mul _), ← integral_add (K ..) (K ..), ← integral_add ((K ..).fun_add (K ..)) (K ..)]
  --> ⊢ ∫ (a : Space), … + … = ∫ (a : Space), k * (↑m + ↑j + 1) * ((fun x => ‖x‖⁻¹) a * (mo k l m (↑j) a * (↑f).1 a)) + -(↑m * ↑(m - 1) * ‖l‖ ^ 2 / 2) * ((fun x => ‖x‖⁻¹) a * …) + -(↑j * (↑j + 1 + 2 * ↑m) / 2) * ((fun x => ‖x‖⁻¹) a * (mo k l m (↑(j - 1)) a * (↑f).1 a))
  refine integral_congr_ae ?_
  --> ⊢ (fun a => …) =ᵐ[volume] fun a => …
  filter_upwards [ae_ne 0] with x h
  --> x : Space;  h : x ≠ 0
  --> ⊢ -(1 / 2) * ∑ i, d2 k l i m (↑j) x * (↑f).1 x + k * k / 2 * ((↑(J hk l m j)).1 x * (↑f).1 x) = k * (↑m + ↑j + 1) * (‖x‖⁻¹ * (mo k l m (↑j) x * (↑f).1 x)) + -(↑m * ↑(m - 1) * ‖l‖ ^ 2 / 2) * (‖x‖⁻¹ * (mo k l (m - 1 - 1) (↑(j + 1)) x * (↑f).1 x)) + -(↑j * (↑j + 1 + 2 * ↑m) / 2) * (‖x‖⁻¹ * (mo k l m (↑(j - 1)) x * (↑f).1 x))
  have r := norm_ne_zero_iff.2 h
  --> r : ‖x‖ ≠ 0
  have b : mo k l (m-1-1) (j+1:ℕ) x = mo k l (m-1-1) j x * ‖x‖ := by simp only [mo, zpow_natCast]; /-> ⊢ inner ℝ l x ^ (m - 1 - 1) * ‖x‖ ^ (j + 1) * rexp (-k * ‖x‖) = inner ℝ l x ^ (m - 1 - 1) * ‖x‖ ^ j * rexp (-k * ‖x‖) * ‖x‖ -/ ring
  rw [← sum_mul, lap k l m j h, b]; simp only [J]
  --> ⊢ -(1 / 2) * ((k * k * mo k l m (↑j) x + ↑m * ↑(m - 1) * ‖l‖ ^ 2 * mo k l (m - 1 - 1) (↑j) x + (↑↑j * (↑↑j + 1 + 2 * ↑m) / ‖x‖ ^ 2 - 2 * k * (↑m + ↑↑j + 1) / ‖x‖) * mo k l m (↑j) x) * (↑f).1 x) + k * k / 2 * (mo k l m (↑j) x * (↑f).1 x) = … + -(↑m * ↑(m - 1) * ‖l‖ ^ 2 / 2) * (‖x‖⁻¹ * (mo k l (m - 1 - 1) (↑j) x * ‖x‖ * (↑f).1 x)) + …
  rcases Nat.eq_zero_or_pos j with rfl|p
  --> I : ∀ (i : Fin 3), Integrable (fun x => d2 k l i m (↑0) x * (↑f).1 x) volume
  --> a : ∀ (i : Fin 3), ∫ (x : Space), (↑(J hk l m 0)).2 i x * (↑f).2 i x = -∫ (x : Space), d2 k l i m (↑0) x * (↑f).1 x
  --> b : mo k l (m - 1 - 1) (↑(0 + 1)) x = mo k l (m - 1 - 1) (↑0) x * ‖x‖  ⊢ (long)
  · push_cast; field_simp; /-> ⊢ (↑f).1 x * (-((k ^ 2 * mo k l m 0 x + ↑m * ↑(m - 1) * ‖l‖ ^ 2 * mo k l (m - 1 - 1) 0 x) * ‖x‖ ^ 2 + mo k l m 0 x * (0 * (0 + 1 + 2 * ↑m) - 2 * k * ‖x‖ * (↑m + 0 + 1))) + k ^ 2 * mo k l m 0 x * ‖x‖ ^ 2) = ‖x‖ * (↑f).1 x * (2 * k * mo k l m 0 x * (↑m + 0 + 1) + -(↑m * ↑(m - 1) * ‖l‖ ^ 2 * mo k l (m - 1 - 1) 0 x * ‖x‖) + -(mo k l m 0 x * 0 * (0 + 1 + 2 * ↑m))) -/ ring
  --> p : j > 0
  · rw [Nat.cast_pred (R := ℤ) p, mo_s _ _ _ _ h]; push_cast; field_simp; /-> ⊢ (↑f).1 x * (-((k ^ 2 * mo k l m (↑j) x + …) * ‖x‖ ^ 2 + mo k l m (↑j) x * (↑j * (↑j + 1 + 2 * ↑m) - 2 * k * ‖x‖ * (↑m + ↑j + 1))) + k ^ 2 * mo k l m (↑j) x * ‖x‖ ^ 2) = (↑f).1 x * (‖x‖ * (2 * k * mo k l m (↑j) x * (↑m + ↑j + 1) + -(↑m * ↑(m - 1) * ‖l‖ ^ 2 * mo k l (m - 1 - 1) (↑j) x * ‖x‖)) + -(mo k l m (↑j) x * ↑j * (↑j + 1 + 2 * ↑m))) -/ ring
lemma moments {H : Space → ℝ} (hk : 0 < k) (I : Integrable H) (b : ∀ (l : Space) (m : ℕ), Integrable fun x => H x * inner ℝ l x^m * exp (k*‖x‖)) (z : ∀ (l : Space) (m : ℕ), ∫ x, H x * inner ℝ l x^m = 0) : H =ᵐ[volume] 0 := by
  have A (l : Space) (hl : ‖l‖ ≤ k) (n : ℕ) : ∀ m : ℕ, ∫ x, (H x * inner ℝ l x^m : ℝ) * Complex.exp ((n*inner ℝ l x : ℝ) * Complex.I) = 0 := by
    induction n with
    --> ⊢ ∀ (m : ℕ), ∫ (x : Space), ↑(H x * inner ℝ l x ^ m) * Complex.exp (↑(↑0 * inner ℝ l x) * Complex.I) = 0
    | zero => intro m; /-> m : ℕ -/ simp only [Nat.cast_zero, zero_mul, Complex.ofReal_zero, Complex.exp_zero, mul_one, integral_complex_ofReal, z]
    | succ n ih =>
      --> ih : ∀ (m : ℕ), ∫ (x : Space), ↑(H x * inner ℝ l x ^ m) * Complex.exp (↑(↑n * inner ℝ l x) * Complex.I) = 0
      --> ⊢ ∀ (m : ℕ), ∫ (x : Space), ↑(H x * inner ℝ l x ^ m) * Complex.exp (↑(↑(n + 1) * inner ℝ l x) * Complex.I) = 0
      intro m
      --> m : ℕ
      have M := I.1.aemeasurable
      --> M : AEMeasurable H volume
      have Ml : Measurable fun x : Space => inner ℝ l x := (continuous_const.inner continuous_id).measurable
      have S (x) : HasSum (fun j : ℕ => |H x * inner ℝ l x^m| * (|inner ℝ l x|^j/j.factorial)) (|H x * inner ℝ l x^m| * exp |inner ℝ l x|) := by
        refine HasSum.mul_left _ ?_; generalize |inner ℝ l x| = t; have h := NormedSpace.expSeries_div_hasSum_exp (𝔸 := ℝ) t; rw [← Real.exp_eq_exp_ℝ] at h; /-> t : ℝ;  h : HasSum (fun n => t ^ n / ↑n.factorial) (rexp t)  ⊢ HasSum (fun j => t ^ j / ↑j.factorial) (rexp t) -/ exact h
      refine HasSum.unique (hasSum_integral_of_dominated_convergence (μ := (volume : Measure Space)) (F := fun (j : ℕ) (x : Space) => Complex.I^j/j.factorial * ((H x * inner ℝ l x^(m+j) : ℝ) * Complex.exp ((n*inner ℝ l x : ℝ) * Complex.I))) (fun j x => |H x * inner ℝ l x^m| * (|inner ℝ l x|^j/j.factorial)) (fun j => AEMeasurable.aestronglyMeasurable (by exact ((Complex.measurable_ofReal.comp_aemeasurable (M.mul (Ml.pow_const (m+j)).aemeasurable)).mul ((Complex.measurable_ofReal.comp (Ml.const_mul (n:ℝ))).mul_const Complex.I).cexp.aemeasurable).const_mul _)) (fun j => .of_forall fun x => ?_) (.of_forall fun x => (S x).summable) ?_ (.of_forall fun x => ?_)) ?_
      --> j : ℕ;  x : Space
      --> ⊢ ‖Complex.I ^ j / ↑j.factorial * (↑(H x * inner ℝ l x ^ (m + j)) * Complex.exp (↑(↑n * inner ℝ l x) * Complex.I))‖ ≤ |H x * inner ℝ l x ^ m| * (|inner ℝ l x| ^ j / ↑j.factorial)
      · simp only [norm_mul, Complex.norm_exp_ofReal_mul_I]; simp; apply le_of_eq; /-> ⊢ (↑j.factorial)⁻¹ * (|H x| * |inner ℝ l x| ^ (m + j)) = |H x| * |inner ℝ l x| ^ m * (|inner ℝ l x| ^ j / ↑j.factorial) -/ ring
      --> ⊢ Integrable (fun a => ∑' (n : ℕ), |H a * inner ℝ l a ^ m| * (|inner ℝ l a| ^ n / ↑n.factorial)) volume
      · simp only [(S _).tsum_eq]
        --> ⊢ Integrable (fun a => |H a * inner ℝ l a ^ m| * rexp |inner ℝ l a|) volume
        refine (b l m).mono (AEMeasurable.aestronglyMeasurable (by fun_prop)) (.of_forall fun x => ?_)
        --> x : Space
        --> ⊢ ‖|H x * inner ℝ l x ^ m| * rexp |inner ℝ l x|‖ ≤ ‖H x * inner ℝ l x ^ m * rexp (k * ‖x‖)‖
        rw [norm_mul, norm_mul (_*_)]; simp only [norm_eq_abs, abs_abs, abs_exp]; /-> ⊢ |H x * inner ℝ l x ^ m| * rexp |inner ℝ l x| ≤ |H x * inner ℝ l x ^ m| * rexp (k * ‖x‖) -/ grw [abs_real_inner_le_norm, hl]
      --> x : Space
      --> ⊢ HasSum (fun n_1 => Complex.I ^ n_1 / ↑n_1.factorial * (↑(H x * inner ℝ l x ^ (m + n_1)) * Complex.exp (↑(↑n * inner ℝ l x) * Complex.I))) (↑(H x * inner ℝ l x ^ m) * …)
      · convert (NormedSpace.expSeries_div_hasSum_exp ((inner ℝ l x : ℝ) * Complex.I)).mul_left ((H x * inner ℝ l x^m : ℝ) * Complex.exp ((n*inner ℝ l x : ℝ) * Complex.I)) using 1
        --> ⊢ Complex.instNormedAddCommGroup.toAddCommMonoid = Complex.instNonUnitalCommRing.toNonUnitalNonAssocCommRing.toNonUnitalNonAssocSemiring.toAddCommMonoid
        all_goals first | rfl | (funext j; push_cast; ring) | (rw [← Complex.exp_eq_exp_ℂ, mul_assoc, ← Complex.exp_add]; push_cast; ring_nf)
      --> ⊢ HasSum (fun n_1 => ∫ (a : Space), Complex.I ^ n_1 / ↑n_1.factorial * (↑(H a * inner ℝ l a ^ (m + n_1)) * Complex.exp (↑(↑n * inner ℝ l a) * Complex.I))) 0
      · simp only [integral_const_mul, ih, mul_zero]; /-> ⊢ HasSum (fun n => 0) 0 -/ exact hasSum_zero
  have B (l : Space) : ∫ x, H x * Complex.exp ((inner ℝ l x : ℝ) * Complex.I) = 0 := by
    obtain ⟨n, hn⟩ := exists_nat_gt (‖l‖/k)
    --> n : ℕ;  hn : ‖l‖ / k < ↑n
    have p : (0:ℝ) < n := lt_of_le_of_lt (by positivity) hn
    have := A ((n:ℝ)⁻¹ • l) (by rw [norm_smul, norm_inv, norm_of_nonneg p.le, inv_mul_le_iff₀ p]; exact ((div_lt_iff₀ hk).1 hn).le) n 0
    --> this : ∫ (x : Space), ↑(H x * inner ℝ ((↑n)⁻¹ • l) x ^ 0) * Complex.exp (↑(↑n * inner ℝ ((↑n)⁻¹ • l) x) * Complex.I) = 0
    simpa only [pow_zero, mul_one, real_inner_smul_left, mul_inv_cancel_left₀ p.ne'] using this
  have C (ξ) : 𝓕 (fun x => (H x : ℂ)) ξ = 0 := by
    rw [fourier_eq', ← B ((-2*π) • ξ)]; congr 1; ext x; /-> x : Space  ⊢ Complex.exp (↑(-2 * π * inner ℝ x ξ) * Complex.I) • ↑(H x) = ↑(H x) * Complex.exp (↑(inner ℝ ((-2 * π) • ξ) x) * Complex.I) -/ rw [real_inner_smul_left, real_inner_comm, smul_eq_mul, mul_comm]
  refine ae_eq_zero_of_integral_contDiff_smul_eq_zero I.locallyIntegrable fun g sm cs => ?_
  --> g : Space → ℝ;  sm : ContDiff ℝ (↑⊤) g;  cs : HasCompactSupport g  ⊢ ∫ (x : Space), g x • H x = 0
  let G : SchwartzMap Space ℂ := (cs.comp_left Complex.ofReal_zero).toSchwartzMap (Complex.ofRealCLM.contDiff.comp sm)
  have := VectorFourier.integral_fourierIntegral_smul_eq_flip (L := innerₗ Space) (μ := volume) (ν := volume) (f := fun x => (H x : ℂ)) continuous_fourierChar continuous_inner I.ofReal (𝓕⁻ G).integrable
  --> this : ∫ (ξ : Space), VectorFourier.fourierIntegral 𝐞 volume (innerₗ Space) (fun x => ↑(H x)) ξ • (𝓕⁻ G) ξ = ∫ (x : Space), ↑(H x) • VectorFourier.fourierIntegral 𝐞 volume (innerₗ Space).flip (⇑(𝓕⁻ G)) x
  rw [flip_innerₗ] at this
  --> this : … = ∫ (x : Space), ↑(H x) • VectorFourier.fourierIntegral 𝐞 volume (innerₗ Space) (⇑(𝓕⁻ G)) x
  change ∫ ξ, 𝓕 (fun x => (H x : ℂ)) ξ • _ = ∫ x, _ • (𝓕 (𝓕⁻ G) : SchwartzMap Space ℂ) x at this
  --> this : ∫ (ξ : Space), 𝓕 (fun x => ↑(H x)) ξ • (𝓕⁻ G) ξ = ∫ (x : Space), ↑(H x) • (𝓕 (𝓕⁻ G)) x
  simp only [C, zero_smul, integral_zero, FourierTransform.fourier_fourierInv_eq] at this
  --> this : 0 = ∫ (x : Space), ↑(H x) • G x
  rw [← Complex.ofReal_eq_zero, ← integral_complex_ofReal, this]; congr 1; ext x
  --> x : Space  ⊢ ↑(g x • H x) = ↑(H x) • G x
  rw [smul_eq_mul, mul_comm, Complex.ofReal_mul]; /-> ⊢ ↑(H x) * ↑(g x) = ↑(H x) • G x -/ rfl
lemma sqw (x : Space) (a b : ℝ) : (√‖x‖⁻¹ * a) * (√‖x‖⁻¹ * b) = ‖x‖⁻¹ * (a*b) := by
  rw [mul_mul_mul_comm, mul_self_sqrt (by positivity)]
lemma ml2 {f : Space → ℝ} (d : Dec f) : MemLp (fun x => √‖x‖⁻¹ * f x) 2 := by
  have := d.1
  --> this : Measurable f
  rw [memLp_two_iff_integrable_sq (Measurable.aestronglyMeasurable (by fun_prop))]
  --> ⊢ Integrable (fun x => (√‖x‖⁻¹ * f x) ^ 2) volume
  simp only [sq, sqw]; /-> ⊢ Integrable (fun x => ‖x‖⁻¹ * (f x * f x)) volume -/ exact wt0 _ (d.mul d)
lemma dense (hk : 0 < k) (f : HX) {e : ℝ} (he : 0 < e) : ∃ p ∈ Submodule.span ℝ {p | ∃ l m j, J hk l m j = p}, U (f-p) (f-p) < e := by
  let T : HX →ₗ[ℝ] Lp ℝ 2 (volume : Measure Space) := ⟨⟨fun f => (ml2 f.2.1).toLp, fun f g => by
    --> g : ↥HX
    --> ⊢ MemLp.toLp (fun x => √‖x‖⁻¹ * (↑(f + g)).1 x) ⋯ = MemLp.toLp (fun x => √‖x‖⁻¹ * (↑f).1 x) ⋯ + MemLp.toLp (fun x => √‖x‖⁻¹ * (↑g).1 x) ⋯
    rw [← MemLp.toLp_add]; exact MemLp.toLp_congr _ _ (.of_forall fun x => mul_add ..)⟩, fun c f => by
    --> c : ℝ
    --> ⊢ { toFun := fun f => MemLp.toLp (fun x => √‖x‖⁻¹ * (↑f).1 x) ⋯, map_add' := ⋯ }.toFun (c • f) = (RingHom.id ℝ) c • { toFun := fun f => MemLp.toLp (fun x => √‖x‖⁻¹ * (↑f).1 x) ⋯, map_add' := ⋯ }.toFun f
    dsimp only; rw [← MemLp.toLp_const_smul]; /-> ⊢ MemLp.toLp (fun x => √‖x‖⁻¹ * (↑(c • f)).1 x) ⋯ = MemLp.toLp ((RingHom.id ℝ) c • fun x => √‖x‖⁻¹ * (↑f).1 x) ⋯ -/ exact MemLp.toLp_congr _ _ (.of_forall fun x => mul_left_comm ..)⟩
  have TI (f g) : inner ℝ (T f) g = ∫ x, g x * (√‖x‖⁻¹ * f.1.1 x) := by
    rw [L2.inner_def]; refine integral_congr_ae ?_
    --> ⊢ (fun a => inner ℝ (↑↑(T f) a) (↑↑g a)) =ᵐ[volume] fun x => ↑↑g x * (√‖x‖⁻¹ * (↑f).1 x)
    filter_upwards [(ml2 f.2.1).coeFn_toLp] with x h
    --> x : Space;  h : ↑↑(MemLp.toLp (fun x => √‖x‖⁻¹ * (↑f).1 x) ⋯) x = √‖x‖⁻¹ * (↑f).1 x
    --> ⊢ inner ℝ (↑↑(T f) x) (↑↑g x) = ↑↑g x * (√‖x‖⁻¹ * (↑f).1 x)
    rw [← h]; /-> ⊢ inner ℝ (↑↑(T f) x) (↑↑g x) = ↑↑g x * ↑↑(MemLp.toLp (fun x => √‖x‖⁻¹ * (↑f).1 x) ⋯) x -/ rfl
  have D : ((Submodule.span ℝ {p | ∃ l m j, J hk l m j = p}).map T).topologicalClosure = ⊤ := by
    rw [Submodule.topologicalClosure_eq_top_iff, Submodule.eq_bot_iff]
    --> ⊢ ∀ x ∈ (Submodule.map T (Submodule.span ℝ {p | ∃ l m j, J hk l m j = p}))ᗮ, x = 0
    intro g hg
    --> g : ↥(Lp ℝ 2 volume);  hg : g ∈ (Submodule.map T (Submodule.span ℝ {p | ∃ l m j, J hk l m j = p}))ᗮ
    --> ⊢ g = 0
    have I {f} (d : Dec f) : Integrable fun x => g x * (√‖x‖⁻¹ * f x) := (Lp.memLp g).integrable_mul (ml2 d)
    have := moments (half_pos hk) (I (dexp hk)) (fun l m => (I (dpow l (dexp (half_pos hk)) m)).congr (.of_forall fun x => by
      --> l : Space;  m : ℕ;  x : Space
      --> ⊢ (fun x => ↑↑g x * (√‖x‖⁻¹ * (inner ℝ l x ^ m * rexp (-(k / 2) * ‖x‖)))) x = (fun x => ↑↑g x * (√‖x‖⁻¹ * rexp (-k * ‖x‖)) * inner ℝ l x ^ m * rexp (k / 2 * ‖x‖)) x
      dsimp only; rw [show -(k/2)*‖x‖ = -k*‖x‖+k/2*‖x‖ by ring, exp_add]; ring)) fun l m => by
        --> l : Space;  m : ℕ  ⊢ ∫ (x : Space), ↑↑g x * (√‖x‖⁻¹ * rexp (-k * ‖x‖)) * inner ℝ l x ^ m = 0
        rw [← hg _ ⟨_, Submodule.subset_span ⟨l,m,0,rfl⟩, rfl⟩, TI]; congr 1; ext x; simp only [J, mo, zpow_natCast]; /-> x : Space  ⊢ … = ↑↑g x * (√‖x‖⁻¹ * (inner ℝ l x ^ m * ‖x‖ ^ 0 * rexp (-k * ‖x‖))) -/ ring
    --> this : (fun x => ↑↑g x * (√‖x‖⁻¹ * rexp (-k * ‖x‖))) =ᵐ[volume] 0
    rw [Lp.eq_zero_iff_ae_eq_zero]
    --> ⊢ ↑↑g =ᵐ[volume] 0
    filter_upwards [this, ae_ne 0] with x h n
    --> x : Space;  h : ↑↑g x * (√‖x‖⁻¹ * rexp (-k * ‖x‖)) = 0 x;  n : x ≠ 0  ⊢ ↑↑g x = 0 x
    simpa [n] using h
  obtain ⟨_, ⟨p, hp, rfl⟩, h⟩ := (Submodule.dense_iff_topologicalClosure_eq_top.2 D).exists_dist_lt (T f) (sqrt_pos.2 he)
  --> p : ↥HX;  hp : p ∈ ↑(Submodule.span ℝ {p | ∃ l m j, J hk l m j = p});  h : dist (T f) (T p) < √e
  rw [dist_eq_norm, ← map_sub, lt_sqrt (norm_nonneg _), ← real_inner_self_eq_norm_sq, TI] at h
  --> h : ∫ (x : Space), ↑↑(T (f - p)) x * (√‖x‖⁻¹ * (↑(f - p)).1 x) < e
  refine ⟨p, hp, lt_of_eq_of_lt (integral_congr_ae ?_) h⟩
  --> ⊢ (fun x => (fun x => ‖x‖⁻¹) x * (e0 (f - p) x * e0 (f - p) x)) =ᵐ[volume] fun a => ↑↑(T (f - p)) a * (√‖a‖⁻¹ * (↑(f - p)).1 a)
  filter_upwards [(ml2 (f-p).2.1).coeFn_toLp] with x h
  --> x : Space;  h : ↑↑(MemLp.toLp (fun x => √‖x‖⁻¹ * (↑(f - p)).1 x) ⋯) x = √‖x‖⁻¹ * (↑(f - p)).1 x
  --> ⊢ ‖x‖⁻¹ * (e0 (f - p) x * e0 (f - p) x) = ↑↑(T (f - p)) x * (√‖x‖⁻¹ * (↑(f - p)).1 x)
  exact (sqw ..).symm.trans (congrArg (· * _) h.symm)
lemma ladder {M} [AddCommGroup M] [Module ℝ M] (B U : BF M) (sb : ∀ f g, B f g = B g f) (su : ∀ f g, U f g = U g f) (pb : ∀ f, 0 ≤ B f f) (pu : ∀ f, 0 ≤ U f f) (hk : 0 < k) (P : ℕ → Submodule ℝ M) (mo : Monotone P) (pr : ∀ n f, ∃ p ∈ P n, ∀ g ∈ P n, U g (f-p) = 0) (key : ∀ n f, (∀ g ∈ P n, U g f = 0) → ∀ p ∈ P (n+1), B p f = k*(n+1)*U p f) (N f) (o : ∀ g ∈ P N, U g f = 0) (n) (hn : N ≤ n) (p) (hp : p ∈ P n) : k*(N+1)*(U f f - U (f-p) (f-p)) ≤ B f f := by
  have : ∃ q ∈ P n, (∀ g ∈ P n, U g (f-q) = 0) ∧ B (f-q) (f-q) - k*(N+1)*U (f-q) (f-q) ≤ B f f - k*(N+1)*U f f := by
    clear hp
    induction n, hn using Nat.le_induction with
    --> ⊢ ∃ q ∈ P N, (∀ g ∈ P N, (U g) (f - q) = 0) ∧ …
    | base => exact ⟨0, zero_mem _, by simpa, by simp⟩
    | succ n hn ih =>
      --> ih : ∃ q ∈ P n, (∀ g ∈ P n, (U g) (f - q) = 0) ∧ (B (f - q)) (f - q) - k * (↑N + 1) * (U (f - q)) (f - q) ≤ (B f) f - k * (↑N + 1) * (U f) f
      --> ⊢ ∃ q ∈ P (n + 1), (∀ g ∈ P (n + 1), (U g) (f - q) = 0) ∧ …
      obtain ⟨q, hq, o, h⟩ := ih
      --> q : M;  hq : q ∈ P n;  o : ∀ g ∈ P n, (U g) (f - q) = 0
      --> h : (B (f - q)) (f - q) - k * (↑N + 1) * (U (f - q)) (f - q) ≤ (B f) f - k * (↑N + 1) * (U f) f
      obtain ⟨d, hd, e⟩ := pr (n+1) (f-q)
      --> d : M;  hd : d ∈ P (n + 1);  e : ∀ g ∈ P (n + 1), (U g) (f - q - d) = 0
      refine ⟨q+d, add_mem (mo n.le_succ hq) hd, ?_⟩
      --> ⊢ (∀ g ∈ P (n + 1), (U g) (f - (q + d)) = 0) ∧ (B (f - (q + d))) (f - (q + d)) - k * (↑N + 1) * (U (f - (q + d))) (f - (q + d)) ≤ (B f) f - k * (↑N + 1) * (U f) f
      rw [← sub_sub]; generalize f-q = g at *
      --> g : M;  o : ∀ g_1 ∈ P n, (U g_1) g = 0
      --> h : (B g) g - k * (↑N + 1) * (U g) g ≤ (B f) f - k * (↑N + 1) * (U f) f
      --> e : ∀ g_1 ∈ P (n + 1), (U g_1) (g - d) = 0
      --> ⊢ (∀ g_1 ∈ P (n + 1), (U g_1) (g - d) = 0) ∧ (B (g - d)) (g - d) - k * (↑N + 1) * (U (g - d)) (g - d) ≤ (B f) f - k * (↑N + 1) * (U f) f
      refine ⟨e, le_trans ?_ h⟩
      --> ⊢ (B (g - d)) (g - d) - k * (↑N + 1) * (U (g - d)) (g - d) ≤ (B g) g - k * (↑N + 1) * (U g) g
      have a := key n g o d hd
      --> a : (B d) g = k * (↑n + 1) * (U d) g
      have b := key n d (fun r hr => by simpa [o r hr] using e r (mo n.le_succ hr)) d hd
      --> b : (B d) d = k * (↑n + 1) * (U d) d
      have c := e d hd; bil at c ⊢
      --> c : (U d) g - (U d) d = 0
      --> ⊢ (B g) g - (B d) g - ((B g) d - (B d) d) - k * (↑N + 1) * ((U g) g - (U d) g - ((U g) d - (U d) d)) ≤ (B g) g - k * (↑N + 1) * (U g) g
      rw [sb g d, su g d, a, b, sub_eq_zero.1 c]
      --> ⊢ (B g) g - k * (↑n + 1) * (U d) d - (k * (↑n + 1) * (U d) d - k * (↑n + 1) * (U d) d) - k * (↑N + 1) * ((U g) g - (U d) d - ((U d) d - (U d) d)) ≤ (B g) g - k * (↑N + 1) * (U g) g
      have : (N:ℝ) ≤ n := by exact_mod_cast hn
      nlinarith [mul_nonneg hk.le (pu d)]
  obtain ⟨q, hq, o, h⟩ := this
  --> q : M;  hq : q ∈ P n;  o : ∀ g ∈ P n, (U g) (f - q) = 0
  --> h : (B (f - q)) (f - q) - k * (↑N + 1) * (U (f - q)) (f - q) ≤ (B f) f - k * (↑N + 1) * (U f) f
  have : U (f-q) (f-q) ≤ U (f-p) (f-p) := by
    have a := o _ (sub_mem hq hp)
    --> a : (U (q - p)) (f - q) = 0
    rw [← sub_add_sub_cancel f q p]; simp only [map_add, LinearMap.add_apply]; /-> ⊢ (U (f - q)) (f - q) ≤ (U (f - q)) (f - q) + (U (q - p)) (f - q) + ((U (f - q)) (q - p) + (U (q - p)) (q - p)) -/ linarith [su (f-q) (q-p), pu (q-p)]
  grw [← this]; /-> ⊢ k * (↑N + 1) * ((U f) f - (U (f - q)) (f - q)) ≤ (B f) f -/ linarith [pb (f-q)]
lemma hyd1 (hk : 0 < k) (N : ℕ) (f : HX) (o : ∀ l m j, m+j < N → U (J hk l m j) f = 0) : k*(N+1)*U f f ≤ B k f f := by
  classical
  have su (f g) : U f g = U g f := by simp only [U_eq, mul_comm]
  have pu (f) : 0 ≤ U f f := integral_nonneg fun x => mul_nonneg (by positivity) (mul_self_nonneg _)
  let G (s : Finset Space) (n : ℕ) := {p | ∃ l ∈ s, ∃ m j, m+j < n ∧ J hk l m j = p}
  have mo {s t n m} (a : s ⊆ t) (b : n ≤ m) : Submodule.span ℝ (G s n) ≤ Submodule.span ℝ (G t m) := Submodule.span_mono fun p ⟨l, hl, m, j, h, e⟩ => ⟨l, a hl, m, j, by omega, e⟩
  rw [← le_div_iff₀' (by positivity)]
  --> ⊢ (U f) f ≤ ((B k) f) f / (k * (↑N + 1))
  refine le_of_forall_pos_le_add fun e he => ?_
  --> e : ℝ;  he : 0 < e  ⊢ (U f) f ≤ ((B k) f) f / (k * (↑N + 1)) + e
  obtain ⟨p, hp, h⟩ := dense hk f he
  --> p : ↥HX;  hp : p ∈ Submodule.span ℝ {p | ∃ l m j, J hk l m j = p};  h : (U (f - p)) (f - p) < e
  obtain ⟨s, n, hs⟩ : ∃ s n, p ∈ Submodule.span ℝ (G s n) := by
    clear h
    induction hp using Submodule.span_induction with
    --> h : p ∈ {p | ∃ l m j, J hk l m j = p}
    | mem p h => obtain ⟨l, m, j, e⟩ := h; /-> he : 0 < e✝;  l : Space;  m j : ℕ;  e : J hk l m j = p -/ exact ⟨{l}, m+j+1, Submodule.subset_span ⟨l, by simp, m, j, by omega, e⟩⟩
    --> ⊢ ∃ s n, 0 ∈ Submodule.span ℝ (G s n)
    | zero => exact ⟨∅, 0, zero_mem _⟩
    --> hx✝ : x✝ ∈ Submodule.span ℝ {p | ∃ l m j, J hk l m j = p}
    --> hy✝ : y✝ ∈ Submodule.span ℝ {p | ∃ l m j, J hk l m j = p};  a : ∃ s n, x✝ ∈ Submodule.span ℝ (G s n)
    --> b : ∃ s n, y✝ ∈ Submodule.span ℝ (G s n)  ⊢ ∃ s n, x✝ + y✝ ∈ Submodule.span ℝ (G s n)
    | add _ _ _ _ a b => obtain ⟨s, n, a⟩ := a; obtain ⟨t, m, b⟩ := b; /-> s : Finset Space;  n : ℕ;  a : x✝ ∈ Submodule.span ℝ (G s n);  t : Finset Space;  m : ℕ;  b : y✝ ∈ Submodule.span ℝ (G t m) -/ exact ⟨s ∪ t, n+m, add_mem (mo subset_union_left (by omega) a) (mo subset_union_right (by omega) b)⟩
    --> c : ℝ;  hx✝ : x✝ ∈ Submodule.span ℝ {p | ∃ l m j, J hk l m j = p}
    --> a : ∃ s n, x✝ ∈ Submodule.span ℝ (G s n)  ⊢ ∃ s n, c • x✝ ∈ Submodule.span ℝ (G s n)
    | smul c _ _ a => obtain ⟨s, n, a⟩ := a; /-> s : Finset Space;  n : ℕ;  a : x✝ ∈ Submodule.span ℝ (G s n) -/ exact ⟨s, n, Submodule.smul_mem _ c a⟩
  have := ladder (B k) U (fun f g => by simp only [B_eq, mul_comm]) su (fun f => by simp only [B_eq, ← sq]; positivity) pu hk (fun n => Submodule.span ℝ (G s n)) (fun _ _ => mo subset_rfl) (fun n => exists_proj U su pu (((s ×ˢ range n ×ˢ range n).finite_toSet.image fun t => J hk t.1 t.2.1 t.2.2).subset fun p ⟨l, hl, m, j, h, e⟩ => ⟨(l,m,j), by simp [hl]; omega, e⟩)) ?_ N f ?_ (N+n) (by omega) p (mo subset_rfl (by omega) hs)
  --> this : k * (↑N + 1) * ((U f) f - (U (f - p)) (f - p)) ≤ ((B k) f) f
  · rw [← le_div_iff₀' (by positivity)] at this; /-> this : (U f) f - (U (f - p)) (f - p) ≤ ((B k) f) f / (k * (↑N + 1)) -/ linarith
  --> ⊢ ∀ (n : ℕ) (f : ↥HX), (∀ g ∈ Submodule.span ℝ (G s n), (U g) f = 0) → ∀ p ∈ Submodule.span ℝ (G s (n + 1)), ((B k) p) f = k * (↑n + 1) * (U p) f
  · intro n g o p hp
    --> hp✝ : p✝ ∈ Submodule.span ℝ {p | ∃ l m j, J hk l m j = p};  h : (U (f - p✝)) (f - p✝) < e
    --> hs : p✝ ∈ Submodule.span ℝ (G s n✝);  g : ↥HX;  o : ∀ g_1 ∈ Submodule.span ℝ (G s n), (U g_1) g = 0
    --> hp : p ∈ Submodule.span ℝ (G s (n + 1))  ⊢ ((B k) p) g = k * (↑n + 1) * (U p) g
    refine LinearMap.eqOn_span (f := (B k).flip g) (g := (k*(n+1)) • U.flip g) ?_ hp
    --> ⊢ Set.EqOn (⇑((LinearMap.flip (B k)) g)) (⇑((k * (↑n + 1)) • (LinearMap.flip U) g)) (G s (n + 1))
    rintro _ ⟨l, hl, m, j, h, rfl⟩
    --> l : Space;  hl : l ∈ s;  m j : ℕ;  h : m + j < n + 1
    --> ⊢ ((LinearMap.flip (B k)) g) (J hk l m j) = ((k * (↑n + 1)) • (LinearMap.flip U) g) (J hk l m j)
    have z (m j) (h : m+j < n) := o _ (Submodule.subset_span ⟨l, hl, m, j, h, rfl⟩)
    --> z : ∀ (m j : ℕ), m + j < n → (U (J hk l m j)) g = 0
    have a : -(m*(m-1:ℕ)*‖l‖^2/2) * U (J hk l (m-1-1) (j+1)) g = 0 := by
      by_cases e : m-1 = 0
      --> he : 0 < e✝;  h✝ : (U (f - p✝)) (f - p✝) < e✝;  e : m - 1 = 0
      · simp [e]
      --> he : 0 < e✝;  h✝ : (U (f - p✝)) (f - p✝) < e✝;  e : ¬m - 1 = 0
      · rw [z _ _ (by omega), mul_zero]
    have b : -(j*(j+1+2*m)/2) * U (J hk l m (j-1)) g = 0 := by
      by_cases e : j = 0
      --> he : 0 < e✝;  h✝ : (U (f - p✝)) (f - p✝) < e✝;  e : j = 0
      · simp [e]
      --> he : 0 < e✝;  h✝ : (U (f - p✝)) (f - p✝) < e✝;  e : ¬j = 0
      · rw [z _ _ (by omega), mul_zero]
    simp only [LinearMap.smul_apply, LinearMap.flip_apply, smul_eq_mul]
    --> ⊢ ((B k) (J hk l m j)) g = k * (↑n + 1) * (U (J hk l m j)) g
    rw [BJ, a, b]
    --> ⊢ k * (↑m + ↑j + 1) * (U (J hk l m j)) g + 0 + 0 = k * (↑n + 1) * (U (J hk l m j)) g
    by_cases e : m+j = n
    --> he : 0 < e✝;  h✝ : (U (f - p✝)) (f - p✝) < e✝;  e : m + j = n
    · simp [← e]
    --> he : 0 < e✝;  h✝ : (U (f - p✝)) (f - p✝) < e✝;  e : ¬m + j = n
    · simp [z m j (by omega)]
  --> ⊢ ∀ g ∈ Submodule.span ℝ (G s N), (U g) f = 0
  · intro p hp
    --> hp✝ : p✝ ∈ Submodule.span ℝ {p | ∃ l m j, J hk l m j = p};  h : (U (f - p✝)) (f - p✝) < e
    --> hs : p✝ ∈ Submodule.span ℝ (G s n);  hp : p ∈ Submodule.span ℝ (G s N)  ⊢ (U p) f = 0
    refine LinearMap.eqOn_span (f := U.flip f) (g := 0) ?_ hp
    --> ⊢ Set.EqOn (⇑((LinearMap.flip U) f)) (⇑0) (G s N)
    rintro _ ⟨l, hl, m, j, h, rfl⟩; /-> l : Space;  hl : l ∈ s;  m j : ℕ;  h : m + j < N  ⊢ ((LinearMap.flip U) f) (J hk l m j) = 0 (J hk l m j) -/ exact o l m j h
def mn (k : ℝ) (l : Space) (m a b c j : ℕ) (x : Space) := x 0^a * (x 1^b * (x 2^c * mo k l m j x))
lemma dmn (hk : 0 < k) (m a b c j) : Dec (mn k l m a b c j) :=
  (dpow (ee 0) (dpow (ee 1) (dpow (ee 2) (decmo l hk m (j := j) (by omega)) c) b) a).congr fun x => by simp only [mn, real_inner_comm x, inn]
end Hy
open Hy in
theorem hydrogen {k : ℝ} (hk : 0 < k) (N : ℕ) (o : Space) : ∃ (s : Finset (ℕ × ℕ × ℕ × ℕ)) (L : V →ₗ[ℝ] s → ℝ), s.card = cnt N ∧ ∀ f, L f = 0 → k*(N+1)*fU o f f ≤ fB (k*k/2) f f := by
  have I (f : V) (l m a b c j) := wt0 _ ((dmn l hk m a b c j).mul ((decV f).shift o))
  --> I : ∀ (f : V) (l : Space) (m a b c j : ℕ), Integrable (fun x => (fun x => ‖x‖⁻¹) x * (mn k l m a b c j x * f (x + o))) volume
  let Q (f : V) (l m a b c j) := ∫ x, ‖x‖⁻¹ * (mn k l m a b c j x * f (x+o))
  refine ⟨(range N ×ˢ range N ×ˢ range N ×ˢ range 2).filter fun t => t.1+t.2.1+t.2.2.1+t.2.2.2 < N, ⟨⟨fun f t => Q f 0 0 t.1.1 t.1.2.1 t.1.2.2.1 t.1.2.2.2, fun f g => ?_⟩, fun c f => ?_⟩, ?_, fun f h => ?_⟩
  --> f g : V
  --> ⊢ (fun t => Q (f + g) 0 0 (↑t).1 (↑t).2.1 (↑t).2.2.1 (↑t).2.2.2) = (fun t => Q f 0 0 (↑t).1 (↑t).2.1 (↑t).2.2.1 (↑t).2.2.2) + fun t => Q g 0 0 (↑t).1 (↑t).2.1 (↑t).2.2.1 (↑t).2.2.2
  · ext t; simp only [Q, Pi.add_apply]; rw [← integral_add (I ..) (I ..)]; /-> t : ↥({t ∈ range N ×ˢ range N ×ˢ range N ×ˢ range 2 | t.1 + t.2.1 + t.2.2.1 + t.2.2.2 < N})  ⊢ ∫ (x : Space), ‖x‖⁻¹ * (mn k 0 0 (↑t).1 (↑t).2.1 (↑t).2.2.1 (↑t).2.2.2 x * (f + g) (x + o)) = ∫ (a : Space), (fun x => ‖x‖⁻¹) a * (mn k 0 0 (↑t).1 (↑t).2.1 (↑t).2.2.1 (↑t).2.2.2 a * f (a + o)) + (fun x => ‖x‖⁻¹) a * (mn k 0 0 (↑t).1 (↑t).2.1 (↑t).2.2.1 (↑t).2.2.2 a * g (a + o)) -/ simp [mul_add]
  --> c : ℝ;  f : V
  --> ⊢ { toFun := fun f t => Q f 0 0 (↑t).1 (↑t).2.1 (↑t).2.2.1 (↑t).2.2.2, map_add' := ⋯ }.toFun (c • f) = (RingHom.id ℝ) c • { toFun := fun f t => Q f 0 0 (↑t).1 (↑t).2.1 (↑t).2.2.1 (↑t).2.2.2, map_add' := ⋯ }.toFun f
  · ext t; /-> t : ↥({t ∈ range N ×ˢ range N ×ˢ range N ×ˢ range 2 | t.1 + t.2.1 + t.2.2.1 + t.2.2.2 < N})  ⊢ … (c • f) t = ((RingHom.id ℝ) c • …) t -/ simp [Q, mul_left_comm _ c, integral_const_mul]
  --> ⊢ #({t ∈ range N ×ˢ range N ×ˢ range N ×ˢ range 2 | t.1 + t.2.1 + t.2.2.1 + t.2.2.2 < N}) = cnt N
  · simp only [card_filter, sum_product, cnt]
  --> f : V
  --> h : { toFun := fun f t => Q f 0 0 (↑t).1 (↑t).2.1 (↑t).2.2.1 (↑t).2.2.2, map_add' := ⋯, map_smul' := ⋯ } f = 0
  have A (j) : ∀ a b c, a+b+c+j < N → Q f 0 0 a b c j = 0 := by
    induction j using Nat.strong_induction_on with | _ j ih =>
    --> ih : ∀ m < j, ∀ (a b c : ℕ), a + b + c + m < N → Q f 0 0 a b c m = 0
    intro a b c n
    --> a b c : ℕ;  n : a + b + c + j < N
    by_cases e : j < 2
    --> e : j < 2
    · exact congrFun h ⟨(a,b,c,j), by simp; /-> ⊢ (a < N ∧ b < N ∧ c < N ∧ j ≤ 1) ∧ a + b + c + j < N -/ omega⟩
    --> e : ¬j < 2
    obtain ⟨j, rfl⟩ : ∃ i, j = i+2 := ⟨j-2, by omega⟩
    --> ⊢ Q f 0 0 a b c (j + 2) = 0
    have : Q f 0 0 a b c (j+2) = Q f 0 0 (a+2) b c j + Q f 0 0 a (b+2) c j + Q f 0 0 a b (c+2) j := by
      simp only [Q]; rw [← integral_add (I ..) (I ..), ← integral_add ((I ..).fun_add (I ..)) (I ..)]; congr 1; ext x
      --> x : Space
      --> ⊢ ‖x‖⁻¹ * (mn k 0 0 a b c (j + 2) x * f (x + o)) = (fun x => ‖x‖⁻¹) x * (mn k 0 0 (a + 2) b c j x * f (x + o)) + (fun x => ‖x‖⁻¹) x * (mn k 0 0 a (b + 2) c j x * f (x + o)) + (fun x => ‖x‖⁻¹) x * (mn k 0 0 a b (c + 2) j x * f (x + o))
      simp only [mn, Hy.mo, zpow_natCast]; rw [pow_add _ j, nsq, dd]; ring
    rw [this, ih j, ih j, ih j] <;> first | omega | simp
  have C (l m) : ∀ a b c j, m+a+b+c+j < N → Q f l m a b c j = 0 := by
    induction m with
    --> ⊢ ∀ (a b c j : ℕ), 0 + a + b + c + j < N → Q f l 0 a b c j = 0
    | zero => intro a b c j n; /-> a b c j : ℕ;  n : 0 + a + b + c + j < N -/ simpa [Q, mn, Hy.mo] using A j a b c (by omega)
    | succ m ih =>
      --> ih : ∀ (a b c j : ℕ), m + a + b + c + j < N → Q f l m a b c j = 0
      --> ⊢ ∀ (a b c j : ℕ), m + 1 + a + b + c + j < N → Q f l (m + 1) a b c j = 0
      intro a b c j n
      --> a b c j : ℕ;  n : m + 1 + a + b + c + j < N
      have : Q f l (m+1) a b c j = l 0 * Q f l m (a+1) b c j + l 1 * Q f l m a (b+1) c j + l 2 * Q f l m a b (c+1) j := by
        have K (r : ℝ) (a b c) := (I f l m a b c j).const_mul r
        --> K : ∀ (r : ℝ) (a b c : ℕ), Integrable (fun x => r * ((fun x => ‖x‖⁻¹) x * (mn k l m a b c j x * f (x + o)))) volume
        simp only [Q, ← integral_const_mul]; rw [← integral_add (K ..) (K ..), ← integral_add ((K ..).fun_add (K ..)) (K ..)]; congr 1; ext x
        --> x : Space
        --> ⊢ ‖x‖⁻¹ * (mn k l (m + 1) a b c j x * f (x + o)) = l.ofLp 0 * ((fun x => ‖x‖⁻¹) x * (mn k l m (a + 1) b c j x * f (x + o))) + l.ofLp 1 * ((fun x => ‖x‖⁻¹) x * (mn k l m a (b + 1) c j x * f (x + o))) + l.ofLp 2 * ((fun x => ‖x‖⁻¹) x * (mn k l m a b (c + 1) j x * f (x + o)))
        simp only [mn, Hy.mo, pow_succ]; generalize inner ℝ l x^m = t; simp [PiLp.inner_apply, Fin.sum_univ_three]; /-> t : ℝ  ⊢ (long) -/ ring
      rw [this, ih, ih, ih] <;> first | omega | simp
  have := hyd1 hk N ⟨(fun x => f (x+o), fun i x => dV i f (x+o)), (decV f).shift o, fun i => ⟨(decV _).shift o, fun x _ => by
    --> i : Fin 3;  x : Space;  x✝ : x ≠ 0
    --> ⊢ HasLineDerivAt ℝ (fun x => f (x + o), fun i x => ((dV i) f) (x + o)).1 ((fun x => f (x + o), fun i x => ((dV i) f) (x + o)).2 i x) x (ee i)
    simpa [dV_apply] using ((hasFDerivAt_comp_add_right o).2 (f.differentiableAt (x := x+o)).hasFDerivAt).hasLineDerivAt (ee i)⟩⟩ fun l m j h => by simpa [UJ, Q, mn] using C l m 0 0 0 j h
  --> this : k * (↑N + 1) * (U ⟨(fun x => f (x + o), fun i x => ((dV i) f) (x + o)), ⋯⟩) ⟨(fun x => f (x + o), fun i x => ((dV i) f) (x + o)), ⋯⟩ ≤ ((B k) ⟨(fun x => f (x + o), fun i x => ((dV i) f) (x + o)), ⋯⟩) ⟨(fun x => f (x + o), fun i x => ((dV i) f) (x + o)), ⋯⟩
  rw [U_eq, B_eq] at this
  --> this : k * (↑N + 1) * ∫ (x : Space), ‖x‖⁻¹ * ((↑…).1 x * (↑…).1 x) ≤ (1 / 2 * ∑ i, ∫ (x : Space), (↑…).2 i x * (↑…).2 i x) + k * k / 2 * ∫ (x : Space), (↑⟨(fun x => f (x + o), fun i x => ((dV i) f) (x + o)), ⋯⟩).1 x * (↑⟨(fun x => f (x + o), fun i x => ((dV i) f) (x + o)), ⋯⟩).1 x
  simp only [fB_eq, fT_eq, fS_eq, fU_eq]
  --> ⊢ k * (↑N + 1) * ∫ (x : Space), ‖x - o‖⁻¹ * (f x * f x) ≤ (1 / 2 * ∑ x, ∫ (x_1 : Space), ((dV x) f) x_1 * ((dV x) f) x_1) + k * k / 2 * ∫ (x : Space), f x * f x
  rw [← integral_add_right_eq_self _ o]
  --> ⊢ k * (↑N + 1) * ∫ (x : Space), ‖x + o - o‖⁻¹ * (f (x + o) * f (x + o)) ∂volume ≤ …
  have e (g : V) := integral_add_right_eq_self (μ := volume) (fun x => g x * g x) o
  --> e : ∀ (g : V), ∫ (x : Space), g (x + o) * g (x + o) = ∫ (x : Space), g x * g x
  simpa only [e, add_sub_cancel_right] using this
end Numerics
end

noncomputable section
namespace Numerics
open MeasureTheory Finset Real
def gb (z i : ℕ) : Gs := .of (bas z i)
def ph (z i : ℕ) : V := (gb z i).v
def nuc (c : ℕ) : Space := !₂[nx c, ny c, 0]
def gP : Gs := ⟨1.2, nx 2, ny 2, 0, 1⟩
def fV : BF V := fM gP.v
def fh : BF V := fT - ∑ c ∈ range 3, ZZ c • fU (nuc c) - lam • fV
theorem gP_pos : 0 < gP.a := by norm_num [gP]
theorem Gs.mul_pos {g h : Gs} (p : 0 < g.a) (q : 0 < h.a) : 0 < (g.mul h).a := add_pos p q
theorem Gs.V {g : Gs} (p : 0 < g.a) (f) : fV g.v f = fS (g.mul gP).v f := by
  rw [fV, fM_eq, fS_eq]; congr 1; ext x; rw [Gs.v_eq (Gs.mul_pos p gP_pos), ← Gs.vv p gP_pos]; /-> x : Space  ⊢ gP.v x * (g.v x * f x) = g.v x * gP.v x * f x -/ ring
lemma V_le (f) : fV f f ≤ 0.392 * fU (nuc 2) f f := by
  rw [fV, fM_eq, fU_eq, ← integral_const_mul]
  --> ⊢ ∫ (x : Space), gP.v x * (f x * f x) ≤ ∫ (a : Space), 0.392 * (‖a - nuc 2‖⁻¹ * (f a * f a))
  refine integral_mono_ae ((decV _).wt _ (dec2 _ _)) ((wtU _ _ (dec2 _ _)).const_mul _) ?_
  --> ⊢ (fun x => gP.v x * (f x * f x)) ≤ᵐ[volume] fun a => 0.392 * (‖a - nuc 2‖⁻¹ * (f a * f a))
  filter_upwards [ae_ne (nuc 2)] with x h
  --> x : Space;  h : x ≠ nuc 2  ⊢ gP.v x * (f x * f x) ≤ 0.392 * (‖x - nuc 2‖⁻¹ * (f x * f x))
  rw [← mul_assoc 0.392, Gs.v_eq gP_pos]
  --> ⊢ gP.f x * (f x * f x) ≤ 0.392 * ‖x - nuc 2‖⁻¹ * (f x * f x)
  refine mul_le_mul_of_nonneg_right ?_ (mul_self_nonneg _)
  --> ⊢ gP.f x ≤ 0.392 * ‖x - nuc 2‖⁻¹
  change 1 * exp (-(1.2*‖x-nuc 2‖^2)) ≤ _
  --> ⊢ 1 * rexp (-(1.2 * ‖x - nuc 2‖ ^ 2)) ≤ 0.392 * ‖x - nuc 2‖⁻¹
  have p := norm_pos_iff.2 (sub_ne_zero.2 h)
  --> p : 0 < ‖x - nuc 2‖
  generalize ‖x-nuc 2‖ = r at *
  --> r : ℝ;  p : 0 < r  ⊢ 1 * rexp (-(1.2 * r ^ 2)) ≤ 0.392 * r⁻¹
  have a : 1.648 ≤ exp 0.5 := by
    have := exp_one_gt_d9; rw [show (1:ℝ) = 0.5+0.5 by norm_num, exp_add] at this; /-> this : 2.7182818283 < rexp 0.5 * rexp 0.5 -/ nlinarith [exp_pos 0.5]
  have b : 1.648*(0.5+1.2*r^2) ≤ exp (1.2*r^2) := by
    conv_rhs => rw [← add_sub_cancel 0.5 (1.2*r^2), exp_add]
    --> ⊢ 1.648 * (0.5 + 1.2 * r ^ 2) ≤ rexp 0.5 * rexp (1.2 * r ^ 2 - 0.5)
    gcongr; /-> ⊢ 0.5 + 1.2 * r ^ 2 ≤ rexp (1.2 * r ^ 2 - 0.5) -/ linarith [add_one_le_exp (1.2*r^2-0.5)]
  rw [exp_neg, ← div_eq_mul_inv, ← div_eq_mul_inv, div_le_div_iff₀ (exp_pos _) p]
  --> ⊢ 1 * r ≤ 0.392 * rexp (1.2 * r ^ 2)
  nlinarith [sq_nonneg (r-0.645)]
lemma lehmann {ι} [Fintype ι] (L : V →ₗ[ℝ] ι → ℝ) (q : V → ℝ) (hq : ∀ f, L f = 0 → 0 ≤ q f) (n) (P : ℕ → Prop) [DecidablePred P] (hc : Fintype.card ι ≤ ((range n).filter P).card) (u : ℕ → V) (f : V) (C : ℝ) (l : ℕ → ℝ)
    (h0 : ∀ a, q (lc n u a) ≤ ∑ k ∈ range n, a k * (if P k then -1 else 1) * a k)
    (h1 : ∀ a, q (f - lc n u a) ≤ C + 2 * ∑ k ∈ range n, a k * l k + ∑ k ∈ range n, a k * (if P k then -1 else 1) * a k) : ∑ k ∈ range n, l k * ((if P k then -1 else 1) * l k) ≤ C := by
  set s := (range n).filter P
  let ex (a : s → ℝ) (k : ℕ) := if h : k ∈ s then a ⟨k,h⟩ else 0
  have ez (a k) (h : ¬P k) : ex a k = 0 := dif_neg (by simp [s, h])
  let T : (s → ℝ) →ₗ[ℝ] V := ⟨⟨fun a => lc n u (ex a), fun a b => by
    --> a b : ↥s → ℝ  ⊢ lc n u (ex (a + b)) = lc n u (ex a) + lc n u (ex b)
    simp only [lc, ← sum_add_distrib, ex]; exact sumc fun i _ => by split_ifs <;> simp [add_smul]⟩, fun c a => by
    --> c : ℝ;  a : ↥s → ℝ
    --> ⊢ { toFun := fun a => lc n u (ex a), map_add' := ⋯ }.toFun (c • a) = (RingHom.id ℝ) c • { toFun := fun a => lc n u (ex a), map_add' := ⋯ }.toFun a
    simp only [lc, smul_sum, ex]; /-> ⊢ ∑ x ∈ range n, (if h : x ∈ s then (c • a) ⟨x, h⟩ else 0) • u x = ∑ x ∈ range n, (RingHom.id ℝ) c • (if h : x ∈ s then a ⟨x, h⟩ else 0) • u x -/ exact sumc fun i _ => by split_ifs <;> simp [mul_smul]⟩
  have inj : Function.Injective (L ∘ₗ T) := (injective_iff_map_eq_zero _).2 fun a h => by
    --> a : ↥s → ℝ;  h : (L ∘ₗ T) a = 0  ⊢ a = 0
    have := (hq (T a) h).trans (h0 (ex a))
    --> this : 0 ≤ ∑ k ∈ range n, (ex a k * if P k then -1 else 1) * ex a k
    rw [sumc (g := fun k => -ex a k^2) fun k _ => by split_ifs with h <;> simp [ez, h, sq], sum_neg_distrib] at this
    --> this : 0 ≤ -∑ x ∈ range n, ex a x ^ 2
    ext k
    --> k : ↥s  ⊢ a k = 0 k
    have b := single_le_sum (f := fun k => ex a k^2) (fun _ _ => sq_nonneg _) (mem_filter.1 k.2).1
    --> b : ex a ↑k ^ 2 ≤ ∑ x ∈ range n, ex a x ^ 2
    have c : ex a k = a k := dif_pos k.2
    rw [c] at b; simp; /-> b : a k ^ 2 ≤ ∑ x ∈ range n, ex a x ^ 2  ⊢ a k = 0 -/ nlinarith
  obtain ⟨a, ha⟩ := (LinearMap.injective_iff_surjective_of_finrank_eq_finrank (le_antisymm (LinearMap.finrank_le_finrank_of_injective inj) (by simpa using hc))).1 inj (L (f - lc n u fun k => if P k then 0 else -l k))
  --> a : ↥s → ℝ;  ha : (L ∘ₗ T) a = L (f - lc n u fun k => if P k then 0 else -l k)
  have := (hq _ (by
    --> ⊢ L (f - lc n u fun k => ex a k + if P k then 0 else -l k) = 0
    change L (lc n u (ex a)) = _ at ha
    --> ha : L (lc n u (ex a)) = L (f - lc n u fun k => if P k then 0 else -l k)
    simp only [lc, add_smul, sum_add_distrib, map_sub, map_add] at ha ⊢; rw [ha]; abel)).trans (h1 fun k => ex a k + if P k then 0 else -l k)
  --> this : 0 ≤ C + 2 * ∑ k ∈ range n, (ex a k + if P k then 0 else -l k) * l k + ∑ k ∈ range n, ((ex a k + if P k then 0 else -l k) * if P k then -1 else 1) * (ex a k + if P k then 0 else -l k)
  rw [add_assoc, mul_sum, ← sum_add_distrib] at this
  --> this : 0 ≤ C + ∑ x ∈ range n, (2 * ((ex a x + if P x then 0 else -l x) * l x) + ((ex a x + if P x then 0 else -l x) * if P x then -1 else 1) * (ex a x + if P x then 0 else -l x))
  grw [sum_le_sum (g := fun k => -(l k * ((if P k then -1 else 1) * l k))) fun k _ => ?_, sum_neg_distrib] at this
  --> this : 0 ≤ C + -∑ x ∈ range n, l x * ((if P x then -1 else 1) * l x)
  · linarith
  --> k : ℕ;  x✝ : k ∈ range n
  --> ⊢ 2 * ((ex a k + if P k then 0 else -l k) * l k) + ((ex a k + if P k then 0 else -l k) * if P k then -1 else 1) * (ex a k + if P k then 0 else -l k) ≤ -(l k * ((if P k then -1 else 1) * l k))
  split_ifs with h
  --> h : P k  ⊢ 2 * ((ex a k + 0) * l k) + (ex a k + 0) * -1 * (ex a k + 0) ≤ -(l k * (-1 * l k))
  · nlinarith [sq_nonneg (ex a k - l k)]
  --> h : ¬P k  ⊢ 2 * ((ex a k + -l k) * l k) + (ex a k + -l k) * 1 * (ex a k + -l k) ≤ -(l k * (1 * l k))
  · rw [ez a k h]; /-> ⊢ 2 * ((0 + -l k) * l k) + (0 + -l k) * 1 * (0 + -l k) ≤ -(l k * (1 * l k)) -/ linarith
variable (F : Facts) {z : ℕ} (hz : z < 3) {x y : ℕ → ℝ}
include F hz
theorem gb_pos {i} (h : i < nb) : 0 < (gb z i).a := F.2.2.1 z hz i h
theorem Sm_eq (i) (hi : i < nb) (j) (hj : j < nb) : Sm z i j = fS (ph z i) (ph z j) :=
  symt (Gs.S (gb_pos F hz hi) (gb_pos F hz hj)).symm ((Gs.S (gb_pos F hz hj) (gb_pos F hz hi)).symm.trans (fS_symm ..))
theorem Bm_eq (i) (hi : i < nb) (j) (hj : j < nb) : Bm z i j = fB (cc z) (ph z i) (ph z j) := by
  refine symt ?_ (Eq.trans ?_ (fB_symm ..)) <;> rw [fB_eq, Sm_eq F hz _ ‹_› _ ‹_›, ph, ph, Gs.T (gb_pos F hz ‹_›) (gb_pos F hz ‹_›)] <;> rfl
theorem Uc_eq (c i) (hi : i < nb) (j) (hj : j < nb) : Uc z c i j = fU (nuc c) (ph z i) (ph z j) :=
  symt (Gs.U (gb_pos F hz hi) (gb_pos F hz hj) ..).symm ((Gs.U (gb_pos F hz hj) (gb_pos F hz hi) ..).symm.trans (fU_symm ..))
lemma Rc_eq (c i) (hi : i < nb) (j) (hj : j < nb) : Rc z c i j = fR (nuc c) (ph z i) (ph z j) :=
  symt (Gs.R (gb_pos F hz hi) (gb_pos F hz hj) ..).symm ((Gs.R (gb_pos F hz hj) (gb_pos F hz hi) ..).symm.trans (fR_symm ..))
lemma Res_eq (c) : qf nb nb (Res z c) x x = qf nb nb (fun i j => Am z c i j) x x + qf nb nb (fun i j => Rm z c i j) (vm nb x (Fm z c)) (vm nb x (Fm z c)) - 2 * qf nb nb (fun i j => Cm z c i j) x (vm nb x (Fm z c)) := by
  unfold Res; rw [qf_add, qf_sum, add_sub_assoc]; congr 1
  --> ⊢ ∑ k ∈ range nb, qf nb nb (fun i j => F2 z c i k * Fm z c j k) x x = … - …
  rw [qf_row, qf_vm, mul_sum, ← sum_sub_distrib]; refine sumc fun k _ => ?_
  --> k : ℕ;  x✝ : k < nb
  --> ⊢ … = vm nb x (Fm z c) k * ∑ j ∈ range nb, Rm z c k j * vm nb x (Fm z c) j - 2 * (vm nb x (fun i j => Cm z c i j) k * vm nb x (Fm z c) k)
  rw [qf_one]; simp only [F2, mul_sub, sum_sub_distrib]
  --> ⊢ (∑ x_1 ∈ range nb, x x_1 * ∑ k_1 ∈ range nb, Fm z c x_1 k_1 * Rm z c k k_1 - ∑ x_1 ∈ range nb, x x_1 * (2 * Cm z c x_1 k)) * ∑ j ∈ range nb, x j * Fm z c j k = …
  rw [← qf_row (A := Fm z c), qf_vm]; simp only [mul_left_comm _ (2:ℝ), ← mul_sum, mul_comm (Rm _ _ _ _), vm]; /-> ⊢ (∑ j ∈ range nb, (∑ i ∈ range nb, x i * Fm z c i j) * Rm z c k j - 2 * ∑ i ∈ range nb, x i * Cm z c i k) * ∑ j ∈ range nb, x j * Fm z c j k = (∑ j ∈ range nb, x j * Fm z c j k) * ∑ j ∈ range nb, (∑ i ∈ range nb, x i * Fm z c i j) * Rm z c k j - 2 * ((∑ x_1 ∈ range nb, x x_1 * Cm z c x_1 k) * ∑ j ∈ range nb, x j * Fm z c j k) -/ ring
lemma DD_eq (e) : qf nb nb (DD z e) x x = 2 * ∑ j ∈ range nb, vm nb x (Dt z e) j * x j - qf nb nb (fun i j => Gh z e i j) (vm nb x (Dt z e)) (vm nb x (Dt z e)) := by
  unfold DD; rw [qf_sub, qf_mul, qf_sum, qf_vm]; congr 1
  --> ⊢ ∑ k ∈ range nb, qf nb nb (fun i j => DG z e i k * Dt z e j k) x x = …
  rw [qf_row]; refine sumc fun k _ => ?_
  --> k : ℕ;  x✝ : k < nb  ⊢ … = vm nb x (Dt z e) k * ∑ j ∈ range nb, Gh z e k j * vm nb x (Dt z e) j
  rw [qf_one]; simp only [DG]
  --> ⊢ (∑ i ∈ range nb, x i * ∑ k_1 ∈ range nb, Dt z e i k_1 * Gh z e k k_1) * ∑ j ∈ range nb, x j * Dt z e j k = …
  rw [← qf_row (A := Dt z e), qf_vm]; simp only [mul_comm (Gh _ _ _ _), vm]; /-> ⊢ (∑ j ∈ range nb, (∑ i ∈ range nb, x i * Dt z e i j) * Gh z e k j) * ∑ j ∈ range nb, x j * Dt z e j k = (∑ j ∈ range nb, x j * Dt z e j k) * ∑ j ∈ range nb, (∑ i ∈ range nb, x i * Dt z e i j) * Gh z e k j -/ ring
section
variable {p : V} {σ : ℕ → ℝ} (o : ∀ i < nb, fB (cc z) (ph z i) p = 0) (hs : ∀ i < nb, σ i = fS (ph z i) p)
include o hs
lemma ortB (x) : fB (cc z) (lc nb (ph z) x) p = 0 := by rw [lc_l]; /-> ⊢ ∑ i ∈ range nb, x i * ((fB (cc z)) (ph z i)) p = 0 -/ exact sum_eq_zero fun i h => by simp [o i (mem_range.1 h)]
lemma ortS (x) : fS (lc nb (ph z) x) p = ∑ j ∈ range nb, x j * σ j := by rw [lc_l]; /-> ⊢ ∑ i ∈ range nb, x i * (fS (ph z i)) p = ∑ j ∈ range nb, x j * σ j -/ exact sumc fun i h => by rw [hs i h]
lemma crossU {c} (hc : c < 3) (x) : 2 * fU (nuc c) (lc nb (ph z) x) p ≤ 2 * qf nb nb (Fm z c) x σ + ep z c * fU (nuc c) p p + 1/ep z c * qf nb nb (Res z c) x x := by
  rw [Res_eq F hz, qf_vm, ← ortS F hz o hs]
  --> ⊢ … ≤ 2 * (fS (lc nb (ph z) (vm nb x (Fm z c)))) p + ep z c * ((fU (nuc c)) p) p + 1 / ep z c * (qf nb nb (fun i j => Am z c i j) x x + qf nb nb (fun i j => Rm z c i j) (vm nb x (Fm z c)) (vm nb x (Fm z c)) - 2 * qf nb nb (fun i j => Cm z c i j) x (vm nb x (Fm z c)))
  simp only [Am, Rm, Cm, hc, hc.ne, if_true, if_false]
  --> ⊢ … ≤ … + 1 / ep z c * (qf nb nb (fun i j => Uc z c i j) x x + qf nb nb (fun i j => Rc z c i j) (vm nb x (Fm z c)) (vm nb x (Fm z c)) - 2 * qf nb nb (fun i j => Sm z i j) x (vm nb x (Fm z c)))
  rw [gram _ (Uc_eq F hz c), gram _ (Rc_eq F hz c), gram _ (Sm_eq F hz)]
  --> ⊢ … ≤ … + 1 / ep z c * (((fU (nuc c)) (lc nb (ph z) x)) (lc nb (ph z) x) + ((fR (nuc c)) (lc nb (ph z) (vm nb x (Fm z c)))) (lc nb (ph z) (vm nb x (Fm z c))) - 2 * (fS (lc nb (ph z) x)) (lc nb (ph z) (vm nb x (Fm z c))))
  exact coul_res _ _ _ _ (F.2.2.2.2.1 z hz c (by omega))
lemma crossV (x) : 2 * fV (lc nb (ph z) x) p ≤ 2 * qf nb nb (Fm z 3) x σ + ep z 3 * fS p p + 1/ep z 3 * qf nb nb (Res z 3) x x := by
  let w (i) := ((gb z i).mul gP).v
  have P {i} (h : i < nb) := Gs.mul_pos (gb_pos F hz h) gP_pos
  --> P : ∀ {i : ℕ}, i < nb → 0 < ((gb z i).mul gP).a
  have a : fV (lc nb (ph z) x) p = fS (lc nb w x) p := by rw [lc_l, lc_l]; /-> ⊢ ∑ i ∈ range nb, x i * (fV (ph z i)) p = ∑ i ∈ range nb, x i * (fS (w i)) p -/ exact sumc fun i h => by rw [ph, Gs.V (gb_pos F hz h)]
  rw [Res_eq F hz, qf_vm, ← ortS F hz o hs, a, gram fS (A := fun i j => Am z 3 i j) (φ := w) (ψ := w) fun i hi j hj => (Gs.S (P hi) (P hj)).symm, gram fS (A := fun i j => Rm z 3 i j) (Sm_eq F hz), gram fS (A := fun i j => Cm z 3 i j) (φ := w) (ψ := ph z) fun i hi j hj => (Gs.S (P hi) (gb_pos F hz hj)).symm]
  --> ⊢ 2 * (fS (lc nb w x)) p ≤ 2 * (fS (lc nb (ph z) (vm nb x (Fm z 3)))) p + ep z 3 * (fS p) p + 1 / ep z 3 * ((fS (lc nb w x)) (lc nb w x) + (fS (lc nb (ph z) (vm nb x (Fm z 3)))) (lc nb (ph z) (vm nb x (Fm z 3))) - 2 * (fS (lc nb w x)) (lc nb (ph z) (vm nb x (Fm z 3))))
  generalize lc nb w x = g; generalize lc nb (ph z) _ = W
  --> g W : V
  --> ⊢ 2 * (fS g) p ≤ 2 * (fS W) p + ep z 3 * (fS p) p + 1 / ep z 3 * ((fS g) g + (fS W) W - 2 * (fS g) W)
  have := fS_young (g-W) p (F.2.2.2.2.1 z hz 3 (by omega)); bil at this; rw [fS_symm W g] at this; /-> this : 2 * ((fS g) p - (fS W) p) ≤ 1 / ep z 3 * ((fS g) g - (fS g) W - ((fS g) W - (fS W) W)) + ep z 3 * (fS p) p -/ linarith
lemma lehU {c} (hc : c < 3) (v : ℕ → ℝ) (hv : (fun j => v (nb+j)) = σ) : qf nv nv (LL z c) v v ≤ 1/kap z c * fB (cc z) (lc nb (ph z) v + p) (lc nb (ph z) v + p) - fU (nuc c) (lc nb (ph z) v + p) (lc nb (ph z) v + p) + ep z c * fU (nuc c) p p := by
  have k := (F.1 z (by omega)).1
  --> k : 0 < kk z
  obtain ⟨s, L, cs, hL⟩ := hydrogen k (NH z c) (nuc c)
  --> s : Finset (ℕ × ℕ × ℕ × ℕ);  L : V →ₗ[ℝ] ↥s → ℝ;  cs : #s = cnt (NH z c)
  --> hL : ∀ (f : V), L f = 0 → kk z * (↑(NH z c) + 1) * ((fU (nuc c)) f) f ≤ ((fB (kk z * kk z / 2)) f) f
  obtain ⟨cn, -, ps⟩ := F.2.2.2.1 z hz c hc
  --> cn : cnt (NH z c) ≤ ∑ k ∈ range nb, if sn z c k = 1 then 1 else 0
  --> ps : psd nb fun i j => (if i = j then sgn z c i else 0) - Q3 z c i j
  have tr {k} (h : k < nb) (g) := tri h (Tm z c k) g fun j h => if_neg (by omega)
  --> tr : ∀ {k : ℕ}, k < nb → ∀ (g : ℕ → ℝ), ∑ j ∈ range (k + 1), Tm z c k j * g j = ∑ j ∈ range nb, Tm z c k j * g j
  have e : qf nv nv (LL z c) v v = ∑ k ∈ range nb, vm nv v (Tl z c) k * (sgn z c k * vm nv v (Tl z c) k) := by
    rw [qf_congr (A := LL z c) (B := fun i j => ∑ k ∈ range nb, Tl z c i k * Tg z c j k) fun i _ j _ => symt rfl (sumc fun k _ => by unfold Tg; ring), qf_sum]
    --> ⊢ ∑ k ∈ range nb, qf nv nv (fun i j => Tl z c i k * Tg z c j k) v v = …
    refine sumc fun k _ => ?_
    --> k : ℕ;  x✝ : k < nb
    --> ⊢ qf nv nv (fun i j => Tl z c i k * Tg z c j k) v v = vm nv v (Tl z c) k * (sgn z c k * vm nv v (Tl z c) k)
    rw [qf_one]; /-> ⊢ (∑ i ∈ range nv, v i * Tl z c i k) * ∑ j ∈ range nv, v j * Tg z c j k = … -/ simp only [Tg, mul_left_comm (v _) (sgn _ _ _), ← mul_sum, vm]
  have Q (a) : 1/kap z c * fB (cc z) (lc nb (ph z) (vm nb a (Tm z c))) (lc nb (ph z) (vm nb a (Tm z c))) - fU (nuc c) (lc nb (ph z) (vm nb a (Tm z c))) (lc nb (ph z) (vm nb a (Tm z c))) + 1/ep z c * qf nb nb (Res z c) (vm nb a (Tm z c)) (vm nb a (Tm z c)) ≤ ∑ k ∈ range nb, a k * sgn z c k * a k := by
    have := ps.qf a; rw [qf_sub, qf_diag, sub_nonneg] at this
    --> this : qf nb nb (Q3 z c) a a ≤ ∑ i ∈ range nb, a i * sgn z c i * a i
    refine le_of_eq_of_le ?_ this
    --> ⊢ … = qf nb nb (Q3 z c) a a
    rw [← gram _ (Bm_eq F hz), ← gram _ (Uc_eq F hz c), ← qf_mul, ← qf_mul, ← qf_sub, ← qf_add, qf_congr (A := Q3 z c) fun i _ j hj => tr hj _, qf_sum, qf_row]
    --> ⊢ ∑ i ∈ range nb, vm nb a (Tm z c) i * ∑ j ∈ range nb, (1 / kap z c * Bm z i j - Uc z c i j + 1 / ep z c * Res z c i j) * vm nb a (Tm z c) j = ∑ k ∈ range nb, qf nb nb (fun i j => Tm z c j k * Q2 z c i k) a a
    refine sumc fun k _ => ?_
    --> k : ℕ;  x✝ : k < nb
    --> ⊢ vm nb a (Tm z c) k * ∑ j ∈ range nb, (1 / kap z c * Bm z k j - Uc z c k j + 1 / ep z c * Res z c k j) * vm nb a (Tm z c) j = …
    rw [qf_tr, qf_one]; congr 1
    --> ⊢ … = ∑ j ∈ range nb, a j * Q2 z c j k
    rw [sumc (f := fun j => a j * Q2 z c j k) fun j hj => congrArg _ (tr hj _), ← qf_row, qf_vm]
    --> ⊢ … = ∑ j ∈ range nb, vm nb a (Tm z c) j * Q1 z c k j
    exact sumc fun j _ => by simp only [Q1, Um, if_pos hc]; /-> j : ℕ;  x✝ : j < nb  ⊢ … = vm nb a (Tm z c) j * (1 / kap z c * Bm z k j - Uc z c k j + 1 / ep z c * Res z c k j) -/ ring
  rw [e]
  --> ⊢ ∑ k ∈ range nb, vm nv v (Tl z c) k * (sgn z c k * vm nv v (Tl z c) k) ≤ …
  refine lehmann L (fun f => 1/kap z c * fB (cc z) f f - fU (nuc c) f f) (fun f h => ?_) nb (sn z c · = 1) (by rw [Fintype.card_coe, cs, card_filter]; exact cn) (fun k => lc nb (ph z) (Tm z c k)) (lc nb (ph z) v + p) _ _ (fun a => ?_) fun a => ?_
  --> f : V;  h : L f = 0  ⊢ 0 ≤ 1 / kap z c * ((fB (cc z)) f) f - ((fU (nuc c)) f) f
  · rw [sub_nonneg, one_div, le_inv_mul_iff₀ (by unfold kap; positivity)]; /-> ⊢ kap z c * ((fU (nuc c)) f) f ≤ ((fB (cc z)) f) f -/ exact hL f h
  --> a : ℕ → ℝ
  --> ⊢ 1 / kap z c * ((fB (cc z)) (lc nb (fun k => lc nb (ph z) (Tm z c k)) a)) (lc nb (fun k => lc nb (ph z) (Tm z c k)) a) - ((fU (nuc c)) (lc nb (fun k => lc nb (ph z) (Tm z c k)) a)) (lc nb (fun k => lc nb (ph z) (Tm z c k)) a) ≤ ∑ k ∈ range nb, (a k * if sn z c k = 1 then -1 else 1) * a k
  · refine le_trans ?_ (Q a)
    --> ⊢ … ≤ 1 / kap z c * ((fB (cc z)) (lc nb (ph z) (vm nb a (Tm z c)))) (lc nb (ph z) (vm nb a (Tm z c))) - ((fU (nuc c)) (lc nb (ph z) (vm nb a (Tm z c)))) (lc nb (ph z) (vm nb a (Tm z c))) + 1 / ep z c * qf nb nb (Res z c) (vm nb a (Tm z c)) (vm nb a (Tm z c))
    have := crossU F hz (p := 0) (σ := 0) (by simp) (by simp) hc (vm nb a (Tm z c))
    --> this : 2 * ((fU (nuc c)) (lc nb (ph z) (vm nb a (Tm z c)))) 0 ≤ 2 * qf nb nb (Fm z c) (vm nb a (Tm z c)) 0 + ep z c * ((fU (nuc c)) 0) 0 + 1 / ep z c * qf nb nb (Res z c) (vm nb a (Tm z c)) (vm nb a (Tm z c))
    rw [qf_vm (A := Fm z c)] at this
    --> this : … ≤ 2 * ∑ j ∈ range nb, vm nb (vm nb a (Tm z c)) (Fm z c) j * 0 j + ep z c * ((fU (nuc c)) 0) 0 + …
    rw [lc_lc]; /-> ⊢ … ≤ 1 / kap z c * ((fB (cc z)) (lc nb (ph z) (vm nb a (Tm z c)))) (lc nb (ph z) (vm nb a (Tm z c))) - ((fU (nuc c)) (lc nb (ph z) (vm nb a (Tm z c)))) (lc nb (ph z) (vm nb a (Tm z c))) + … -/ simpa using this
  --> a : ℕ → ℝ  ⊢ (long)
  have q := Q a; unfold sgn at q
  --> q : 1 / kap z c * ((fB (cc z)) (lc nb (ph z) (vm nb a (Tm z c)))) (lc nb (ph z) (vm nb a (Tm z c))) - ((fU (nuc c)) (lc nb (ph z) (vm nb a (Tm z c)))) (lc nb (ph z) (vm nb a (Tm z c))) + 1 / ep z c * qf nb nb (Res z c) (vm nb a (Tm z c)) (vm nb a (Tm z c)) ≤ ∑ k ∈ range nb, (a k * if sn z c k = 1 then -1 else 1) * a k
  --> ⊢ (long)
  have l : ∑ k ∈ range nb, a k * vm nv v (Tl z c) k = qf nv nb (Lm z c) v (vm nb a (Tm z c)) := by
    simp only [mul_comm (a _) (vm _ _ _ _)]; rw [← qf_vm, qf_row, qf_row]; refine sumc fun j _ => congrArg _ ?_
    --> j : ℕ;  x✝ : j < nv
    --> ⊢ ∑ j_1 ∈ range nb, Tl z c j j_1 * a j_1 = ∑ j_1 ∈ range nb, Lm z c j j_1 * vm nb a (Tm z c) j_1
    simp only [mul_comm (Lm _ _ _ _)]; rw [← qf_vm, qf_row]; /-> ⊢ ∑ j_1 ∈ range nb, Tl z c j j_1 * a j_1 = ∑ i ∈ range nb, a i * ∑ j_1 ∈ range nb, Tm z c i j_1 * Lm z c j j_1 -/ exact sumc fun k h => by rw [Tl, tr h, mul_comm]
  rw [lc_lc, l]; generalize vm nb a (Tm z c) = y at q ⊢
  --> y : ℕ → ℝ
  --> q : 1 / kap z c * ((fB (cc z)) (lc nb (ph z) y)) (lc nb (ph z) y) - ((fU (nuc c)) (lc nb (ph z) y)) (lc nb (ph z) y) + 1 / ep z c * qf nb nb (Res z c) y y ≤ …
  --> ⊢ 1 / kap z c * ((fB (cc z)) (lc nb (ph z) v + p - lc nb (ph z) y)) (lc nb (ph z) v + p - lc nb (ph z) y) - ((fU (nuc c)) (lc nb (ph z) v + p - lc nb (ph z) y)) (lc nb (ph z) v + p - lc nb (ph z) y) ≤ … + 2 * qf nv nb (Lm z c) v y + ∑ k ∈ range nb, (a k * if sn z c k = 1 then -1 else 1) * a k
  have l : qf nv nb (Lm z c) v y = qf nb nb (fun i j => Uc z c i j - 1/kap z c * Bm z i j) y v + qf nb nb (Fm z c) y σ := by
    rw [qf_tr, ← hv]; simp only [qf, nv, sum_range_add, sum_add_distrib]
    --> ⊢ ∑ x ∈ range nb, ∑ j ∈ range nb, y x * Lm z c j x * v j + ∑ x ∈ range nb, ∑ x_1 ∈ range nb, y x * Lm z c (nb + x_1) x * v (nb + x_1) = ∑ x ∈ range nb, ∑ x_1 ∈ range nb, y x * (Uc z c x x_1 - 1 / kap z c * Bm z x x_1) * v x_1 + ∑ x ∈ range nb, ∑ x_1 ∈ range nb, y x * Fm z c x x_1 * v (nb + x_1)
    congr 1 <;> exact sumc fun i _ => sumc fun j h => by simp [Lm, h, Um, hc]
  rw [l, qf_sub, qf_mul, gram _ (Uc_eq F hz c), gram _ (Bm_eq F hz)]
  --> ⊢ … ≤ … + 2 * (((fU (nuc c)) (lc nb (ph z) y)) (lc nb (ph z) v) - 1 / kap z c * ((fB (cc z)) (lc nb (ph z) y)) (lc nb (ph z) v) + qf nb nb (Fm z c) y σ) + …
  have b := crossU F hz o hs hc y; have d := ortB F hz o hs y
  --> b : 2 * ((fU (nuc c)) (lc nb (ph z) y)) p ≤ 2 * qf nb nb (Fm z c) y σ + ep z c * ((fU (nuc c)) p) p + 1 / ep z c * qf nb nb (Res z c) y y
  --> d : ((fB (cc z)) (lc nb (ph z) y)) p = 0
  generalize lc nb (ph z) y = Y at *
  --> Y : V
  --> q : 1 / kap z c * ((fB (cc z)) Y) Y - ((fU (nuc c)) Y) Y + 1 / ep z c * qf nb nb (Res z c) y y ≤ …
  --> b : 2 * ((fU (nuc c)) Y) p ≤ …;  d : ((fB (cc z)) Y) p = 0
  --> ⊢ 1 / kap z c * ((fB (cc z)) (lc nb (ph z) v + p - Y)) (lc nb (ph z) v + p - Y) - ((fU (nuc c)) (lc nb (ph z) v + p - Y)) (lc nb (ph z) v + p - Y) ≤ … + 2 * (((fU (nuc c)) Y) (lc nb (ph z) v) - 1 / kap z c * ((fB (cc z)) Y) (lc nb (ph z) v) + qf nb nb (Fm z c) y σ) + …
  bil; simp only [fB_symm _ _ Y, fU_symm _ _ Y, d]; linarith
end
theorem master (f : V) : ∃ v p, f = lc nb (ph z) v + p ∧ (∀ x, fB (cc z) (lc nb (ph z) x) p = 0) ∧ (∀ i < nb, vm nv v (SI z) i = fS (ph z i) f) ∧ qf nv nv (SS z) v v ≤ fS f f ∧ qf nv nv (BP z) v v ≤ fB (cc z) p p ∧ qf nv nv (KM z) v v + (1-mtot z) * fB (cc z) p p ≤ fh f f + cc z * fS f f := by
  have cp := cc_pos F (z := z) (by omega)
  --> cp : 0 < cc z
  obtain ⟨v, p, rfl, o, hs⟩ : ∃ v p, f = lc nb (ph z) v + p ∧ (∀ i < nb, fB (cc z) (ph z i) p = 0) ∧ ∀ i < nb, (fun j => v (nb+j)) i = fS (ph z i) p := by
    obtain ⟨g, hg, o⟩ := exists_proj _ (fB_symm _) (fB_pos cp.le) ((range nb).finite_toSet.image (ph z)) f
    --> g : V;  hg : g ∈ Submodule.span ℝ (ph z '' ↑(range nb))
    --> o : ∀ g_1 ∈ Submodule.span ℝ (ph z '' ↑(range nb)), ((fB (cc z)) g_1) (f - g) = 0
    obtain ⟨x, hx⟩ := (Submodule.mem_span_image_finset_iff_exists_fun' ℝ).1 hg
    --> x : ℕ → ℝ;  hx : ∑ i ∈ range nb, x i • ph z i = g
    refine ⟨fun j => if j < nb then x j else fS (ph z (j-nb)) (f-g), f-g, ?_, fun i h => o _ (Submodule.subset_span ⟨i, by simpa, rfl⟩), by simp⟩
    --> ⊢ f = (lc nb (ph z) fun j => if j < nb then x j else (fS (ph z (j - nb))) (f - g)) + (f - g)
    rw [lc, sumc (g := fun i => x i • ph z i) fun i h => by simp [h], hx]; /-> ⊢ f = g + (f - g) -/ abel
  have oB := ortB F hz o hs; have oS := ortS F hz o hs
  --> oB : ∀ (x : ℕ → ℝ), ((fB (cc z)) (lc nb (ph z) x)) p = 0
  --> oS : ∀ (x : ℕ → ℝ), (fS (lc nb (ph z) x)) p = ∑ j ∈ range nb, x j * v (nb + j)  ⊢ (long)
  refine ⟨v, p, rfl, oB, fun i hi => ?_, ?_, ?_, ?_⟩
  --> i : ℕ;  hi : i < nb  ⊢ vm nv v (SI z) i = (fS (ph z i)) (lc nb (ph z) v + p)
  · rw [vm, nv, sum_range_add, map_add, lc_r, ← hs i hi]; congr 1
    --> ⊢ ∑ x ∈ range nb, v x * SI z x i = ∑ i_1 ∈ range nb, v i_1 * (fS (ph z i)) (ph z i_1)
    · exact sumc fun j h => by simp [SI, h, Sm_eq F hz i hi j h]
    --> ⊢ ∑ x ∈ range nb, v (nb + x) * SI z (nb + x) i = (fun j => v (nb + j)) i
    · simp [SI, hi]
  --> ⊢ qf nv nv (SS z) v v ≤ (fS (lc nb (ph z) v + p)) (lc nb (ph z) v + p)
  · unfold SS nv; rw [qf_blk]; simp only [Nat.add_sub_cancel_left, Nat.cast_ite, Nat.cast_ofNat, Nat.cast_zero]
    --> ⊢ ((qf nb nb (Sm z) v v + qf nb nb (fun i j => if i = j then 2 else 0) v fun j => v (nb + j)) + qf nb nb (fun i j => DD z 0 i j) (fun j => v (nb + j)) fun j => v (nb + j)) ≤ …
    rw [gram _ (Sm_eq F hz), qf_diag, DD_eq F hz, ← oS, gram fS (A := fun i j => Gh z 0 i j) (Sm_eq F hz)]
    --> ⊢ (fS (lc nb (ph z) v)) (lc nb (ph z) v) + (fS (lc nb (ph z) fun i => v i * 2)) p + (2 * ∑ j ∈ range nb, vm nb (fun j => v (nb + j)) (Dt z 0) j * v (nb + j) - (fS (lc nb (ph z) (vm nb (fun j => v (nb + j)) (Dt z 0)))) (lc nb (ph z) (vm nb (fun j => v (nb + j)) (Dt z 0)))) ≤ …
    rw [← oS, show lc nb (ph z) (fun i => v i * 2) = (2:ℝ) • lc nb (ph z) v by simp only [lc, smul_sum, smul_smul, mul_comm]]
    --> ⊢ … + (fS (2 • lc nb (ph z) v)) p + (2 * … p - (fS …) (lc nb (ph z) (vm nb (fun j => v (nb + j)) (Dt z 0)))) ≤ …
    generalize lc nb (ph z) (vm _ _ _) = Y
    --> Y : V  ⊢ … + (2 * (fS Y) p - (fS Y) Y) ≤ …
    have := fS_pos (p-Y); bil at this ⊢; /-> this : 0 ≤ (fS p) p - (fS Y) p - ((fS p) Y - (fS Y) Y)  ⊢ … + 2 * (fS (lc nb (ph z) v)) p + (2 * (fS Y) p - (fS Y) Y) ≤ (fS (lc nb (ph z) v)) (lc nb (ph z) v) + (fS p) (lc nb (ph z) v) + ((fS (lc nb (ph z) v)) p + (fS p) p) -/ linarith [fS_symm p Y, fS_symm p (lc nb (ph z) v)]
  --> ⊢ qf nv nv (BP z) v v ≤ ((fB (cc z)) p) p
  · rw [qf_congr (B := fun i j => if i < nb then (if j < nb then 0 else 0) else if j < nb then 0 else DD z 1 (i-nb) (j-nb)) (by simp [BP]), nv, qf_blk]
    --> ⊢ ((qf nb nb (fun i j => 0) v v + qf nb nb (fun i j => 0) v fun j => v (nb + j)) + qf nb nb (fun i j => DD z 1 (nb + i - nb) (nb + j - nb)) (fun j => v (nb + j)) fun j => v (nb + j)) ≤ ((fB (cc z)) p) p
    simp only [Nat.add_sub_cancel_left, qf_zero]; rw [DD_eq F hz, ← oS]
    --> ⊢ 0 + 0 + (2 * (fS (lc nb (ph z) (vm nb (fun j => v (nb + j)) (Dt z 1)))) p - qf nb nb (fun i j => Gh z 1 i j) (vm nb (fun j => v (nb + j)) (Dt z 1)) (vm nb (fun j => v (nb + j)) (Dt z 1))) ≤ ((fB (cc z)) p) p
    generalize vm nb _ (Dt z 1) = y
    --> y : ℕ → ℝ
    --> ⊢ 0 + 0 + (2 * (fS (lc nb (ph z) y)) p - qf nb nb (fun i j => Gh z 1 i j) y y) ≤ ((fB (cc z)) p) p
    rw [show (fun i j => Gh z 1 i j) = Res z 4 from rfl, Res_eq F hz, gram _ (A := fun i j => Rm z 4 i j) (Bm_eq F hz), gram _ (A := fun i j => Cm z 4 i j) (Sm_eq F hz)]
    --> ⊢ 0 + 0 + (2 * (fS (lc nb (ph z) y)) p - (qf nb nb (fun i j => Am z 4 i j) y y + ((fB (cc z)) (lc nb (ph z) (vm nb y (Fm z 4)))) (lc nb (ph z) (vm nb y (Fm z 4))) - 2 * (fS (lc nb (ph z) y)) (lc nb (ph z) (vm nb y (Fm z 4))))) ≤ ((fB (cc z)) p) p
    have a := oB (vm nb y (Fm z 4)); generalize lc nb (ph z) (vm _ _ _) = W at a ⊢
    --> W : V;  a : ((fB (cc z)) W) p = 0
    --> ⊢ 0 + 0 + (2 * (fS (lc nb (ph z) y)) p - (… + ((fB (cc z)) W) W - 2 * (fS (lc nb (ph z) y)) W)) ≤ ((fB (cc z)) p) p
    have : 2 * fS (lc nb (ph z) y) (p+W) ≤ fB (cc z) (p+W) (p+W) + qf nb nb (fun i j => Am z 4 i j) y y := by
      refine (heat F (z := z) (by omega) (range nb) (gb z) (fun i h => gb_pos F hz (mem_range.1 h)) y _).trans_eq (congrArg _ (qf_congr fun i _ j _ => Eq.symm ?_))
      --> i : ℕ;  x✝¹ : i < nb;  j : ℕ;  x✝ : j < nb
      --> ⊢ Am z 4 i j = (gb z i).m * (gb z j).m * gsum z (1 / (gb z i).a + 1 / (gb z j).a) (dd ((gb z i).x - (gb z j).x) ((gb z i).y - (gb z j).y) ((gb z i).z - (gb z j).z))
      change Gm z i j = _
      --> ⊢ Gm z i j = …
      refine symt rfl ?_
      --> ⊢ mass (bas z j 0) (bas z j 4) * mass (bas z i 0) (bas z i 4) * gsum z (1 / bas z j 0 + 1 / bas z i 0) (dd (bas z j 1 - bas z i 1) (bas z j 2 - bas z i 2) (bas z j 3 - bas z i 3)) = …
      simp only [Gs.m, gb, Gs.of, dd]; congr 1; ring; /-> ⊢ gsum z (1 / bas z j 0 + 1 / bas z i 0) ((bas z j 1 - bas z i 1) * (bas z j 1 - bas z i 1) + (bas z j 2 - bas z i 2) * (bas z j 2 - bas z i 2) + (bas z j 3 - bas z i 3) * (bas z j 3 - bas z i 3)) = gsum z (1 / bas z i 0 + 1 / bas z j 0) ((bas z i 1 - bas z j 1) * (bas z i 1 - bas z j 1) + (bas z i 2 - bas z j 2) * (bas z i 2 - bas z j 2) + (bas z i 3 - bas z j 3) * (bas z i 3 - bas z j 3)) -/ congr 1 <;> ring
    bil at this; /-> this : 2 * ((fS (lc nb (ph z) y)) p + (fS (lc nb (ph z) y)) W) ≤ ((fB (cc z)) p) p + ((fB (cc z)) W) p + (((fB (cc z)) p) W + ((fB (cc z)) W) W) + … -/ linarith [fB_symm (cc z) p W]
  --> ⊢ … ≤ (fh (lc nb (ph z) v + p)) (lc nb (ph z) v + p) + cc z * (fS (lc nb (ph z) v + p)) (lc nb (ph z) v + p)
  have lp : 0 < lam := F.2.1.2.2.2.2.2.2.1
  have A (c) (hc : c < 3) := lehU F hz o hs hc v rfl
  --> A : ∀ c < 3, qf nv nv (LL z c) v v ≤ 1 / kap z c * ((fB (cc z)) (lc nb (ph z) v + p)) (lc nb (ph z) v + p) - ((fU (nuc c)) (lc nb (ph z) v + p)) (lc nb (ph z) v + p) + ep z c * ((fU (nuc c)) p) p
  have B (c) (hc : c < 3) : (ZZ c*ep z c + if c = 2 then 0.392*lam else 0) * fU (nuc c) p p ≤ wc z c * (1/kap z c * fB (cc z) p p - qf nb nb (fun i j => LL z c (nb+i) (nb+j)) (fun j => v (nb+j)) (fun j => v (nb+j))) := by
    have := lehU F hz o hs hc (fun j => if j < nb then 0 else v j) (by simp)
    --> this : (qf nv nv (LL z c) (fun j => if j < nb then 0 else v j) fun j => if j < nb then 0 else v j) ≤ 1 / kap z c * ((fB (cc z)) ((lc nb (ph z) fun j => if j < nb then 0 else v j) + p)) ((lc nb (ph z) fun j => if j < nb then 0 else v j) + p) - ((fU (nuc c)) ((lc nb (ph z) fun j => if j < nb then 0 else v j) + p)) ((lc nb (ph z) fun j => if j < nb then 0 else v j) + p) + ep z c * ((fU (nuc c)) p) p
    rw [show lc nb (ph z) (fun j => if j < nb then 0 else v j) = 0 from sum_eq_zero fun i h => by simp [mem_range.1 h], zero_add] at this
    --> this : … ≤ 1 / kap z c * ((fB (cc z)) p) p - ((fU (nuc c)) p) p + ep z c * ((fU (nuc c)) p) p
    have e : qf nv nv (LL z c) (fun j => if j < nb then 0 else v j) (fun j => if j < nb then 0 else v j) = qf nv nv (fun i j => if i < nb then (if j < nb then 0 else 0) else if j < nb then 0 else LL z c i j) v v := sumc fun i _ => sumc fun j _ => by dsimp only; /-> i : ℕ;  x✝¹ : i < nv;  j : ℕ;  x✝ : j < nv  ⊢ ((if i < nb then 0 else v i) * LL z c i j * if j < nb then 0 else v j) = (v i * if i < nb then if j < nb then 0 else 0 else if j < nb then 0 else LL z c i j) * v j -/ split_ifs <;> simp
    rw [e, nv, qf_blk] at this; simp only [qf_zero] at this
    --> this : (0 + 0 + qf nb nb (fun i j => LL z c (nb + i) (nb + j)) (fun j => v (nb + j)) fun j => v (nb + j)) ≤ …
    have e1 := sub_pos.2 (F.2.2.2.1 z hz c hc).2.1; have e0 := F.2.2.2.2.1 z hz c (by omega)
    --> e1 : 0 < 1 - ep z c;  e0 : 0 < ep z c
    rw [wc, div_mul_eq_mul_div, mul_div_assoc]
    --> ⊢ … ≤ (ZZ c * ep z c + if c = 2 then 0.392 * lam else 0) * (… / (1 - ep z c))
    refine mul_le_mul_of_nonneg_left ((le_div_iff₀ e1).2 (by linarith)) (by unfold ZZ; /-> ⊢ 0 ≤ (if c < 2 then 4 else if c = 2 then 1 else lam) * ep z c + if c = 2 then 0.392 * lam else 0 -/ positivity)
  have C := crossV F hz o hs v
  --> C : 2 * (fV (lc nb (ph z) v)) p ≤ (2 * qf nb nb (Fm z 3) v fun j => v (nb + j)) + ep z 3 * (fS p) p + 1 / ep z 3 * qf nb nb (Res z 3) v v
  have D : ep z 3 * fS p p ≤ ep z 3 * (fB (cc z) p p / cc z) := mul_le_mul_of_nonneg_left (by rw [le_div_iff₀ cp, fB_eq]; linarith [fT_pos p]) (F.2.2.2.2.1 z hz 3 (by omega)).le
  have U : qf nb nb (fun i j => Um z 3 i j) v v = _ := gram fV (φ := ph z) (ψ := ph z) fun i hi j hj => ((Gs.V (gb_pos F hz hi) _).trans (Gs.S (Gs.mul_pos (gb_pos F hz hi) gP_pos) (gb_pos F hz hj))).symm
  --> U : qf nb nb (fun i j => Um z 3 i j) v v = (fV (lc nb (ph z) v)) (lc nb (ph z) v)
  unfold KM; unfold nv at A ⊢; rw [qf_add, qf_blk]
  --> A : ∀ c < 3, qf (nb + nb) (nb + nb) (LL z c) v v ≤ …  ⊢ (long)
  simp only [Nat.add_sub_cancel_left, qf_sum, qf_mul, qf_sub, qf_add]
  --> ⊢ ∑ x ∈ range 3, ZZ x * qf (nb + nb) (nb + nb) (LL z x) v v + (((1 - ∑ c ∈ range 3, ZZ c / kap z c) * qf nb nb (Bm z) v v - lam * (qf nb nb (Um z 3) v v + 1 / ep z 3 * qf nb nb (Res z 3) v v) + -2 * lam * qf nb nb (Fm z 3) v fun j => v (nb + j)) + ∑ x ∈ range 3, wc z x * qf nb nb (fun i j => LL z x (nb + i) (nb + j)) (fun j => v (nb + j)) fun j => v (nb + j)) + (1 - mtot z) * ((fB (cc z)) p) p ≤ …
  rw [U, gram _ (Bm_eq F hz)]
  --> ⊢ … + (((1 - ∑ c ∈ range 3, ZZ c / kap z c) * ((fB (cc z)) (lc nb (ph z) v)) (lc nb (ph z) v) - lam * ((fV (lc nb (ph z) v)) (lc nb (ph z) v) + 1 / ep z 3 * qf nb nb (Res z 3) v v) + …) + …) + (1 - mtot z) * ((fB (cc z)) p) p ≤ …
  have o := oB v
  --> o : ((fB (cc z)) (lc nb (ph z) v)) p = 0
  generalize lc nb (ph z) v = X at *
  --> X : V
  --> A : ∀ c < 3, qf (nb + nb) (nb + nb) (LL z c) v v ≤ 1 / kap z c * ((fB (cc z)) (X + p)) (X + p) - ((fU (nuc c)) (X + p)) (X + p) + ep z c * ((fU (nuc c)) p) p
  --> C : 2 * (fV X) p ≤ …;  U : qf nb nb (fun i j => Um z 3 i j) v v = (fV X) X;  o : ((fB (cc z)) X) p = 0
  --> ⊢ … + (((1 - ∑ c ∈ range 3, ZZ c / kap z c) * ((fB (cc z)) X) X - lam * ((fV X) X + 1 / ep z 3 * qf nb nb (Res z 3) v v) + …) + …) + (1 - mtot z) * ((fB (cc z)) p) p ≤ (fh (X + p)) (X + p) + cc z * (fS (X + p)) (X + p)
  have e : fB (cc z) (X+p) (X+p) = fB (cc z) X X + fB (cc z) p p := by bil; rw [fB_symm _ p X, o]; /-> ⊢ ((fB (cc z)) X) X + 0 + (0 + ((fB (cc z)) p) p) = ((fB (cc z)) X) X + ((fB (cc z)) p) p -/ ring
  have e2 : fV (X+p) (X+p) = fV X X + 2*fV X p + fV p p := by bil; rw [fV, fM_symm _ p X]; /-> ⊢ ((fM gP.v) X) X + ((fM gP.v) X) p + (((fM gP.v) X) p + ((fM gP.v) p) p) = ((fM gP.v) X) X + 2 * ((fM gP.v) X) p + ((fM gP.v) p) p -/ ring
  have e3 (f) : fh f f + cc z * fS f f = fB (cc z) f f - ∑ c ∈ range 3, ZZ c * fU (nuc c) f f - lam * fV f f := by rw [fB_eq, fh]; bil; /-> ⊢ (fT f) f - ∑ x ∈ range 3, ZZ x * ((fU (nuc x)) f) f - lam * (fV f) f + cc z * (fS f) f = (fT f) f + cc z * (fS f) f - … - lam * (fV f) f -/ ring
  rw [e3, e, e2]; rw [e] at A
  --> A : ∀ c < 3, qf (nb + nb) (nb + nb) (LL z c) v v ≤ 1 / kap z c * (((fB (cc z)) X) X + ((fB (cc z)) p) p) - ((fU (nuc c)) (X + p)) (X + p) + ep z c * ((fU (nuc c)) p) p
  --> ⊢ … ≤ ((fB (cc z)) X) X + ((fB (cc z)) p) p - ∑ c ∈ range 3, ZZ c * ((fU (nuc c)) (X + p)) (X + p) - lam * ((fV X) X + 2 * (fV X) p + (fV p) p)
  have B0 := B 0 (by omega); have B1 := B 1 (by omega); have B2 := B 2 (by omega)
  --> B0 : (ZZ 0 * ep z 0 + if 0 = 2 then 0.392 * lam else 0) * ((fU (nuc 0)) p) p ≤ wc z 0 * (1 / kap z 0 * ((fB (cc z)) p) p - qf nb nb (fun i j => LL z 0 (nb + i) (nb + j)) (fun j => v (nb + j)) fun j => v (nb + j))
  --> B1 : (ZZ 1 * ep z 1 + if 1 = 2 then 0.392 * lam else 0) * ((fU (nuc 1)) p) p ≤ wc z 1 * (1 / kap z 1 * ((fB (cc z)) p) p - qf nb nb (fun i j => LL z 1 (nb + i) (nb + j)) (fun j => v (nb + j)) fun j => v (nb + j))
  --> B2 : (ZZ 2 * ep z 2 + if 2 = 2 then 0.392 * lam else 0) * ((fU (nuc 2)) p) p ≤ wc z 2 * (1 / kap z 2 * ((fB (cc z)) p) p - qf nb nb (fun i j => LL z 2 (nb + i) (nb + j)) (fun j => v (nb + j)) fun j => v (nb + j))
  simp only [mtot, sum_range_succ, sum_range_zero, show ZZ 0 = 4 from rfl, show ZZ 1 = 4 from rfl, show ZZ 2 = 1 from rfl, Nat.reduceEqDiff, if_true, if_false] at B0 B1 B2 ⊢
  --> B0 : (4 * ep z 0 + 0) * ((fU (nuc 0)) p) p ≤ …;  B1 : (4 * ep z 1 + 0) * ((fU (nuc 1)) p) p ≤ …
  --> B2 : (1 * ep z 2 + 0.392 * lam) * ((fU (nuc 2)) p) p ≤ …  ⊢ (long)
  linear_combination 4 * A 0 (by omega) + 4 * A 1 (by omega) + A 2 (by omega) + B0 + B1 + B2 + lam * C + lam * D + lam * V_le p
end Numerics
end

noncomputable section
namespace Numerics
open MeasureTheory Finset Real
instance haar2 : (volume : Measure (Space × Space)).IsAddHaarMeasure := Measure.prod.instIsAddHaarMeasure _ _
def decS (E : Type*) [NormedAddCommGroup E] [MeasureSpace E] : Submodule ℝ (E → ℝ) := ⟨⟨⟨{f | Dec f}, Dec.add⟩, Dec.zero⟩, fun c _ h => Dec.smul h c⟩
def X2 : Type := decS (Space × Space)
instance x2g : AddCommGroup X2 := inferInstanceAs (AddCommGroup (decS (Space × Space)))
instance x2m : Module ℝ X2 := inferInstanceAs (Module ℝ (decS (Space × Space)))
def ev2 : X2 →ₗ[ℝ] Space × Space → ℝ := ⟨⟨fun f => f.1, fun _ _ => rfl⟩, fun _ _ => rfl⟩
theorem decX (f : X2) : Dec (ev2 f) := f.2
theorem X2.ext {f g : X2} (h : ∀ p, ev2 f p = ev2 g p) : f = g := Subtype.ext (funext h)
theorem Dec.prod2 {f g : Space → ℝ} (a : Dec f) (b : Dec g) : Dec fun p : Space × Space => f p.1 * g p.2 := by
  refine ⟨(a.1.comp measurable_fst).mul (b.1.comp measurable_snd), fun k => ?_⟩
  --> k : ℕ  ⊢ ∃ C, ∀ (x : Space × Space), (1 + ‖x‖) ^ k * |(fun p => f p.1 * g p.2) x| ≤ C
  obtain ⟨C, hC⟩ := a.2 k; obtain ⟨D, hD⟩ := b.2 k
  --> C : ℝ;  hC : ∀ (x : Space), (1 + ‖x‖) ^ k * |f x| ≤ C;  D : ℝ
  --> hD : ∀ (x : Space), (1 + ‖x‖) ^ k * |g x| ≤ D
  refine ⟨C*D, fun p => le_trans ?_ (mul_le_mul (hC p.1) (hD p.2) (by positivity) (le_trans (by positivity) (hC 0)))⟩
  --> p : Space × Space
  --> ⊢ (1 + ‖p‖) ^ k * |(fun p => f p.1 * g p.2) p| ≤ (1 + ‖p.1‖) ^ k * |f p.1| * ((1 + ‖p.2‖) ^ k * |g p.2|)
  rw [mul_mul_mul_comm, ← mul_pow, abs_mul]; gcongr
  --> ⊢ 1 + ‖p‖ ≤ (1 + ‖p.1‖) * (1 + ‖p.2‖)
  have u := norm_nonneg p.1; have v := norm_nonneg p.2
  --> u : 0 ≤ ‖p.1‖;  v : 0 ≤ ‖p.2‖
  have : ‖p‖ ≤ ‖p.1‖+‖p.2‖ := max_le (by linarith) (by linarith)
  nlinarith
theorem wtW : Wt fun p : Space × Space => ‖p.1-p.2‖⁻¹ := by
  intro f d
  --> f : Space × Space → ℝ;  d : Dec f  ⊢ Integrable (fun x => (fun p => ‖p.1 - p.2‖⁻¹) x * f x) volume
  obtain ⟨C, hC⟩ := d.2 8
  --> C : ℝ;  hC : ∀ (x : Space × Space), (1 + ‖x‖) ^ 8 * |f x| ≤ C
  refine (((int_sing 0 (by omega)).convolution_integrand (ContinuousLinearMap.mul ℝ ℝ) (int_sing 1 (by omega))).const_mul (16*C)).mono' ((measurable_fst.sub measurable_snd).norm.inv.mul d.1).aestronglyMeasurable (.of_forall fun p => ?_)
  --> p : Space × Space
  --> ⊢ ‖(fun p => ‖p.1 - p.2‖⁻¹) p * f p‖ ≤ 16 * C * ((ContinuousLinearMap.mul ℝ ℝ) ((‖p.2‖ ^ 0)⁻¹ * ((1 + ‖p.2‖) ^ 4)⁻¹)) ((‖p.1 - p.2‖ ^ 1)⁻¹ * ((1 + ‖p.1 - p.2‖) ^ 4)⁻¹)
  have a := norm_fst_le p; have b := norm_snd_le p; have c := norm_sub_le p.1 p.2
  --> a : ‖p.1‖ ≤ ‖p‖;  b : ‖p.2‖ ≤ ‖p‖;  c : ‖p.1 - p.2‖ ≤ ‖p.1‖ + ‖p.2‖
  have : |f p| ≤ 16*C/((1+‖p.2‖)^4*(1+‖p.1-p.2‖)^4) := by
    rw [le_div_iff₀ (by positivity)]
    --> ⊢ |f p| * ((1 + ‖p.2‖) ^ 4 * (1 + ‖p.1 - p.2‖) ^ 4) ≤ 16 * C
    calc _ ≤ |f p| * ((1+‖p‖)^4*(2*(1+‖p‖))^4) := by gcongr; /-> ⊢ 1 + ‖p.1 - p.2‖ ≤ 2 * (1 + ‖p‖) -/ linarith
      _ ≤ _ := by linarith [hC p]
  simp only [norm_mul, norm_inv, norm_norm, ContinuousLinearMap.mul_apply']
  --> ⊢ ‖p.1 - p.2‖⁻¹ * ‖f p‖ ≤ 16 * C * ((‖p.2‖ ^ 0)⁻¹ * ((1 + ‖p.2‖) ^ 4)⁻¹ * …)
  refine (mul_le_mul_of_nonneg_left this (by positivity)).trans (le_of_eq ?_)
  --> ⊢ ‖p.1 - p.2‖⁻¹ * (16 * C / ((1 + ‖p.2‖) ^ 4 * (1 + ‖p.1 - p.2‖) ^ 4)) = …
  rw [div_eq_mul_inv, mul_inv]; /-> ⊢ ‖p.1 - p.2‖⁻¹ * (16 * C * (((1 + ‖p.2‖) ^ 4)⁻¹ * ((1 + ‖p.1 - p.2‖) ^ 4)⁻¹)) = … -/ ring
lemma wtD : Wt fun p : Space × Space => ‖p.1-p.2‖ := Wt.poly (measurable_fst.sub measurable_snd).norm 2 1 fun p => by
  --> ⊢ |‖p.1 - p.2‖| ≤ 2 * (1 + ‖p‖) ^ 1
  rw [abs_norm]; /-> ⊢ ‖p.1 - p.2‖ ≤ 2 * (1 + ‖p‖) ^ 1 -/ linarith [norm_fst_le p, norm_snd_le p, norm_sub_le p.1 p.2]
def gS : BF X2 := wform ev2 decX Wt.one
def gW : BF X2 := wform ev2 decX wtW
def gR : BF X2 := wform ev2 decX wtD
theorem gS_eq (f g) : gS f g = ∫ p, ev2 f p * ev2 g p := by change ∫ p, 1 * _ = _; /-> ⊢ ∫ (p : Space × Space), 1 * (ev2 f p * ev2 g p) = ∫ (p : Space × Space), ev2 f p * ev2 g p -/ simp only [one_mul]
theorem gW_eq (f g) : gW f g = ∫ p : Space × Space, ‖p.1-p.2‖⁻¹ * (ev2 f p * ev2 g p) := rfl
lemma gR_eq (f g) : gR f g = ∫ p : Space × Space, ‖p.1-p.2‖ * (ev2 f p * ev2 g p) := rfl
theorem gS_symm (f g) : gS f g = gS g f := by simp only [gS_eq, mul_comm]
theorem gW_symm (f g) : gW f g = gW g f := by simp only [gW_eq, mul_comm]
lemma gR_symm (f g) : gR f g = gR g f := by simp only [gR_eq, mul_comm]
theorem gS_pos (f) : 0 ≤ gS f f := by rw [gS_eq]; /-> ⊢ 0 ≤ ∫ (p : Space × Space), ev2 f p * ev2 f p -/ exact integral_nonneg fun _ => mul_self_nonneg _
lemma gW_low (y f) : 2 * gS y f ≤ gW f f + gR y y := by
  have a := wtW _ ((decX f).mul (decX f)); have b := wtD _ ((decX y).mul (decX y))
  --> a : Integrable (fun x => (fun p => ‖p.1 - p.2‖⁻¹) x * (ev2 f x * ev2 f x)) volume
  --> b : Integrable (fun x => (fun p => ‖p.1 - p.2‖) x * (ev2 y x * ev2 y x)) volume
  rw [gS_eq, gW_eq, gR_eq, ← integral_const_mul, ← integral_add a b]
  --> ⊢ ∫ (a : Space × Space), 2 * (ev2 y a * ev2 f a) ≤ ∫ (a : Space × Space), (fun p => ‖p.1 - p.2‖⁻¹) a * (ev2 f a * ev2 f a) + (fun p => ‖p.1 - p.2‖) a * (ev2 y a * ev2 y a)
  refine integral_mono_ae (((decX y).mul (decX f)).int.const_mul 2) (a.add b) ?_
  --> ⊢ (fun a => 2 * (ev2 y a * ev2 f a)) ≤ᵐ[volume] fun a => …
  have : ∀ᵐ p : Space × Space, p.2 ≠ p.1 := (Measure.ae_prod_iff_ae_ae (measurableSet_eq_fun measurable_snd measurable_fst).compl).2 (.of_forall ae_ne)
  filter_upwards [this] with p h
  --> p : Space × Space;  h : p.2 ≠ p.1
  --> ⊢ 2 * (ev2 y p * ev2 f p) ≤ ‖p.1 - p.2‖⁻¹ * (ev2 f p * ev2 f p) + ‖p.1 - p.2‖ * (ev2 y p * ev2 y p)
  have r : 0 < ‖p.1-p.2‖ := norm_pos_iff.2 (sub_ne_zero.2 h.symm)
  generalize ‖p.1-p.2‖ = s at r; generalize ev2 y p = u; generalize ev2 f p = v
  --> s : ℝ;  r : 0 < s;  u v : ℝ  ⊢ 2 * (u * v) ≤ s⁻¹ * (v * v) + s * (u * u)
  have : s⁻¹*(v*v)+s*(u*u) = 2*(u*v) + (v-s*u)^2/s := by field_simp; /-> ⊢ v ^ 2 + s ^ 2 * u ^ 2 = s * v * u * 2 + (v - s * u) ^ 2 -/ ring
  rw [this]; /-> ⊢ 2 * (u * v) ≤ 2 * (u * v) + (v - s * u) ^ 2 / s -/ exact le_add_of_nonneg_right (by positivity)
def tp0 (f g : V) : X2 := ⟨fun p => f p.1 * g p.2, (decV f).prod2 (decV g)⟩
lemma tp0_ev (f g p) : ev2 (tp0 f g) p = f p.1 * g p.2 := rfl
def tp : V →ₗ[ℝ] V →ₗ[ℝ] X2 := by
  refine LinearMap.mk₂ ℝ tp0 ?_ ?_ ?_ ?_ <;> intro a b c <;> refine X2.ext fun p => ?_ <;> simp [tp0_ev] <;> ring
theorem tp_ev (f g p) : ev2 (tp f g) p = f p.1 * g p.2 := rfl
theorem gS_tp (f g u v) : gS (tp f g) (tp u v) = fS f u * fS g v := by
  rw [gS_eq, fS_eq, fS_eq, ← integral_prod_mul]; /-> ⊢ ∫ (p : Space × Space), ev2 ((tp f) g) p * ev2 ((tp u) v) p = ∫ (z : Space × Space), f z.1 * u z.1 * (g z.2 * v z.2) ∂volume.prod volume -/ exact integral_congr_ae (.of_forall fun p => by simp only [tp_ev]; /-> p : Space × Space  ⊢ f p.1 * g p.2 * (u p.1 * v p.2) = f p.1 * u p.1 * (g p.2 * v p.2) -/ ring)
def yf (y : X2) : BF V := tp.compr₂ (gS y)
theorem yf_eq (y f g) : yf y f g = gS y (tp f g) := rfl
section
variable {g h g' h' : Gs} {c d : ℝ}
lemma Gs.o_f (c r) : (Gs.o c).f r = exp (-(c*‖r‖^2)) := by rw [Gs.f_eq, nsq]; /-> ⊢ (o c).w * rexp (-((o c).a * dd (r.ofLp 0 - (o c).x) (r.ofLp 1 - (o c).y) (r.ofLp 2 - (o c).z))) = rexp (-(c * dd (r.ofLp 0) (r.ofLp 1) (r.ofLp 2))) -/ simp [Gs.o]
def ecf (g h : Gs) (c : ℝ) (p : Space × Space) : ℝ := (Gs.o c).f (p.1-p.2) * (g.f p.1 * h.f p.2)
def OK (g h : Gs) (c : ℝ) : Prop := 0 < g.a ∧ 0 < h.a ∧ 0 ≤ c
lemma OK.dec (o : OK g h c) : Dec (ecf g h c) := ((Gs.dec o.1).prod2 (Gs.dec o.2.1)).bmul ((Gs.cont _).measurable.comp (measurable_fst.sub measurable_snd)) 1 fun p => by
  --> ⊢ |(Gs.o c).f (p.1 - p.2)| ≤ 1
  have := o.2.2
  --> this : 0 ≤ c
  rw [Gs.o_f, abs_exp, exp_le_one_iff, neg_nonpos]; /-> ⊢ 0 ≤ c * ‖p.1 - p.2‖ ^ 2 -/ positivity
open Classical in
def ecg (g h : Gs) (c : ℝ) : X2 := if o : OK g h c then ⟨_, o.dec⟩ else 0
lemma OK.ev (o : OK g h c) (p) : ev2 (ecg g h c) p = ecf g h c p := congrArg (fun f : X2 => ev2 f p) (dif_pos o)
lemma OK.mul (o : OK g h c) (k : OK g' h' d) : OK (g.mul g') (h.mul h') (c+d) := ⟨add_pos o.1 k.1, add_pos o.2.1 k.2.1, add_nonneg o.2.2 k.2.2⟩
lemma OK.ev2 (o : OK g h c) (k : OK g' h' d) (p) : ev2 (ecg g h c) p * ev2 (ecg g' h' d) p = ecf (g.mul g') (h.mul h') (c+d) p := by
  simp only [o.ev, k.ev, ecf, Gs.o_f, ← Gs.mul_f (add_pos o.1 k.1), ← Gs.mul_f (add_pos o.2.1 k.2.1), add_mul, neg_add, exp_add]; /-> ⊢ rexp (-(c * ‖p.1 - p.2‖ ^ 2)) * (g.f p.1 * h.f p.2) * (rexp (-(d * ‖p.1 - p.2‖ ^ 2)) * (g'.f p.1 * h'.f p.2)) = rexp (-(c * ‖p.1 - p.2‖ ^ 2)) * rexp (-(d * ‖p.1 - p.2‖ ^ 2)) * (g.f p.1 * g'.f p.1 * (h.f p.2 * h'.f p.2)) -/ ring
lemma Gs.cor_eq (p : 0 < g.a+h.a) (r : Space) : ∫ x, g.f (r+x) * h.f x = (g.cor h).f r := by
  have this (x) : g.f (r+x) * h.f x = (Gs.mul ⟨g.a, g.x-r 0, g.y-r 1, g.z-r 2, g.w⟩ h).f x := by
    rw [← Gs.mul_f (by exact p)]; congr 1; simp only [Gs.f_eq, dd, PiLp.add_apply]; congr 2; /-> ⊢ -(g.a * ((r.ofLp 0 + x.ofLp 0 - g.x) * (r.ofLp 0 + x.ofLp 0 - g.x) + (r.ofLp 1 + x.ofLp 1 - g.y) * (r.ofLp 1 + x.ofLp 1 - g.y) + (r.ofLp 2 + x.ofLp 2 - g.z) * (r.ofLp 2 + x.ofLp 2 - g.z))) = -(g.a * ((x.ofLp 0 - (g.x - r.ofLp 0)) * (x.ofLp 0 - (g.x - r.ofLp 0)) + (x.ofLp 1 - (g.y - r.ofLp 1)) * (x.ofLp 1 - (g.y - r.ofLp 1)) + (x.ofLp 2 - (g.z - r.ofLp 2)) * (x.ofLp 2 - (g.z - r.ofLp 2)))) -/ ring
  simp only [this]; rw [Gs.int (by exact p), Gs.f_eq]
  --> ⊢ ({ a := g.a, x := g.x - r.ofLp 0, y := g.y - r.ofLp 1, z := g.z - r.ofLp 2, w := g.w }.mul h).m = (g.cor h).w * rexp (-((g.cor h).a * dd (r.ofLp 0 - (g.cor h).x) (r.ofLp 1 - (g.cor h).y) (r.ofLp 2 - (g.cor h).z)))
  have : dd (g.x-r 0-h.x) (g.y-r 1-h.y) (g.z-r 2-h.z) = dd (r 0-(g.x-h.x)) (r 1-(g.y-h.y)) (r 2-(g.z-h.z)) := by unfold dd; /-> ⊢ (g.x - r.ofLp 0 - h.x) * (g.x - r.ofLp 0 - h.x) + (g.y - r.ofLp 1 - h.y) * (g.y - r.ofLp 1 - h.y) + (g.z - r.ofLp 2 - h.z) * (g.z - r.ofLp 2 - h.z) = (r.ofLp 0 - (g.x - h.x)) * (r.ofLp 0 - (g.x - h.x)) + (r.ofLp 1 - (g.y - h.y)) * (r.ofLp 1 - (g.y - h.y)) + (r.ofLp 2 - (g.z - h.z)) * (r.ofLp 2 - (g.z - h.z)) -/ ring
  simp only [Gs.m, Gs.mul, Gs.cor, mass, mw, this]; /-> ⊢ g.w * h.w * rexp (-(red g.a h.a * dd (r.ofLp 0 - (g.x - h.x)) (r.ofLp 1 - (g.y - h.y)) (r.ofLp 2 - (g.z - h.z)))) * p32 (π / (g.a + h.a)) = g.w * h.w * p32 (π / (g.a + h.a)) * rexp (-(red g.a h.a * dd (r.ofLp 0 - (g.x - h.x)) (r.ofLp 1 - (g.y - h.y)) (r.ofLp 2 - (g.z - h.z)))) -/ ring
lemma Gs.cor_pos (p : 0 < g.a) (q : 0 < h.a) : 0 < (g.cor h).a := by change 0 < g.a*h.a/(g.a+h.a); positivity
lemma OK.pos (o : OK g h c) : 0 < ((g.cor h).mul (.o c)).a := add_pos_of_pos_of_nonneg (Gs.cor_pos o.1 o.2.1) o.2.2
lemma OK.rel (o : OK g h c) (w : Space → ℝ) (hw : Wt fun p : Space × Space => w (p.1-p.2)) : ∫ p : Space × Space, w (p.1-p.2) * ecf g h c p = ∫ r, w r * ((g.cor h).mul (.o c)).f r := by
  have I := hw _ o.dec
  --> I : Integrable (fun x => (fun p => w (p.1 - p.2)) x * ecf g h c x) volume
  have M := measurePreserving_add_prod (volume : Measure Space) (volume : Measure Space)
  --> M : MeasurePreserving (fun z => (z.1 + z.2, z.2)) (volume.prod volume) (volume.prod volume)
  rw [Measure.volume_eq_prod] at I ⊢
  --> I : Integrable (fun x => (fun p => w (p.1 - p.2)) x * ecf g h c x) (volume.prod volume)
  --> ⊢ ∫ (p : Space × Space), w (p.1 - p.2) * ecf g h c p ∂volume.prod volume = …
  rw [← M.map_eq, integral_map M.aemeasurable (by rw [M.map_eq]; /-> ⊢ AEStronglyMeasurable (fun p => w (p.1 - p.2) * ecf g h c p) (volume.prod volume) -/ exact I.1)]
  --> ⊢ ∫ (x : Space × Space), w ((x.1 + x.2, x.2).1 - (x.1 + x.2, x.2).2) * ecf g h c (x.1 + x.2, x.2) ∂volume.prod volume = …
  refine (integral_prod _ (M.integrable_comp_of_integrable I)).trans (integral_congr_ae (.of_forall fun r => ?_))
  --> r : Space
  --> ⊢ (fun x => ∫ (y : Space), ((fun x => (fun p => w (p.1 - p.2)) x * ecf g h c x) ∘ fun z => (z.1 + z.2, z.2)) (x, y)) r = (fun r => w r * ((g.cor h).mul (Gs.o c)).f r) r
  simp only [Function.comp, ecf, add_sub_cancel_right, integral_const_mul, Gs.cor_eq (add_pos o.1 o.2.1), ← Gs.mul_f (g := g.cor h) (h := .o c) o.pos]; /-> ⊢ w r * ((Gs.o c).f r * (g.cor h).f r) = w r * ((g.cor h).f r * (Gs.o c).f r) -/ ring
lemma zero3 : (!₂[0,0,0] : Space) = 0 := by ext i; fin_cases i <;> rfl
lemma OK.R (o : OK g h c) (k : OK g' h' d) : gR (ecg g h c) (ecg g' h' d) = (fun u : Gs => rint u.a u.x u.y u.z u.w 0 0 0) (((g.mul g').cor (h.mul h')).mul (.o (c+d))) := by
  simp only [gR_eq, o.ev2 k, ← Gs.rint_eq (o.mul k).pos, zero3, sub_zero]; /-> ⊢ ∫ (p : Space × Space), ‖p.1 - p.2‖ * ecf (g.mul g') (h.mul h') (c + d) p = ∫ (r : WithLp 2 (Fin 3 → ℝ)), ‖r‖ * ….f r -/ exact (o.mul k).rel (‖·‖) wtD
lemma OK.S (o : OK g h c) (k : OK g' h' d) : gS (ecg g h c) (ecg g' h' d) = (((g.mul g').cor (h.mul h')).mul (.o (c+d))).m := by
  simpa only [gS_eq, o.ev2 k, ← Gs.int (o.mul k).pos, one_mul] using (o.mul k).rel (fun _ => 1) Wt.one
lemma ecg0 (p : 0 < g.a) (q : 0 < h.a) : ecg g h 0 = tp g.v h.v := X2.ext fun x => by
  --> ⊢ ev2 (ecg g h 0) x = ev2 ((tp g.v) h.v) x
  rw [OK.ev ⟨p, q, le_rfl⟩, tp_ev, Gs.v_eq p, Gs.v_eq q, ecf, Gs.o_f]; /-> ⊢ rexp (-(0 * ‖x.1 - x.2‖ ^ 2)) * (g.f x.1 * h.f x.2) = g.f x.1 * h.f x.2 -/ simp
theorem Gs.W (p : 0 < g.a) (q : 0 < h.a) (p' : 0 < g'.a) (q' : 0 < h'.a) : gW (tp g.v h.v) (tp g'.v h'.v) = (fun u : Gs => coul u.a u.x u.y u.z u.w 0 0 0) ((g.mul g').cor (h.mul h')) := by
  have o : OK g h 0 := ⟨p, q, le_rfl⟩; have k : OK g' h' 0 := ⟨p', q', le_rfl⟩
  simp only [← ecg0 p q, ← ecg0 p' q', gW_eq, o.ev2 k, ← Gs.coul_eq (Gs.cor_pos (o.mul k).1 (o.mul k).2.1), zero3, sub_zero]
  --> ⊢ ∫ (p : Space × Space), ‖p.1 - p.2‖⁻¹ * ecf (g.mul g') (h.mul h') (0 + 0) p = ∫ (r : WithLp 2 (Fin 3 → ℝ)), ‖r‖⁻¹ * ((g.mul g').cor (h.mul h')).f r
  rw [(o.mul k).rel (‖·‖⁻¹) wtW]; congr 1; ext r; rw [← Gs.mul_f (o.mul k).pos, Gs.o_f]; /-> r : Space  ⊢ ‖r‖⁻¹ * (((g.mul g').cor (h.mul h')).f r * rexp (-((0 + 0) * ‖r‖ ^ 2))) = … -/ simp
def Gs.bl (g h : Gs) (c : ℝ) : Gs := h.mul (g.cor (.o c))
lemma OK.blp (o : OK g h c) : 0 < (g.bl h c).a := by obtain ⟨_, _, _⟩ := o; change 0 < h.a+g.a*c/(g.a+c); /-> left✝¹ : 0 < g.a;  left✝ : 0 < h.a;  right✝ : 0 ≤ c -/ positivity
lemma OK.bl (o : OK g h c) (y) : ∫ x, ecf g h c (x,y) = (g.bl h c).f y := by
  rw [Gs.bl, ← Gs.mul_f o.blp, ← Gs.cor_eq (add_pos_of_pos_of_nonneg o.1 o.2.2), ← integral_const_mul, ← integral_add_left_eq_self _ y]
  --> ⊢ ∫ (x : Space), ecf g h c (y + x, y) ∂volume = ∫ (a : Space), h.f y * (g.f (y + a) * (Gs.o c).f a)
  congr 1; ext x; simp only [ecf, add_sub_cancel_left]; /-> x : Space  ⊢ (Gs.o c).f x * (g.f (y + x) * h.f y) = h.f y * (g.f (y + x) * (Gs.o c).f x) -/ ring
lemma OK.ct (o : OK g h c) (p : 0 < g'.a) (u) : gS (ecg g h c) (tp g'.v u) = fS ((g.mul g').bl h c).v u := by
  have k : OK (g.mul g') h c := ⟨add_pos o.1 p, o.2⟩
  rw [gS_eq, fS_eq]; refine (integral_prod_symm _ ((decX _).mul (decX _)).int).trans ?_
  --> ⊢ ∫ (y : Space) (x : Space), Numerics.ev2 (ecg g h c) (x, y) * Numerics.ev2 ((tp g'.v) u) (x, y) = ∫ (x : Space), ((g.mul g').bl h c).v x * u x
  congr 1; ext y; rw [Gs.v_eq k.blp, ← k.bl, ← integral_mul_const]; congr 1; ext x
  --> y x : Space
  --> ⊢ Numerics.ev2 (ecg g h c) (x, y) * Numerics.ev2 ((tp g'.v) u) (x, y) = ecf (g.mul g') h c (x, y) * u y
  simp only [o.ev, tp_ev, ecf, Gs.v_eq p, ← Gs.mul_f (add_pos o.1 p)]; /-> ⊢ (Gs.o c).f (x - y) * (g.f x * h.f y) * (g'.f x * u y) = (Gs.o c).f (x - y) * (g.f x * g'.f x * h.f y) * u y -/ ring
def HI (f : Space → ℝ) (v : ℝ) : Prop := Integrable f ∧ ∫ x, f x = v
lemma HI.add {f k a b} (p : HI f a) (q : HI k b) : HI (fun x => f x + k x) (a+b) := ⟨p.1.add q.1, by rw [integral_add p.1 q.1, p.2, q.2]⟩
lemma HI.mul {f a} (p : HI f a) (c : ℝ) : HI (fun x => c * f x) (c*a) := ⟨p.1.const_mul c, by rw [integral_const_mul, p.2]⟩
lemma HI.sum {ι} (s : Finset ι) {f : ι → Space → ℝ} {a : ι → ℝ} (p : ∀ i ∈ s, HI (f i) (a i)) : HI (fun x => ∑ i ∈ s, f i x) (∑ i ∈ s, a i) := …  -- left out, as it's much like another proof
lemma HI.eq {f k a b} (p : HI f a) (e : ∀ x, f x = k x) (q : a = b) : HI k b := by rwa [← funext e, ← q]
lemma HI.le {f k a b} (p : HI f a) (q : HI k b) (e : ∀ x, f x ≤ k x) : a ≤ b := by rw [← p.2, ← q.2]; exact integral_mono p.1 q.1 e
lemma hk_int (p : 0 < g.a) {s : ℝ} (hs : 0 < s) (k a b c : ℝ) : HI (fun x => g.f x * hk s (dd (k*(x 0-g.x)+a) (k*(x 1-g.y)+b) (k*(x 2-g.z)+c))) (g.m * hk (s+k^2/g.a) (dd a b c)) := by
  let u : Gs := ⟨g.a+k^2/s, g.x-k*a/(s*g.a+k^2), g.y-k*b/(s*g.a+k^2), g.z-k*c/(s*g.a+k^2), g.w/p32 (π*s)*exp (-(dd a b c/(s+k^2/g.a)))⟩
  have q : 0 < u.a := by simp only [u]; /-> ⊢ 0 < g.a + k ^ 2 / s -/ positivity
  refine HI.eq ⟨(Gs.dec q).int, Gs.int q⟩ (fun x => ?_) ?_
  --> x : Space
  --> ⊢ u.f x = g.f x * hk s (dd (k * (x.ofLp 0 - g.x) + a) (k * (x.ofLp 1 - g.y) + b) (k * (x.ofLp 2 - g.z) + c))
  · have e (x y a : ℝ) : a*a/(s+k^2/g.a) + (g.a+k^2/s)*(x-(y-k*a/(s*g.a+k^2)))^2 = g.a*(x-y)^2+(k*(x-y)+a)^2/s := by field_simp; /-> ⊢ a ^ 2 * s * g.a + ((s * g.a + k ^ 2) * x - ((s * g.a + k ^ 2) * y - a * k)) ^ 2 = (s * g.a + k ^ 2) * (s * g.a * (x - y) ^ 2 + (k * (x - y) + a) ^ 2) -/ ring
    have r (w p a b c d : ℝ) (h : a+b = c+d) : w/p*exp a*exp b = w*exp c*(exp d/p) := by rw [mul_assoc, ← exp_add, h, exp_add]; /-> ⊢ w / p * (rexp c * rexp d) = w * rexp c * (rexp d / p) -/ ring
    simp only [Gs.f_eq, u, hk]; apply r; simp only [dd]; linear_combination -e (x 0) g.x a - e (x 1) g.y b - e (x 2) g.z c
  --> ⊢ u.m = g.m * hk (s + k ^ 2 / g.a) (dd a b c)
  · have m (a b : ℝ) (h : 0 ≤ a) : p32 a/p32 b = p32 (a/b) := by simp only [p32, sqrt_div h]; /-> ⊢ a * √a / (b * √b) = a / b * (√a / √b) -/ ring
    have : p32 (π/(g.a+k^2/s))/p32 (π*s) = p32 (π/g.a)/p32 (π*(s+k^2/g.a)) := by rw [m _ _ (by positivity), m _ _ (by positivity)]; congr 1; /-> ⊢ π / (g.a + k ^ 2 / s) / (π * s) = π / g.a / (π * (s + k ^ 2 / g.a)) -/ field_simp
    simp only [Gs.m, mass, u, hk]; /-> ⊢ g.w / p32 (π * s) * rexp (-(dd a b c / (s + k ^ 2 / g.a))) * p32 (π / (g.a + k ^ 2 / s)) = g.w * p32 (π / g.a) * (rexp (-(dd a b c / (s + k ^ 2 / g.a))) / p32 (π * (s + k ^ 2 / g.a))) -/ linear_combination g.w*exp (-(dd a b c/(s+k^2/g.a)))*this
def Gs.sl (g h : Gs) (c : ℝ) (y : Space) : Gs := g.mul ⟨c, y 0, y 1, y 2, h.f y⟩
lemma OK.slp (o : OK g h c) (y) : 0 < (g.sl h c y).a := add_pos_of_pos_of_nonneg o.1 o.2.2
lemma OK.sl (o : OK g h c) (x y) : (g.sl h c y).f x = ecf g h c (x,y) := by
  rw [Gs.sl, ← Gs.mul_f (o.slp y)]; simp only [ecf, Gs.f_eq, Gs.o, PiLp.sub_apply, sub_zero]; ring
def Gs.G (g h : Gs) : ℝ := g.m*h.m*gsum 3 (1/g.a+1/h.a) (dd (g.x-h.x) (g.y-h.y) (g.z-h.z))
def gpG (g : Gs) (c : ℝ) (h : Gs) (d : ℝ) (u : Gs) : ℝ := gpair g.a g.x g.y g.z g.w c h.a h.x h.y h.z h.w d u.a u.x u.y u.z u.w
lemma OK.G (F : Facts) (o : OK g h c) (k : OK g' h' d) : HI (fun y => (g.sl h c y).G (g'.sl h' d y)) (gpG g c g' d ((g.bl h c).mul (g'.bl h' d))) := by
  have M (y) : (g.sl h c y).m * (g'.sl h' d y).m = ((g.bl h c).mul (g'.bl h' d)).f y := by
    simp only [← Gs.int (o.slp y), ← Gs.int (k.slp y), o.sl, k.sl, o.bl, k.bl]; /-> ⊢ (g.bl h c).f y * (g'.bl h' d).f y = ((g.bl h c).mul (g'.bl h' d)).f y -/ exact Gs.mul_f (add_pos o.blp k.blp) y
  have p : 0 < ((g.bl h c).mul (g'.bl h' d)).a := add_pos o.blp k.blp
  simp only [Gs.G, M]
  --> ⊢ HI (fun y => ((g.bl h c).mul (g'.bl h' d)).f y * gsum 3 (1 / (g.sl h c y).a + 1 / (g'.sl h' d y).a) (dd ((g.sl h c y).x - (g'.sl h' d y).x) ((g.sl h c y).y - (g'.sl h' d y).y) ((g.sl h c y).z - (g'.sl h' d y).z))) …
  generalize (g.bl h c).mul (g'.bl h' d) = u at p
  --> u : Gs;  p : 0 < u.a  ⊢ HI (fun y => u.f y * …) (gpG g c g' d u)
  obtain ⟨-, t0, t1⟩ := F.1 3 (by omega)
  --> t0 : tn 3 0 = 0;  t1 : ∀ i < NT 3, tn 3 i ≤ tn 3 (i + 1)
  have T (i) (h : i ≤ NT 3) : 0 ≤ tn 3 i := by
    induction i with
    --> h : 0 ≤ NT 3  ⊢ 0 ≤ tn 3 0
    | zero => exact t0.ge
    --> ih : i ≤ NT 3 → 0 ≤ tn 3 i;  h : i + 1 ≤ NT 3  ⊢ 0 ≤ tn 3 (i + 1)
    | succ i ih => exact (ih (by omega)).trans (t1 i h)
  have A (t : ℝ) (ht : 0 ≤ t) := hk_int p (s := 1/(g.a+c)+1/(g'.a+d)+2*t) (by obtain ⟨_, _, _⟩ := o; obtain ⟨_, _, _⟩ := k; positivity) (c/(g.a+c)-d/(g'.a+d)) (cen g.a g.x c u.x-cen g'.a g'.x d u.x) (cen g.a g.y c u.y-cen g'.a g'.y d u.y) (cen g.a g.z c u.z-cen g'.a g'.z d u.z)
  have e (x u a b : ℝ) : (c/(g.a+c)-d/(g'.a+d))*(x-u)+(cen g.a a c u-cen g'.a b d u) = cen g.a a c x-cen g'.a b d x := by unfold cen; /-> ⊢ … + ((g.a * a + c * u) / (g.a + c) - (g'.a * b + d * u) / (g'.a + d)) = (g.a * a + c * x) / (g.a + c) - (g'.a * b + d * x) / (g'.a + d) -/ ring
  simp only [e, add_right_comm _ (2*(_:ℝ))] at A
  refine ((HI.sum (range (NT 3)) fun i hi => HI.sum (range 2) fun s _ => (A (tt 3 i s) ?_).mul (tw 3 i s)).add ((A _ (T _ le_rfl)).mul (tl 3))).eq (fun x => ?_) ?_
  --> i : ℕ;  hi : i ∈ range (NT 3);  s : ℕ;  x✝ : s ∈ range 2  ⊢ 0 ≤ tt 3 i s
  · have a := T i (mem_range.1 hi).le; have b := T (i+1) (mem_range.1 hi); unfold tt; /-> a : 0 ≤ tn 3 i;  b : 0 ≤ tn 3 (i + 1)  ⊢ 0 ≤ if s = 0 then tn 3 i else (tn 3 i + tn 3 (i + 1)) / 2 -/ split_ifs <;> positivity
  --> x : Space  ⊢ (long)
  · simp only [mul_left_comm _ (u.f x), ← mul_sum, ← mul_add]; rfl
  · simp only [mul_left_comm _ u.m, ← mul_sum, ← mul_add]; rfl
lemma OK.hi (o : OK g h c) (w e : V) : HI (fun y => e y * fS (g.sl h c y).v w) (gS (ecg g h c) (tp w e)) := by
  have I := ((decX (ecg g h c)).mul (decX (tp w e))).int
  --> I : Integrable (fun x => Numerics.ev2 (ecg g h c) x * Numerics.ev2 ((tp w) e) x) volume
  refine HI.eq ⟨I.integral_prod_right, (integral_prod_symm _ I).symm⟩ (fun y => ?_) (gS_eq ..).symm
  --> y : Space
  --> ⊢ ∫ (x : Space), Numerics.ev2 (ecg g h c) (x, y) * Numerics.ev2 ((tp w) e) (x, y) = e y * (fS (g.sl h c y).v) w
  rw [fS_eq, ← integral_const_mul]; congr 1; ext x; rw [Gs.v_eq (o.slp y), o.sl, o.ev, tp_ev]; /-> x : Space  ⊢ ecf g h c (x, y) * (w (x, y).1 * e (x, y).2) = e y * (ecf g h c (x, y) * w x) -/ ring
end
def ON {κ} [DecidableEq κ] (e : κ → V) : Prop := ∀ s t, fS (e s) (e t) = if s = t then 1 else 0
lemma heat2 (F : Facts) {ι κ} [Fintype κ] [DecidableEq κ] (s : Finset ι) (g h : ι → Gs) (c y : ι → ℝ) (o : ∀ i ∈ s, OK (g i) (h i) (c i)) (w e : κ → V) (he : ON e) : 2 * ∑ k, ∑ i ∈ s, y i * gS (ecg (g i) (h i) (c i)) (tp (w k) (e k)) ≤ ∑ k, fB (cc 3) (w k) (w k) + ∑ i ∈ s, ∑ j ∈ s, y i * y j * gpG (g i) (c i) (g j) (c j) (((g i).bl (h i) (c i)).mul ((g j).bl (h j) (c j))) := by
  have B : HI (fun x => fB (cc 3) (∑ k, e k x • w k) (∑ k, e k x • w k)) (∑ k, fB (cc 3) (w k) (w k)) := by
    refine (HI.sum univ fun k _ => HI.sum univ fun l _ => HI.mul ⟨(dec2 (e l) (e k)).int, (fS_eq ..).symm.trans (he l k)⟩ (fB (cc 3) (w l) (w k))).eq (fun x => ?_) (by simp)
    --> x : Space  ⊢ ∑ i, ∑ i_1, ((fB (cc 3)) (w i_1)) (w i) * ((e i_1) x * (e i) x) = …
    bil; simp only [mul_sum]; /-> ⊢ … = ∑ x_1, ∑ i, (e x_1) x * ((e i) x * ((fB (cc 3)) (w i)) (w x_1)) -/ exact sum_congr rfl fun _ _ => sum_congr rfl fun _ _ => by ring
  refine ((HI.sum univ fun k _ => HI.sum s fun i hi => ((o i hi).hi (w k) (e k)).mul (y i)).mul 2).le (B.add (HI.sum s fun i hi => HI.sum s fun j hj => ((o i hi).G F (o j hj)).mul (y i*y j))) fun x => ?_
  --> x : Space
  --> ⊢ 2 * ∑ i, ∑ i_1 ∈ s, y i_1 * ((e i) x * (fS ((g i_1).sl (h i_1) (c i_1) x).v) (w i)) ≤ ((fB (cc 3)) (∑ k, (e k) x • w k)) (∑ k, (e k) x • w k) + ∑ i ∈ s, ∑ i_1 ∈ s, y i * y i_1 * ((g i).sl (h i) (c i) x).G ((g i_1).sl (h i_1) (c i_1) x)
  refine le_trans (le_of_eq ?_) ((heat F (z := 3) (by omega) s (fun i => (g i).sl (h i) (c i) x) (fun i hi => (o i hi).slp x) y (∑ k, e k x • w k)).trans (le_of_eq ?_))
  --> ⊢ … = 2 * (fS (∑ i ∈ s, y i • ((g i).sl (h i) (c i) x).v)) (∑ k, (e k) x • w k)
  · bil; simp only [mul_sum]; /-> ⊢ ∑ x_1, ∑ i ∈ s, 2 * (y i * ((e x_1) x * (fS ((g i).sl (h i) (c i) x).v) (w x_1))) = ∑ x_1, ∑ i ∈ s, 2 * ((e x_1) x * (y i * (fS ((g i).sl (h i) (c i) x).v) (w x_1))) -/ exact sum_congr rfl fun _ _ => sum_congr rfl fun _ _ => by ring
  --> ⊢ … + ∑ i ∈ s, ∑ j ∈ s, y i * (((g i).sl (h i) (c i) x).m * ((g j).sl (h j) (c j) x).m * gsum 3 (1 / ((g i).sl (h i) (c i) x).a + 1 / ((g j).sl (h j) (c j) x).a) (dd (((g i).sl (h i) (c i) x).x - ((g j).sl (h j) (c j) x).x) (((g i).sl (h i) (c i) x).y - ((g j).sl (h j) (c j) x).y) (((g i).sl (h i) (c i) x).z - ((g j).sl (h j) (c j) x).z))) * y j = ((fB (cc 3)) (∑ k, (e k) x • w k)) (∑ k, (e k) x • w k) + …
  · refine congrArg _ (sum_congr rfl fun _ _ => sum_congr rfl fun _ _ => ?_); unfold Gs.G; /-> x✝³ : ι;  x✝² : x✝³ ∈ s;  x✝¹ : ι;  x✝ : x✝¹ ∈ s  ⊢ (long) -/ ring
end Numerics
end

noncomputable section
namespace Numerics
open MeasureTheory Finset Real
section
variable (F : Facts) {z c d t u i : ℕ}
def cr (c : ℕ) : V := lc nc (fun p => ph 0 (c*nc+p)) (co c)
def qq : V →ₗ[ℝ] V := LinearMap.id - (fS (cr 0)).smulRight (cr 0) - (fS (cr 1)).smulRight (cr 1)
theorem qq_eq (f) : qq f = f - fS (cr 0) f • cr 0 - fS (cr 1) f • cr 1 := rfl
def gE (t p s : ℕ) : Gs := .of (Ed t p s)
def it (t : ℕ) : X2 := ∑ p ∈ range (ln t), ecg (gE t p 0) (gE t p 1) (Eg t p)
def yy (t : ℕ) : BF V := yf (it t)
def ctr (c t : ℕ) : V := ∑ p ∈ range (ln t), ∑ q ∈ range nc, (Gs.of (ct c t p q)).v
def ell (k c s : ℕ) : V := lc nd (ph 0) (Ld k c s)
def Y2 (u : ℕ) : X2 := it u - ∑ c ∈ range 2, (tp (cr c) (ell (u/2) c (u%2)) + tp (ell (u/2) c ((1+u)%2)) (cr c))
def YY (u : ℕ) : BF V := yf (Y2 u)
def rk (f g : V) : BF V := (fS f).smulRight (fS g)
theorem rk_eq (f g u v) : rk f g u v = fS f u * fS g v := rfl
def fJ (c : ℕ) : BF V := ∑ i ∈ range nd, ∑ j ∈ range nd, Js c i j • rk (ph 0 i) (ph 0 j)
theorem sum2 {M} [AddCommMonoid M] (f : ℕ → M) : ∑ i ∈ range 2, f i = f 0 + f 1 := by simp [sum_range_succ]
lemma gb0 (h : i < nd) : gb z i = .of (B0 i) := by simp only [gb, Gs.of, bas, if_pos h]
lemma ph0 (z) (h : i < nd) : ph z i = ph 0 i := by simp only [ph, gb0 h]
lemma lc_cut {n m} (h : n ≤ m) (φ : ℕ → V) {x y : ℕ → ℝ} (a : ∀ i < n, x i = y i) (b : ∀ i, n ≤ i → x i = 0) : lc m φ x = lc n φ y := by
  unfold lc; rw [← sum_subset (range_mono h) fun i _ k => by rw [b i (by simpa using k), zero_smul]]; /-> ⊢ ∑ x_1 ∈ range n, x x_1 • φ x_1 = ∑ i ∈ range n, y i • φ i -/ exact sumc fun i k => by rw [a i k]
lemma ct_eq (c t p q) : Gs.of (ct c t p q) = ((gE t p 0).mul (.of (cp c q))).bl (gE t p 1) (Eg t p) := rfl
lemma ltI (h : t < 22) : t < nI := by unfold nI; /-> ⊢ t < 22 + 4 * nd -/ omega
include F
theorem dimF : 2*nc ≤ nd ∧ nd ≤ n2 ∧ n2 ≤ nb ∧ 0 < nc ∧ 4 ≤ nK ∧ nK ≤ nL ∧ 0 < lam ∧ 0 < g11 := by have := F.2.1; /-> this : 2 * nc ≤ nd ∧ nd ≤ n2 ∧ n2 ≤ nb ∧ 0 < nc ∧ 4 ≤ nK ∧ nK ≤ nL ∧ 0 < lam ∧ 0 < g11 -/ tauto
lemma cidx (hc : c < 2) {p} (hp : p < nc) : c*nc+p < nd := by have := (dimF F).1; /-> this : 2 * nc ≤ nd -/ interval_cases c <;> omega
lemma ndb : nd ≤ nb := (dimF F).2.1.trans (dimF F).2.2.1
lemma B0_pos (h : i < nd) : 0 < (Gs.of (B0 i)).a := gb0 (z := 0) h ▸ gb_pos F (by omega) (h.trans_le (ndb F))
lemma S0_eq {j} (h : i < nd) (k : j < nd) : S0 i j = fS (ph 0 i) (ph 0 j) := by
  rw [ph, ph, gb0 h, gb0 k]; /-> ⊢ S0 i j = (fS (Gs.of (B0 i)).v) (Gs.of (B0 j)).v -/ exact (Gs.S (B0_pos F h) (B0_pos F k)).symm
theorem cr_on (hc : c < 2) (hd : d < 2) : fS (cr c) (cr d) = if c = d then 1 else 0 := by
  have A {c d} (hc : c < 2) (hd : d < 2) : fS (cr c) (cr d) = (∑ p ∈ range nc, ∑ q ∈ range nc, c1 c p * S0 (c*nc+p) (d*nc+q) * c1 d q)/(√(cn c)*√(cn d)) := by
    rw [cr, cr, ← gram (n := nc) (m := nc) (A := fun p q => S0 (c*nc+p) (d*nc+q)) (φ := fun p => ph 0 (c*nc+p)) (ψ := fun p => ph 0 (d*nc+p)) fS fun p hp q hq => S0_eq F (cidx F hc hp) (cidx F hd hq)]
    --> ⊢ qf nc nc (fun p q => S0 (c * nc + p) (d * nc + q)) (co c) (co d) = …
    simp only [sum_div]; /-> ⊢ … = ∑ x ∈ range nc, ∑ i ∈ range nc, c1 c x * S0 (c * nc + x) (d * nc + i) * c1 d i / (√(cn c) * √(cn d)) -/ exact sumc fun p _ => sumc fun q _ => by unfold co; /-> p : ℕ;  x✝¹ : p < nc;  q : ℕ;  x✝ : q < nc  ⊢ c1 c p / √(cn c) * … p q * (c1 d q / √(cn d)) = c1 c p * S0 (c * nc + p) (d * nc + q) * c1 d q / (√(cn c) * √(cn d)) -/ ring
  have B : fS (cr 0) (cr 1) = 0 := by
    rw [A (by omega) (by omega)]; refine div_eq_zero_iff.2 (.inl ?_)
    --> ⊢ ∑ p ∈ range nc, ∑ q ∈ range nc, c1 0 p * S0 (0 * nc + p) (1 * nc + q) * c1 1 q = 0
    have := abs_pos.1 F.2.2.2.2.2.1
    --> this : ∑ p ∈ range nc, cd 0 p * S0 p nc ≠ 0
    simp [c1, mul_sub, (dimF F).2.2.2.1]
    --> ⊢ ∑ x ∈ range nc, ∑ x_1 ∈ range nc, cd 0 x * S0 x (nc + x_1) * cd 1 x_1 - ∑ x ∈ range nc, cd 0 x * S0 x nc * tfix = 0
    rw [← sum_mul, tfix, mul_div_cancel₀ _ this, sub_self]
  split_ifs with e
  --> e : c = d  ⊢ (fS (cr c)) (cr d) = 1
  · subst e; have := F.2.2.2.2.2.2.1 c hc; rw [A hc hc, mul_self_sqrt this.le]; /-> hd : c < 2;  this : 0 < cn c  ⊢ (∑ p ∈ range nc, ∑ q ∈ range nc, c1 c p * S0 (c * nc + p) (c * nc + q) * c1 c q) / cn c = 1 -/ exact div_self this.ne'
  --> e : ¬c = d  ⊢ (fS (cr c)) (cr d) = 0
  · obtain ⟨rfl, rfl⟩ | ⟨rfl, rfl⟩ : c = 0 ∧ d = 1 ∨ c = 1 ∧ d = 0 := by omega
    --> ⊢ (fS (cr 0)) (cr 1) = 0
    · exact B
    --> ⊢ (fS (cr 1)) (cr 0) = 0
    · rw [fS_symm, B]
theorem cr4 : fS (cr 0) (cr 0) = 1 ∧ fS (cr 0) (cr 1) = 0 ∧ fS (cr 1) (cr 0) = 0 ∧ fS (cr 1) (cr 1) = 1 := by simp [cr_on F]
theorem cr_qq (hc : c < 2) (f) : fS (cr c) (qq f) = 0 := by rw [qq_eq]; bil; /-> ⊢ (fS (cr c)) f - (fS (cr 0)) f * (fS (cr c)) (cr 0) - (fS (cr 1)) f * (fS (cr c)) (cr 1) = 0 -/ interval_cases c <;> simp only [cr4 F] <;> ring
omit F in
theorem qq_adj (f g) : fS (qq f) g = fS f (qq g) := by simp only [qq_eq]; bil; simp only [fS_symm f (cr _)]; /-> ⊢ (fS f) g - (fS (cr 0)) f * (fS (cr 0)) g - (fS (cr 1)) f * (fS (cr 1)) g = (fS f) g - (fS (cr 0)) g * (fS (cr 0)) f - (fS (cr 1)) g * (fS (cr 1)) f -/ ring
theorem qq_S (f g) : fS (qq f) (qq g) = fS f g - fS (cr 0) f * fS (cr 0) g - fS (cr 1) f * fS (cr 1) g := by
  simp only [qq_eq]; bil; simp only [cr4 F, fS_symm f (cr _)]; /-> ⊢ … - (fS (cr 0)) g * ((fS (cr 0)) f - (fS (cr 0)) f * 1 - (fS (cr 1)) f * 0) - (fS (cr 1)) g * ((fS (cr 1)) f - (fS (cr 0)) f * 0 - (fS (cr 1)) f * 1) = (fS f) g - (fS (cr 0)) f * (fS (cr 0)) g - (fS (cr 1)) f * (fS (cr 1)) g -/ ring
lemma cr_lc (z) (hc : c < 2) {n} (h : nd ≤ n) : lc n (ph z) (cv c) = cr c := by
  simp only [lc, cr, cv, sum_smul]; rw [sum_comm]; refine sumc fun p hp => ?_
  --> p : ℕ;  hp : p < nc
  --> ⊢ ∑ x ∈ range n, (if x = c * nc + p then co c p else 0) • ph z x = co c p • ph 0 (c * nc + p)
  have := cidx F hc hp
  --> this : c * nc + p < nd
  simp [this.trans_le h, ph0 z this]
lemma cp_pos (hc : c < 2) {p} (hp : p < nc) : 0 < (Gs.of (cp c p)).a := B0_pos F (cidx F hc hp)
lemma cr_cp (hc : c < 2) : cr c = ∑ p ∈ range nc, (Gs.of (cp c p)).v := sumc fun p hp => by
  --> ⊢ co c p • (fun p => ph 0 (c * nc + p)) p = (Gs.of (cp c p)).v
  have := cidx F hc hp
  --> this : c * nc + p < nd
  ext x; simp only [ph, gb0 this, SchwartzMap.smul_apply, Gs.v_eq (cp_pos F hc hp), Gs.v_eq (B0_pos F this), Gs.f_eq]; /-> x : Space  ⊢ co c p • ((Gs.of (B0 (c * nc + p))).w * rexp (-((Gs.of (B0 (c * nc + p))).a * dd (x.ofLp 0 - (Gs.of (B0 (c * nc + p))).x) (x.ofLp 1 - (Gs.of (B0 (c * nc + p))).y) (x.ofLp 2 - (Gs.of (B0 (c * nc + p))).z)))) = (Gs.of (cp c p)).w * rexp (-((Gs.of (cp c p)).a * dd (x.ofLp 0 - (Gs.of (cp c p)).x) (x.ofLp 1 - (Gs.of (cp c p)).y) (x.ofLp 2 - (Gs.of (cp c p)).z))) -/ simp [Gs.of, cp, mul_assoc]
lemma okE (ht : t < nI) {p} (hp : p < ln t) : OK (gE t p 0) (gE t p 1) (Eg t p) := F.2.2.2.2.2.2.2.1 t ht p hp
lemma ct_pos (hc : c < 2) (ht : t < 22) {p q} (hp : p < ln t) (hq : q < nc) : 0 < (Gs.of (ct c t p q)).a := by
  rw [ct_eq]; have o := okE F (ltI ht) hp; /-> o : OK (gE t p 0) (gE t p 1) (Eg t p)  ⊢ 0 < (((gE t p 0).mul (Gs.of (cp c q))).bl (gE t p 1) (Eg t p)).a -/ exact OK.blp ⟨add_pos o.1 (cp_pos F hc hq), o.2⟩
omit F in
theorem bsum {M ι κ} [AddCommGroup M] [Module ℝ M] (B : BF M) (s : Finset ι) (t : Finset κ) (f : ι → M) (g : κ → M) : B (∑ i ∈ s, f i) (∑ j ∈ t, g j) = ∑ i ∈ s, ∑ j ∈ t, B (f i) (g j) := by bil; /-> ⊢ ∑ x ∈ t, ∑ d ∈ s, (B (f d)) (g x) = ∑ i ∈ s, ∑ j ∈ t, (B (f i)) (g j) -/ exact sum_comm
lemma ctr_eq (hc : c < 2) (ht : t < 22) (f) : fS (ctr c t) f = yy t (cr c) f := by
  rw [yy, yf_eq, cr_cp F hc, it, ctr]; bil; rw [sum_comm]
  --> ⊢ ∑ y ∈ range nc, ∑ x ∈ range (ln t), (fS (Gs.of (ct c t x y)).v) f = ∑ x ∈ range nc, ∑ d ∈ range (ln t), (gS (ecg (gE t d 0) (gE t d 1) (Eg t d))) ((tp (Gs.of (cp c x)).v) f)
  exact sumc fun q hq => sumc fun p hp => by rw [ct_eq, (okE F (ltI ht) hp).ct (cp_pos F hc hq)]
lemma cg_eq (hc : c < 2) (ht : t < 22) (hd : d < 2) (hu : u < 22) : cg c t d u = fS (ctr c t) (ctr d u) := by
  rw [ctr]; bil; simp only [ctr, map_sum]
  --> ⊢ cg c t d u = ∑ x ∈ range (ln t), ∑ d_1 ∈ range nc, ∑ x_1 ∈ range (ln u), ∑ x_2 ∈ range nc, (fS (Gs.of (ct c t x d_1)).v) (Gs.of (ct d u x_1 x_2)).v
  exact sumc fun p hp => sumc fun q hq => sumc fun r hr => sumc fun s hs => (Gs.S (ct_pos F hc ht hp hq) (ct_pos F hd hu hr hs)).symm
lemma cb_eq (hz : z < 3) (hc : c < 2) (ht : t < 22) (hi : i < nb) : cb z c t i = fS (ctr c t) (ph z i) := by
  rw [ctr]; bil; /-> ⊢ cb z c t i = ∑ x ∈ range (ln t), ∑ d ∈ range nc, (fS (Gs.of (ct c t x d)).v) (ph z i) -/ exact sumc fun p hp => sumc fun q hq => (Gs.S (ct_pos F hc ht hp hq) (gb_pos F hz hi)).symm
lemma RI_eq (t) (ht : t < nI) (u) (hu : u < nI) : RI t u = gR (it t) (it u) := by
  refine symt ?_ ?_
  · rw [it, it, bsum]; exact sumc fun p hp => sumc fun q hq => ((okE F ht hp).R (okE F hu hq)).symm
  · rw [gR_symm, it, it, bsum]; exact sumc fun p hp => sumc fun q hq => ((okE F hu hp).R (okE F ht hq)).symm
theorem yy_flip {k} (h : k < 11) (f g) : yy (2*k+1) f g = yy (2*k) g f := by
  have a : 2*k+1 < 22 := by omega
  have b : 2*k < 22 := by omega
  have e : (2*k+1)/2 = 2*k/2 := by omega
  have l : ln (2*k+1) = ln (2*k) := by simp only [ln, a, b, e]
  simp only [yy, yf_eq, it, l]; bil; refine sumc fun p hp => ?_
  --> p : ℕ;  hp : p < ln (2 * k)
  --> ⊢ (gS (ecg (gE (2 * k + 1) p 0) (gE (2 * k + 1) p 1) (Eg (2 * k + 1) p))) ((tp f) g) = (gS (ecg (gE (2 * k) p 0) (gE (2 * k) p 1) (Eg (2 * k) p))) ((tp g) f)
  rw [gS_eq, gS_eq]; refine (integral_prod_swap _).symm.trans (integral_congr_ae (.of_forall fun x => ?_))
  --> x : Space × Space
  --> ⊢ (fun z => ev2 … z.swap * ev2 ((tp f) g) z.swap) x = (fun p_1 => ev2 … p_1 * ev2 ((tp g) f) p_1) x
  simp only [(okE F (ltI b) hp).ev, (okE F (ltI a) (l ▸ hp)).ev, tp_ev, ecf, Gs.o_f, Prod.swap, norm_sub_rev x.2]
  --> ⊢ rexp (-(Eg (2 * k + 1) p * ‖x.1 - x.2‖ ^ 2)) * ((gE (2 * k + 1) p 0).f x.2 * (gE (2 * k + 1) p 1).f x.1) * (f x.2 * g x.1) = rexp (-(Eg (2 * k) p * ‖x.1 - x.2‖ ^ 2)) * ((gE (2 * k) p 0).f x.1 * (gE (2 * k) p 1).f x.2) * (g x.1 * f x.2)
  simp only [gE, Gs.of, Ed, Eg, a, b, e, if_true, show (2*k+1+0)%2 = (2*k+1)%2 by omega, show (2*k+1+1)%2 = (2*k+0)%2 by omega]; ring
omit F in
lemma YY_eq (f g) : YY u f g = yy u f g - ∑ c ∈ range 2, (fS (cr c) f * fS (ell (u/2) c (u%2)) g + fS (ell (u/2) c ((1+u)%2)) f * fS (cr c) g) := by
  simp only [YY, yy, yf_eq, Y2]; bil; /-> ⊢ (gS (it u)) ((tp f) g) - ∑ x ∈ range 2, ((gS ((tp (cr x)) (ell (u / 2) x (u % 2)))) ((tp f) g) + (gS ((tp (ell (u / 2) x ((1 + u) % 2))) (cr x))) ((tp f) g)) = (gS (it u)) ((tp f) g) - … -/ simp only [gS_tp]
theorem YY_flip {k} (h : k < 11) (f g) : YY (2*k+1) f g = YY (2*k) g f := by
  simp only [YY_eq, yy_flip F h, sum2, show (2*k+1)/2 = 2*k/2 by omega, show (1+(2*k+1))%2 = 2*k%2 by omega, add_comm 1 (2*k)]; ring
theorem YY_qq (f g) : YY u (qq f) (qq g) = yy u (qq f) (qq g) := by simp [YY_eq, sum2, cr_qq F]
lemma YY_cq (hc : c < 2) (hu : u < 22) (f) : YY u (cr c) (qq f) = fS (ctr c u - ell (u/2) c (u%2)) (qq f) := by
  bil; rw [YY_eq, ctr_eq F hc hu]; /-> ⊢ ((yy u) (cr c)) (qq f) - ∑ c_1 ∈ range 2, ((fS (cr c_1)) (cr c) * (fS (ell (u / 2) c_1 (u % 2))) (qq f) + (fS (ell (u / 2) c_1 ((1 + u) % 2))) (cr c) * (fS (cr c_1)) (qq f)) = ((yy u) (cr c)) (qq f) - (fS (ell (u / 2) c (u % 2))) (qq f) -/ interval_cases c <;> simp [sum2, cr_qq F, cr4 F]
lemma sc_eq (hz : z < 3) (hc : c < 2) (hi : i < nb) : sc z c i = fS (cr c) (ph z i) := by
  rw [← cr_lc F z hc (ndb F), lc_l]; /-> ⊢ sc z c i = ∑ i_1 ∈ range nb, cv c i_1 * (fS (ph z i_1)) (ph z i) -/ exact sumc fun k hk => by rw [Sm_eq F hz k hk i hi]
lemma sc_sum (hz : z < 3) (hc : c < 2) {n} (h : n ≤ nb) (x : ℕ → ℝ) : ∑ i ∈ range n, x i * sc z c i = fS (cr c) (lc n (ph z) x) := by
  rw [lc_r]; /-> ⊢ ∑ i ∈ range n, x i * sc z c i = ∑ i ∈ range n, x i * (fS (cr c)) (ph z i) -/ exact sumc fun i hi => by rw [sc_eq F hz hc (by omega)]
lemma ycc_eq (ht : t < 22) (hc : c < 2) (hd : d < 2) : ycc t c d = yy t (cr c) (cr d) := by
  rw [← ctr_eq F hc ht, ← cr_lc F 0 hd (ndb F), lc_r]; /-> ⊢ ycc t c d = ∑ i ∈ range nb, cv d i * (fS (ctr c t)) (ph 0 i) -/ exact sumc fun i hi => by rw [cb_eq F (by omega) hc ht hi]
theorem Ycc_eq {k} (h : k < 11) (hc : c < 2) (hd : d < 2) : Ycc k c d = YY (2*k) (cr c) (cr d) := by
  rw [Ycc, ycc_eq F (by omega) hc hd, sc_sum F (by omega) hd (ndb F), sc_sum F (by omega) hc (ndb F), YY_eq]
  --> ⊢ ((yy (2 * k)) (cr c)) (cr d) - (fS (cr d)) (lc nd (ph 0) (Ld k c 0)) - (fS (cr c)) (lc nd (ph 0) (Ld k d 1)) = ((yy (2 * k)) (cr c)) (cr d) - ∑ c_1 ∈ range 2, ((fS (cr c_1)) (cr c) * (fS (ell (2 * k / 2) c_1 (2 * k % 2))) (cr d) + (fS (ell (2 * k / 2) c_1 ((1 + 2 * k) % 2))) (cr c) * (fS (cr c_1)) (cr d))
  simp only [fS_symm (ell ..) (cr _)]
  --> ⊢ … = ((yy (2 * k)) (cr c)) (cr d) - ∑ x ∈ range 2, ((fS (cr x)) (cr c) * (fS (cr d)) (ell (2 * k / 2) x (2 * k % 2)) + (fS (cr c)) (ell (2 * k / 2) x ((1 + 2 * k) % 2)) * (fS (cr x)) (cr d))
  interval_cases c <;> interval_cases d <;> simp [sum2, cr4 F, ell] <;> ring
lemma yqq_ex : ∃ y : X2, gS y y = yqq ∧ ∀ f g, gS y (tp (qq f) (qq g)) = yy 4 (qq f) (qq g) := by
  refine ⟨it 4 - tp (cr 0) (ctr 0 4) - tp (ctr 1 5) (cr 1) + yy 4 (cr 0) (cr 1) • tp (cr 0) (cr 1), ?_, fun f g => by bil; /-> f g : V  ⊢ (gS (it 4)) ((tp (qq f)) (qq g)) - (gS ((tp (cr 0)) (ctr 0 4))) ((tp (qq f)) (qq g)) - (gS ((tp (ctr 1 5)) (cr 1))) ((tp (qq f)) (qq g)) + ((yy 4) (cr 0)) (cr 1) * (gS ((tp (cr 0)) (cr 1))) ((tp (qq f)) (qq g)) = ((yy 4) (qq f)) (qq g) -/ simp [gS_tp, cr_qq F, yy, yf_eq]⟩
  --> ⊢ (gS (it 4 - (tp (cr 0)) (ctr 0 4) - (tp (ctr 1 5)) (cr 1) + ((yy 4) (cr 0)) (cr 1) • (tp (cr 0)) (cr 1))) (it 4 - (tp (cr 0)) (ctr 0 4) - (tp (ctr 1 5)) (cr 1) + ((yy 4) (cr 0)) (cr 1) • (tp (cr 0)) (cr 1)) = yqq
  have a := ctr_eq F (c := 0) (t := 4) (by omega) (by omega)
  --> a : ∀ (f : V), (fS (ctr 0 4)) f = ((yy 4) (cr 0)) f
  have b (f) := (ctr_eq F (c := 1) (t := 5) (by omega) (by omega) f).trans (yy_flip F (k := 2) (by omega) _ _)
  --> b : ∀ (f : V), (fS (ctr 1 5)) f = ((yy (2 * 2)) f) (cr 1)
  have e : yqq = gS (it 4) (it 4) - cg 0 4 0 4 - cg 1 5 1 5 + ycc 4 0 1^2 := by
    rw [yqq, it, bsum]; refine congrArg (fun x : ℝ => x - cg 0 4 0 4 - cg 1 5 1 5 + ycc 4 0 1^2) ?_
    exact sumc fun p hp => sumc fun q hq => ((okE F (ltI (by omega)) hp).S (okE F (ltI (by omega)) hq)).symm
  rw [e, cg_eq F, cg_eq F, ycc_eq F] <;> try omega
  --> ⊢ … = (gS (it 4)) (it 4) - (fS (ctr 0 4)) (ctr 0 4) - (fS (ctr 1 5)) (ctr 1 5) + ((yy 4) (cr 0)) (cr 1) ^ 2
  have y (f g) : gS (it 4) (tp f g) = yy 4 f g := rfl
  bil; simp only [gS_symm (tp _ _) (it 4), gS_tp, y, cr4 F, fS_symm (cr _) (ctr _ _), a, b, show 2*2 = 4 from rfl]; ring
lemma it_hi {b} (hb : b < 4) (hi : i < nd) : it (22+(b*nd+i)) = if b%2 = 0 then tp (cr (b/2)) (ph 0 i) else tp (ph 0 i) (cr (b/2)) := by
  have a : ¬ 22+(b*nd+i) < 22 := by omega
  have e : (b*nd+i)/nd = b := by rw [add_comm, Nat.add_mul_div_right _ _ (by omega), Nat.div_eq_of_lt hi, zero_add]
  have m : (b*nd+i)%nd = i := by rw [Nat.mul_add_mod', Nat.mod_eq_of_lt hi]
  have c : b/2 < 2 := by omega
  have g (p s) : gE (22+(b*nd+i)) p s = if (b+s)%2 = 0 then .of (cp (b/2) p) else .of (B0 i) := by
    simp only [gE, Gs.of, Ed, a, if_false, Nat.add_sub_cancel_left, e, m]; split_ifs <;> rfl
  simp only [it, ln, Eg, a, if_false, g, cr_cp F c, ph, gb0 hi]; bil
  --> ⊢ ∑ x ∈ range nc, ecg (if (b + 0) % 2 = 0 then Gs.of (cp (b / 2) x) else Gs.of (B0 i)) (if (b + 1) % 2 = 0 then Gs.of (cp (b / 2) x) else Gs.of (B0 i)) 0 = if b % 2 = 0 then ∑ d ∈ range nc, (tp (Gs.of (cp (b / 2) d)).v) (Gs.of (B0 i)).v else ∑ x ∈ range nc, (tp (Gs.of (B0 i)).v) (Gs.of (cp (b / 2) x)).v
  split_ifs <;> try omega
  --> h✝² : (b + 0) % 2 = 0;  h✝¹ : ¬(b + 1) % 2 = 0;  h✝ : b % 2 = 0
  --> ⊢ ∑ x ∈ range nc, ecg (Gs.of (cp (b / 2) x)) (Gs.of (B0 i)) 0 = …
  · exact sumc fun p hp => ecg0 (cp_pos F c hp) (B0_pos F hi)
  --> h✝² : ¬(b + 0) % 2 = 0;  h✝¹ : (b + 1) % 2 = 0;  h✝ : ¬b % 2 = 0
  --> ⊢ ∑ x ∈ range nc, ecg (Gs.of (B0 i)) (Gs.of (cp (b / 2) x)) 0 = …
  · exact sumc fun p hp => ecg0 (B0_pos F hi) (cp_pos F c hp)
theorem pairI (ξ : X2) (A B : ℕ → V) (hA : ∀ c < 2, ∀ f, gS (tp (cr c) f) ξ = fS f (A c)) (hB : ∀ c < 2, ∀ f, gS (tp f (cr c)) ξ = fS f (B c)) (β : ℕ → ℝ) : 2 * ∑ u ∈ range 22, β u * gS (Y2 u) ξ - qf 22 22 kp β β + ∑ c ∈ range 2, (fJ c (A c) (A c) + fJ c (B c) (B c)) ≤ gW ξ ξ := by
  obtain ⟨x, x1, x2⟩ : ∃ x : ℕ → ℝ, (∀ u < 22, x u = β u) ∧ ∀ u, x (22+u) = gS (it (22+u)) ξ := ⟨fun u => if u < 22 then β u else gS (it u) ξ, fun u h => if_pos h, fun u => if_neg (by omega)⟩
  have P := psd.qf F.2.2.2.2.2.2.2.2.1 x
  --> P : 0 ≤ qf nI nI (fun u t => (2 * if t < 22 then 0 else Zf u t) - ZRZ u t + if u < 22 then if t < 22 then kp u t else 2 * Ld (u / 2) ((t - 22) / nd / 2) (((t - 22) / nd + u) % 2) ((t - 22) % nd) else if t < 22 then 0 else -if (u - 22) / nd = (t - 22) / nd then Js ((u - 22) / nd / 2) ((u - 22) % nd) ((t - 22) % nd) else 0) x x
  have W := gW_low (lc nI it (vm nI x Zf)) ξ
  --> W : 2 * (gS (lc nI it (vm nI x Zf))) ξ ≤ (gW ξ) ξ + (gR (lc nI it (vm nI x Zf))) (lc nI it (vm nI x Zf))
  have R : qf nI nI ZRZ x x = gR (lc nI it (vm nI x Zf)) (lc nI it (vm nI x Zf)) := by
    rw [← lc_lc]; refine gram _ fun u _ t _ => ?_
    --> u : ℕ;  x✝¹ : u < nI;  t : ℕ;  x✝ : t < nI  ⊢ ZRZ u t = (gR (lc nI it (Zf u))) (lc nI it (Zf t))
    rw [lc_r]; refine sumc fun k hk => ?_
    --> k : ℕ;  hk : k < nI  ⊢ ZR u k * Zf t k = Zf t k * (gR (lc nI it (Zf u))) (it k)
    rw [mul_comm, gR_symm, lc_r]; /-> ⊢ Zf t k * ZR u k = Zf t k * ∑ i ∈ range nI, Zf u i * (gR (it k)) (it i) -/ exact congrArg _ (sumc fun l hl => by rw [RI_eq F k hk l hl])
  rw [qf_add, qf_sub, qf_mul] at P
  --> P : 0 ≤ 2 * qf nI nI (fun u t => if t < 22 then 0 else Zf u t) x x - qf nI nI ZRZ x x + qf nI nI (fun u t => …) x x
  have n (j : ℕ) : ¬ 22+j < 22 := by omega
  have S : gS (lc nI it (vm nI x Zf)) ξ = ∑ u ∈ range 22, β u * gS (it u) ξ + qf nI nI (fun u t => if t < 22 then 0 else Zf u t) x x := by
    have s (f : ℕ → ℝ) : ∑ i ∈ range nI, f i = _ := sum_range_add f 22 (4*nd)
    --> s : ∀ (f : ℕ → ℝ), ∑ i ∈ range nI, f i = ∑ x ∈ range 22, f x + ∑ x ∈ range (4 * nd), f (22 + x)
    rw [lc_l, qf_vm, s, s, ← add_assoc, ← sum_add_distrib]; refine congrArg₂ _ (sumc fun t ht => ?_) (sumc fun t ht => ?_)
    --> t : ℕ;  ht : t < 22
    --> ⊢ vm nI x Zf t * (gS (it t)) ξ = β t * (gS (it t)) ξ + vm nI x (fun u t => if t < 22 then 0 else Zf u t) t * x t
    · simp [vm, Zf, ht, ltI ht, x1]
    --> t : ℕ;  ht : t < 4 * nd
    --> ⊢ vm nI x Zf (22 + t) * (gS (it (22 + t))) ξ = vm nI x … (22 + t) * x (22 + t)
    · simp only [vm, n, if_false, x2]
  have sp (f : ℕ → ℝ) (k : ℕ) : ∑ t ∈ range (k*nd), f t = ∑ b ∈ range k, ∑ i ∈ range nd, f (b*nd+i) := by
    induction k with
    --> ⊢ ∑ t ∈ range (0 * nd), f t = ∑ b ∈ range 0, ∑ i ∈ range nd, f (b * nd + i)
    | zero => simp
    --> ih : ∑ t ∈ range (k * nd), f t = ∑ b ∈ range k, ∑ i ∈ range nd, f (b * nd + i)
    --> ⊢ ∑ t ∈ range ((k + 1) * nd), f t = ∑ b ∈ range (k + 1), ∑ i ∈ range nd, f (b * nd + i)
    | succ k ih => rw [add_mul, one_mul, sum_range_add, ih, sum_range_succ]
  have e {b i} (hi : i < nd) : (b*nd+i)/nd = b ∧ (b*nd+i)%nd = i := ⟨by rw [add_comm, Nat.add_mul_div_right _ _ (by omega), Nat.div_eq_of_lt hi, zero_add], by rw [Nat.mul_add_mod', Nat.mod_eq_of_lt hi]⟩
  let C (b : ℕ) := if b%2 = 0 then A (b/2) else B (b/2)
  have x3 {b i} (hb : b < 4) (hi : i < nd) : x (22+(b*nd+i)) = fS (ph 0 i) (C b) := by
    rw [x2, it_hi F hb hi]; simp only [C]; split_ifs
    --> h✝ : b % 2 = 0  ⊢ (gS ((tp (cr (b / 2))) (ph 0 i))) ξ = (fS (ph 0 i)) (A (b / 2))
    exacts [hA _ (by omega) _, hB _ (by omega) _]
  rw [← R, S] at W
  --> W : 2 * (∑ u ∈ range 22, β u * (gS (it u)) ξ + qf nI nI (fun u t => if t < 22 then 0 else Zf u t) x x) ≤ (gW ξ) ξ + qf nI nI ZRZ x x
  refine le_trans (le_of_eq ?_) (show 2 * ∑ u ∈ range 22, β u * gS (it u) ξ - qf nI nI (fun u t => if u < 22 then (if t < 22 then kp u t else 2*Ld (u/2) ((t-22)/nd/2) (((t-22)/nd+u)%2) ((t-22)%nd)) else if t < 22 then 0 else -(if (u-22)/nd = (t-22)/nd then Js ((u-22)/nd/2) ((u-22)%nd) ((t-22)%nd) else 0)) x x ≤ _ by linarith)
  --> ⊢ … = 2 * ∑ u ∈ range 22, β u * (gS (it u)) ξ - qf nI nI (fun u t => if u < 22 then if t < 22 then kp u t else 2 * Ld (u / 2) ((t - 22) / nd / 2) (((t - 22) / nd + u) % 2) ((t - 22) % nd) else if t < 22 then 0 else -if (u - 22) / nd = (t - 22) / nd then Js ((u - 22) / nd / 2) ((u - 22) % nd) ((t - 22) % nd) else 0) x x
  rw [nI, qf_blk]; simp only [Nat.add_sub_cancel_left]
  --> ⊢ … = … - ((qf 22 22 kp x x + qf 22 (4 * nd) (fun i j => 2 * Ld (i / 2) (j / nd / 2) ((j / nd + i) % 2) (j % nd)) x fun j => x (22 + j)) + qf (4 * nd) (4 * nd) (fun i j => -if i / nd = j / nd then Js (i / nd / 2) (i % nd) (j % nd) else 0) (fun j => x (22 + j)) fun j => x (22 + j))
  have r (a b c d b' l c' : ℝ) (h1 : b' = b) (h2 : l = 2*(d-a)) (h3 : c' = -c) : 2*a-b+c = 2*d-(b'+l+c') := by linarith
  apply r
  --> ⊢ qf 22 22 kp x x = qf 22 22 kp β β
  · exact sumc fun i hi => sumc fun j hj => by rw [x1 i hi, x1 j hj]
  --> ⊢ (qf 22 (4 * nd) … x fun j => x (22 + j)) = 2 * (∑ u ∈ range 22, β u * (gS (it u)) ξ - ∑ u ∈ range 22, β u * (gS (Y2 u)) ξ)
  · rw [qf_mul, qf_row, ← sum_sub_distrib]; refine congrArg _ (sumc fun u hu => ?_)
    --> u : ℕ;  hu : u < 22
    --> ⊢ x u * ∑ j ∈ range (4 * nd), Ld (u / 2) (j / nd / 2) ((j / nd + u) % 2) (j % nd) * x (22 + j) = β u * (gS (it u)) ξ - β u * (gS (Y2 u)) ξ
    rw [x1 u hu, ← mul_sub, sp]; refine congrArg _ ?_
    --> ⊢ ∑ b ∈ range 4, ∑ i ∈ range nd, Ld (u / 2) ((b * nd + i) / nd / 2) (((b * nd + i) / nd + u) % 2) ((b * nd + i) % nd) * x (22 + (b * nd + i)) = (gS (it u)) ξ - (gS (Y2 u)) ξ
    trans ∑ b ∈ range 4, fS (ell (u/2) (b/2) ((b+u)%2)) (C b)
    --> ⊢ … = ∑ b ∈ range 4, (fS (ell (u / 2) (b / 2) ((b + u) % 2))) (C b)
    · refine sumc fun b hb => ?_; rw [ell, lc_l]; /-> b : ℕ;  hb : b < 4  ⊢ … = ∑ i ∈ range nd, Ld (u / 2) (b / 2) ((b + u) % 2) i * (fS (ph 0 i)) (C b) -/ exact sumc fun i hi => by rw [(e hi).1, (e hi).2, x3 hb hi]
    --> ⊢ ∑ b ∈ range 4, (fS (ell (u / 2) (b / 2) ((b + u) % 2))) (C b) = (gS (it u)) ξ - (gS (Y2 u)) ξ
    · simp only [Y2, sum2]; bil; simp [sum_range_succ, C, hA, hB, show (3+u)%2 = (1+u)%2 by omega]; /-> ⊢ (fS (ell (u / 2) 0 (u % 2))) (A 0) + (fS (ell (u / 2) 0 ((1 + u) % 2))) (B 0) + (fS (ell (u / 2) 1 (u % 2))) (A 1) + (fS (ell (u / 2) 1 ((1 + u) % 2))) (B 1) = (fS (ell (u / 2) 0 (u % 2))) (A 0) + (fS (ell (u / 2) 0 ((1 + u) % 2))) (B 0) + ((fS (ell (u / 2) 1 (u % 2))) (A 1) + (fS (ell (u / 2) 1 ((1 + u) % 2))) (B 1)) -/ ring
  --> ⊢ (qf (4 * nd) (4 * nd) … (fun j => x (22 + j)) fun j => x (22 + j)) = -∑ c ∈ range 2, (((fJ c) (A c)) (A c) + ((fJ c) (B c)) (B c))
  · trans ∑ b ∈ range 4, -fJ (b/2) (C b) (C b)
    --> ⊢ … = ∑ b ∈ range 4, -((fJ (b / 2)) (C b)) (C b)
    · rw [qf, sp]; refine sumc fun b hb => ?_
      --> b : ℕ;  hb : b < 4
      --> ⊢ ∑ i ∈ range nd, ∑ j ∈ range (4 * nd), (x (22 + (b * nd + i)) * -if (b * nd + i) / nd = j / nd then Js ((b * nd + i) / nd / 2) ((b * nd + i) % nd) (j % nd) else 0) * x (22 + j) = -((fJ (b / 2)) (C b)) (C b)
      rw [fJ]; bil; simp only [← sum_neg_distrib]; refine sumc fun i hi => ?_
      --> i : ℕ;  hi : i < nd  ⊢ … = ∑ x ∈ range nd, -(Js (b / 2) i x * ((rk (ph 0 i) (ph 0 x)) (C b)) (C b))
      rw [sp, sum_eq_single_of_mem b (mem_range.2 hb)]
      --> ⊢ ∑ i_1 ∈ range nd, (x (22 + (b * nd + i)) * -if (b * nd + i) / nd = (b * nd + i_1) / nd then Js ((b * nd + i) / nd / 2) ((b * nd + i) % nd) ((b * nd + i_1) % nd) else 0) * x (22 + (b * nd + i_1)) = …
      · refine sumc fun j hj => ?_; simp only [e hi, e hj, x3 hb hi, x3 hb hj, if_true, rk_eq]; /-> j : ℕ;  hj : j < nd  ⊢ (fS (ph 0 i)) (C b) * -Js (b / 2) i j * (fS (ph 0 j)) (C b) = -(Js (b / 2) i j * ((fS (ph 0 i)) (C b) * (fS (ph 0 j)) (C b))) -/ ring
      --> ⊢ ∀ b_1 ∈ range 4, b_1 ≠ b → ∑ i_1 ∈ range nd, (x (22 + (b * nd + i)) * -if (b * nd + i) / nd = (b_1 * nd + i_1) / nd then Js ((b * nd + i) / nd / 2) ((b * nd + i) % nd) ((b_1 * nd + i_1) % nd) else 0) * x (22 + (b_1 * nd + i_1)) = 0
      · intro b' _ h; refine sum_eq_zero fun j hj => ?_; simp only [e hi, e (mem_range.1 hj), h.symm, if_false]; /-> b' : ℕ;  a✝ : b' ∈ range 4;  h : b' ≠ b;  j : ℕ;  hj : j ∈ range nd  ⊢ x (22 + (b * nd + i)) * -0 * x (22 + (b' * nd + j)) = 0 -/ ring
    --> ⊢ ∑ b ∈ range 4, -((fJ (b / 2)) (C b)) (C b) = -∑ c ∈ range 2, (((fJ c) (A c)) (A c) + ((fJ c) (B c)) (B c))
    · simp [sum_range_succ, C]; /-> ⊢ -((fJ 1) (B 1)) (B 1) + (-((fJ 1) (A 1)) (A 1) + (-((fJ 0) (B 0)) (B 0) + -((fJ 0) (A 0)) (A 0))) = -((fJ 1) (B 1)) (B 1) + -((fJ 1) (A 1)) (A 1) + (-((fJ 0) (B 0)) (B 0) + -((fJ 0) (A 0)) (A 0)) -/ ring
end
end Numerics
end

noncomputable section
namespace Numerics
open MeasureTheory Finset Real
section
variable (F : Facts) {z f g r l i : ℕ}
def rho (f : ℕ) : V := ∑ c ∈ range 2, ∑ s ∈ range 2, fw f c s • ctr c (2*fk f c+s)
def rsd (z f : ℕ) : V := rho f - lc nb (ph z) (rf z f)
def rhoT (f : ℕ) : V := qq (∑ c ∈ range 2, ∑ s ∈ range 2, fw f c s • (ctr c (2*fk f c+s) - ell (fk f c) c s))
def eta (r l : ℕ) : V := lc nb (ph (zs r)) (et r l)
def zeta (r l : ℕ) : V := lc nb (ph (zs r)) (ze r l)
def omg (r l : ℕ) : V := lc nb (ph (zs r)) (om r l)
def fQ : BF V := fS.compl₁₂ qq qq
theorem fQ_eq (u v) : fQ u v = fS (qq u) (qq v) := rfl
def fK (o : ℕ) : BF V := fh + ((o/3:ℕ):ℝ) • fJ 0 + ((o%3:ℕ):ℝ) • fJ 1 - en o 0 • rk (cr 0) (cr 0) - en o 1 • rk (cr 1) (cr 1) - en o 2 • fQ
def fKK (o : ℕ) : BF V := fK o + (2*fl o 0) • rk (cr 0) (rhoT 0) + (2*fl o 1) • rk (cr 1) (rhoT 1)
lemma fk_lt (hf : f < 6) {c s} (hc : c < 2) (hs : s < 2) : 2*fk f c+s < 22 := by unfold fk; /-> ⊢ (2 * if f < 2 then if c = f then c else 2 else 1 + f + 4 * c) + s < 22 -/ split_ifs <;> omega
lemma zs_lt (r) : zs r < 3 := by unfold zs; /-> ⊢ (if r < 9 then if r = 7 then 1 else if r = 0 ∨ r % 2 = 1 then 0 else 2 else if r = 9 then 0 else if r = 10 then 1 else if r < 13 then 0 else 1) < 3 -/ split_ifs <;> omega
lemma sum_cut {n m} (h : n ≤ m) (f : ℕ → ℝ) : ∑ i ∈ range m, (if i < n then f i else 0) = ∑ i ∈ range n, f i := by
  rw [← sum_filter]; congr 1; ext i; simp; omega
include F
theorem rhoT_eq (hf : f < 6) (u) : fS (rhoT f) u = ∑ c ∈ range 2, ∑ s ∈ range 2, fw f c s * YY (2*fk f c+s) (cr c) (qq u) := by
  rw [rhoT, qq_adj]; bil; refine sumc fun c hc => sumc fun s hs => ?_
  --> c : ℕ;  hc : c < 2;  s : ℕ;  hs : s < 2
  --> ⊢ fw f c s * ((fS (ctr c (2 * fk f c + s))) (qq u) - (fS (ell (fk f c) c s)) (qq u)) = …
  rw [YY_cq F hc (fk_lt hf hc hs), show (2*fk f c+s)/2 = fk f c by omega, show (2*fk f c+s)%2 = s by omega]; /-> ⊢ … = fw f c s * (fS (ctr c (2 * fk f c + s) - ell (fk f c) c s)) (qq u) -/ bil
lemma rb_eq (hz : z < 3) (hf : f < 6) (hi : i < nb) : rb z f i = fS (rho f) (ph z i) := by
  rw [rho]; bil; /-> ⊢ rb z f i = ∑ x ∈ range 2, ∑ x_1 ∈ range 2, fw f x x_1 * (fS (ctr x (2 * fk f x + x_1))) (ph z i) -/ exact sumc fun c hc => sumc fun s hs => by rw [cb_eq F hz hc (fk_lt hf hc hs) hi]
lemma rs_eq (hz : z < 3) (hf : f < 6) (hi : i < nb) : rs z f i = fS (rsd z f) (ph z i) := by
  rw [rs, rsd, rb_eq F hz hf hi]; bil; rw [lc_l]; /-> ⊢ (fS (rho f)) (ph z i) - ∑ k ∈ range nb, rf z f k * Sm z k i = (fS (rho f)) (ph z i) - ∑ i_1 ∈ range nb, rf z f i_1 * (fS (ph z i_1)) (ph z i) -/ exact congrArg _ (sumc fun k hk => by rw [Sm_eq F hz k hk i hi])
lemma rb_sum (hz : z < 3) (hf : f < 6) (x : ℕ → ℝ) : ∑ i ∈ range nb, x i * rb z f i = fS (rho f) (lc nb (ph z) x) := by
  rw [lc_r]; /-> ⊢ ∑ i ∈ range nb, x i * rb z f i = ∑ i ∈ range nb, x i * (fS (rho f)) (ph z i) -/ exact sumc fun i hi => by rw [rb_eq F hz hf hi]
lemma rr_eq (hz : z < 3) (hf : f < 6) (hg : g < 6) : rr z f g = fS (rsd z f) (rsd z g) := by
  have a {f g} (hf : f < 6) (hg : g < 6) : ∑ c ∈ range 2, ∑ s ∈ range 2, ∑ d ∈ range 2, ∑ u ∈ range 2, fw f c s * fw g d u * cg c (2*fk f c+s) d (2*fk g d+u) = fS (rho f) (rho g) := by
    rw [rho]; bil; rw [rho]; bil; simp only [mul_sum]
    --> ⊢ … = ∑ x ∈ range 2, ∑ x_1 ∈ range 2, ∑ x_2 ∈ range 2, ∑ i ∈ range 2, fw f x x_1 * (fw g x_2 i * (fS (ctr x (2 * fk f x + x_1))) (ctr x_2 (2 * fk g x_2 + i)))
    exact sumc fun c hc => sumc fun s hs => sumc fun d hd => sumc fun u hu => by rw [cg_eq F hc (fk_lt hf hc hs) hd (fk_lt hg hd hu), mul_assoc]
  have b : rg f g = fS (rho f) (rho g) := symt (a hf hg) ((a hg hf).trans (fS_symm ..))
  have c : ∑ i ∈ range nb, rf z g i * rs z f i = fS (rsd z f) (lc nb (ph z) (rf z g)) := by rw [lc_r]; /-> ⊢ ∑ i ∈ range nb, rf z g i * rs z f i = ∑ i ∈ range nb, rf z g i * (fS (rsd z f)) (ph z i) -/ exact sumc fun i hi => by rw [rs_eq F hz hf hi]
  rw [rr, b, c, rb_sum F hz hg, fS_symm (rho g)]; simp only [rsd]; /-> ⊢ (fS (rho f)) (rho g) - (fS (lc nb (ph z) (rf z f))) (rho g) - (fS (rho f - lc nb (ph z) (rf z f))) (lc nb (ph z) (rf z g)) = (fS (rho f - lc nb (ph z) (rf z f))) (rho g - lc nb (ph z) (rf z g)) -/ bil
lemma rhoT_rv (hz : z < 3) (hf : f < 6) : rhoT f = rsd z f + lc nb (ph z) (rv z f) := by
  have a : rhoT f = qq (rho f - lc nb (ph z) (rl f)) := by
    rw [lc_cut (ndb F) _ (x := rl f) (fun i h => if_pos h) fun i h => if_neg (by omega), rhoT]
    --> ⊢ qq (∑ c ∈ range 2, ∑ s ∈ range 2, fw f c s • (ctr c (2 * fk f c + s) - ell (fk f c) c s)) = qq (rho f - lc nd (ph z) fun i => ∑ c ∈ range 2, ∑ s ∈ range 2, fw f c s * Ld (fk f c) c s i)
    simp only [smul_sub, sum_sub_distrib]; refine congrArg _ (congrArg _ ?_)
    --> ⊢ ∑ x ∈ range 2, ∑ x_1 ∈ range 2, fw f x x_1 • ell (fk f x) x x_1 = …
    simp only [sum2, ell, lc, smul_sum, ← sum_add_distrib]; /-> ⊢ ∑ x ∈ range nd, (fw f 0 0 • Ld (fk f 0) 0 0 x • ph 0 x + fw f 0 1 • Ld (fk f 0) 0 1 x • ph 0 x + (fw f 1 0 • Ld (fk f 1) 1 0 x • ph 0 x + fw f 1 1 • Ld (fk f 1) 1 1 x • ph 0 x)) = ∑ x ∈ range nd, (fw f 0 0 * Ld (fk f 0) 0 0 x + fw f 0 1 * Ld (fk f 0) 0 1 x + (fw f 1 0 * Ld (fk f 1) 1 0 x + fw f 1 1 * Ld (fk f 1) 1 1 x)) • ph z x -/ exact sumc fun i hi => by rw [ph0 z hi]; /-> i : ℕ;  hi : i < nd  ⊢ fw f 0 0 • Ld (fk f 0) 0 0 i • ph 0 i + fw f 0 1 • Ld (fk f 0) 0 1 i • ph 0 i + (fw f 1 0 • Ld (fk f 1) 1 0 i • ph 0 i + fw f 1 1 • Ld (fk f 1) 1 1 i • ph 0 i) = (fw f 0 0 * Ld (fk f 0) 0 0 i + fw f 0 1 * Ld (fk f 0) 0 1 i + (fw f 1 0 * Ld (fk f 1) 1 0 i + fw f 1 1 * Ld (fk f 1) 1 1 i)) • ph 0 i -/ module
  have b (c) (hc : c < 2) : fS (cr c) (rho f - lc nb (ph z) (rl f)) = rx z f c := by
    rw [rx, rb_sum F hz hf, sc_sum F hz hc le_rfl, cr_lc F z hc (ndb F), map_sub, fS_symm]
  rw [a, qq_eq, b 0 (by omega), b 1 (by omega), rsd, ← cr_lc F z (c := 0) (by omega) (ndb F), ← cr_lc F z (c := 1) (by omega) (ndb F)]
  --> ⊢ rho f - lc nb (ph z) (rl f) - rx z f 0 • lc nb (ph z) (cv 0) - rx z f 1 • lc nb (ph z) (cv 1) = rho f - lc nb (ph z) (rf z f) + lc nb (ph z) (rv z f)
  simp only [lc, rv, sum2, sub_smul, add_smul, mul_smul, sum_sub_distrib, sum_add_distrib, ← smul_sum]; /-> ⊢ rho f - ∑ i ∈ range nb, rl f i • ph z i - rx z f 0 • ∑ i ∈ range nb, cv 0 i • ph z i - rx z f 1 • ∑ i ∈ range nb, cv 1 i • ph z i = rho f - ∑ i ∈ range nb, rf z f i • ph z i + (∑ x ∈ range nb, rf z f x • ph z x - ∑ x ∈ range nb, rl f x • ph z x - (rx z f 0 • ∑ x ∈ range nb, cv 0 x • ph z x + rx z f 1 • ∑ x ∈ range nb, cv 1 x • ph z x)) -/ abel
lemma zeta_n2 : zeta r l = lc n2 (ph (zs r)) (ze r l) := by
  by_cases h : l < 2
  --> h : l < 2
  · have : ze r l = cv l := funext fun i => if_pos h
    rw [zeta, this, cr_lc F _ h (ndb F), cr_lc F _ h (dimF F).2.1]
  --> h : ¬l < 2
  · exact lc_cut (dimF F).2.2.1 _ (fun _ _ => rfl) fun i hi => by rw [ze, if_neg h, if_neg (by omega)]
lemma zB_eq (hi : i < nb) : zB r l i = fB (cc (zs r)) (zeta r l) (ph (zs r) i) := by
  rw [zeta_n2 F, fB_symm, lc_r]; /-> ⊢ zB r l i = ∑ i_1 ∈ range n2, ze r l i_1 * ((fB (cc (zs r))) (ph (zs r) i)) (ph (zs r) i_1) -/ exact sumc fun k hk => by rw [Bm_eq F (zs_lt r) i hi k (hk.trans_le (dimF F).2.2.1)]
lemma zBz_eq (l j) : zBz r l j = fB (cc (zs r)) (zeta r l) (zeta r j) := by
  rw [zeta_n2 F (l := j), lc_r]; /-> ⊢ zBz r l j = ∑ i ∈ range n2, ze r j i * ((fB (cc (zs r))) (zeta r l)) (ph (zs r) i) -/ exact sumc fun k hk => by rw [zB_eq F (hk.trans_le (dimF F).2.2.1), mul_comm]
lemma eta_cr (h : l < 2) : eta r l = cr l ∧ zeta r l = cr l := by
  have a : ze r l = cv l := funext fun i => if_pos h
  have b : et r l = cv l := funext fun i => if_pos h
  simp only [eta, zeta, a, b, cr_lc F _ h (ndb F), and_self]
set_option maxHeartbeats 400000 in lemma cert0 (hr : r < 15) (u : V) (t : ℕ → ℝ) (ht : ∀ l < nt r, t l = fS (eta r l) u) : th r * fB (cc (zs r)) (u - lc (nl r) (zeta r) t) (u - lc (nl r) (zeta r) t) ≤ fh u u + (occ r/3:ℕ) * fJ 0 u u + (occ r%3:ℕ) * fJ 1 u u + cs r * fS u u + 2 * ∑ l ∈ range (nl r), t l * ((if l < 6 then fl (occ r) l * fS (rhoT l) u else 0) + fS (omg r l) u) + qf (nl r) (nl r) (fun l k => if l < 2 then (if k < 2 then (if l = k then -en (occ r) l-cs r else 0) else 0) else if k < 2 then 0 else Cd r (l-2) (k-2)) t t := by
  have hz := zs_lt r
  --> hz : zs r < 3
  obtain ⟨v, p, hu, ho, hs, m1, m2, m3⟩ := master F hz u
  --> v : ℕ → ℝ;  p : V;  hu : u = lc nb (ph (zs r)) v + p
  --> ho : ∀ (x : ℕ → ℝ), ((fB (cc (zs r))) (lc nb (ph (zs r)) x)) p = 0
  --> hs : ∀ i < nb, vm nv v (SI (zs r)) i = (fS (ph (zs r) i)) u;  m1 : qf nv nv (SS (zs r)) v v ≤ (fS u) u
  --> m2 : qf nv nv (BP (zs r)) v v ≤ ((fB (cc (zs r))) p) p
  --> m3 : qf nv nv (KM (zs r)) v v + (1 - mtot (zs r)) * ((fB (cc (zs r))) p) p ≤ (fh u) u + cc (zs r) * (fS u) u
  obtain ⟨a1, a2, a3, a4, P, -⟩ := F.2.2.2.2.2.2.2.2.2.1 r hr
  --> a1 : 0 ≤ th r;  a2 : 0 < e0 r;  a3 : 0 ≤ dl r;  a4 : cc (zs r) ≤ cs r
  --> P : psd (nl r + nv) fun i j => if i < nl r then if j < nl r then Mtt r i j else Mtv r i (j - nl r) else if j < nl r then 0 else Mvv r (i - nl r) (j - nl r)
  have hn : nt r ≤ nl r := by unfold nl nt; /-> ⊢ (if r = 8 then 2 + nK else 2) ≤ if r < 9 then if r = 8 then 2 + nK else 2 else 2 + nL -/ split_ifs <;> omega
  replace P : 0 ≤ qf (nl r) (nl r) (Mtt r) t t + qf (nl r) nv (Mtv r) t v + qf nv nv (Mvv r) v v := by
    refine (P.qf fun i => if i < nl r then t i else v (i-nl r)).trans (le_of_eq ?_)
    --> ⊢ (qf (nl r + nv) (nl r + nv) (fun i j => if i < nl r then if j < nl r then Mtt r i j else Mtv r i (j - nl r) else if j < nl r then 0 else Mvv r (i - nl r) (j - nl r)) (fun i => if i < nl r then t i else v (i - nl r)) fun i => if i < nl r then t i else v (i - nl r)) = …
    rw [qf_blk]; refine congrArg₂ _ (congrArg₂ _ ?_ ?_) ?_ <;> exact sumc fun i hi => sumc fun j hj => by simp [hi, hj]
  let R (l : ℕ) : V := if l < 6 then fl (occ r) l • rsd (zs r) l else 0
  have SV (x : ℕ → ℝ) : ∑ j ∈ range nv, (∑ i ∈ range nb, x i * SI (zs r) j i) * v j = fS (lc nb (ph (zs r)) x) u := by
    simp only [sum_mul]; rw [sum_comm, lc_l]; refine sumc fun i hi => ?_; rw [← hs i hi, vm, mul_sum]; /-> i : ℕ;  hi : i < nb  ⊢ ∑ x_1 ∈ range nv, x i * SI (zs r) x_1 i * v x_1 = ∑ i_1 ∈ range nv, x i * (v i_1 * SI (zs r) i_1 i) -/ exact sumc fun _ _ => by ring
  have hv : nb ≤ nv := Nat.le_add_right ..
  have J (c) : qf nv nv (JV (zs r) c) v v = fJ c u u := by
    have : JV (zs r) c = fun i j => ∑ k ∈ range nd, ∑ l ∈ range nd, Js c k l * (SI (zs r) i l * SI (zs r) j k) := by
      ext i j; simp only [JV, JS, sum_mul]; /-> i j : ℕ  ⊢ ∑ k ∈ range nd, ∑ i_1 ∈ range nd, SI (zs r) i i_1 * Js c k i_1 * SI (zs r) j k = … -/ exact sumc fun _ _ => sumc fun _ _ => by ring
    rw [this, fJ, qf_sum]; bil; refine sumc fun k hk => ?_; rw [qf_sum]; refine sumc fun l hl => ?_
    --> k : ℕ;  hk : k < nd;  l : ℕ;  hl : l < nd
    --> ⊢ qf nv nv (fun i j => Js c k l * (SI (zs r) i l * SI (zs r) j k)) v v = Js c k l * ((rk (ph 0 k) (ph 0 l)) u) u
    rw [qf_mul, qf_one, rk_eq, ← show ph (zs r) k = ph 0 k by apply ph0 <;> assumption, ← show ph (zs r) l = ph 0 l by apply ph0 <;> assumption, ← hs k (hk.trans_le (ndb F)), ← hs l (hl.trans_le (ndb F)), vm, vm]; /-> ⊢ Js c k l * ((∑ i ∈ range nv, v i * SI (zs r) i l) * ∑ j ∈ range nv, v j * SI (zs r) j k) = Js c k l * ((∑ i ∈ range nv, v i * SI (zs r) i k) * ∑ i ∈ range nv, v i * SI (zs r) i l) -/ ring
  have E : qf nv nv (fun i j => ∑ l ∈ range (nt r), eV r l i * eV r l j) v v = ∑ l ∈ range (nt r), t l * t l := by
    rw [qf_sum]; refine sumc fun l hl => ?_; rw [qf_one, ht l hl, eta, ← SV]; /-> l : ℕ;  hl : l < nt r  ⊢ (∑ i ∈ range nv, v i * eV r l i) * ∑ j ∈ range nv, v j * eV r l j = (∑ j ∈ range nv, (∑ i ∈ range nb, et r l i * SI (zs r) j i) * v j) * ∑ j ∈ range nv, (∑ i ∈ range nb, et r l i * SI (zs r) j i) * v j -/ simp only [eV, if_pos hl, mul_comm (v _)]
  have B : qf nv nv (fun i j => if i < nb then (if j < nb then Bm (zs r) i j else 0) else 0) v v = fB (cc (zs r)) (lc nb (ph (zs r)) v) (lc nb (ph (zs r)) v) := by
    rw [← gram _ (Bm_eq F hz)]; /-> ⊢ qf nv nv (fun i j => if i < nb then if j < nb then Bm (zs r) i j else 0 else 0) v v = qf nb nb (Bm (zs r)) v v -/ simp only [qf, mul_ite, ite_mul, mul_zero, zero_mul, sum_ite_irrel, sum_const_zero, sum_cut hv]
  have T1 : qf (nl r) (nl r) (fun l k => if l = k then (if l < nt r then pen else 0) else 0) t t = pen * ∑ l ∈ range (nt r), t l * t l := by
    rw [qf_diag]; simp only [mul_ite, ite_mul, mul_zero, zero_mul, sum_cut hn, mul_sum]; /-> ⊢ ∑ i ∈ range (nt r), t i * pen * t i = ∑ i ∈ range (nt r), pen * (t i * t i) -/ exact sumc fun _ _ => by ring
  have T2 : qf (nl r) (nl r) (zBz r) t t = fB (cc (zs r)) (lc (nl r) (zeta r) t) (lc (nl r) (zeta r) t) := gram (n := nl r) (m := nl r) (x := t) (y := t) _ fun l _ j _ => zBz_eq F (r := r) l j
  have T3 : qf (nl r) (nl r) (fun l k => if l < 6 ∧ k < 6 then fl (occ r) l * rr (zs r) l k * fl (occ r) k else 0) t t = fS (lc (nl r) R t) (lc (nl r) R t) := gram _ fun l _ k _ => by
    --> l : ℕ;  x✝¹ : l < nl r;  k : ℕ;  x✝ : k < nl r
    --> ⊢ (if l < 6 ∧ k < 6 then fl (occ r) l * rr (zs r) l k * fl (occ r) k else 0) = (fS (R l)) (R k)
    by_cases a : l < 6 <;> by_cases b : k < 6 <;> simp only [R, a, b, and_self, and_false, false_and, if_true, if_false] <;> bil
    --> a : l < 6;  b : k < 6  ⊢ … = fl (occ r) k * (fl (occ r) l * (fS (rsd (zs r) l)) (rsd (zs r) k))
    rw [rr_eq F hz a b]; /-> ⊢ fl (occ r) l * (fS (rsd (zs r) l)) (rsd (zs r) k) * fl (occ r) k = … -/ ring
    --> a : ¬l < 6;  b : k < 6  ⊢ 0 = fl (occ r) k * 0
    all_goals ring
  have X : qf (nl r) nv (Mtv r) t v = 2 * ∑ l ∈ range (nl r), t l * ((if l < 6 then fl (occ r) l * fS (rhoT l) u else 0) + fS (omg r l) u) - 2 * fS (lc (nl r) R t) p + 2*th r * fB (cc (zs r)) (lc (nl r) (zeta r) t) (lc nb (ph (zs r)) v) - 2*pen * ∑ l ∈ range (nt r), t l * t l := by
    rw [qf_row, lc_l, lc_l, ← sum_cut hn, mul_sum, mul_sum, mul_sum, mul_sum, ← sum_sub_distrib, ← sum_add_distrib, ← sum_sub_distrib]
    --> ⊢ ∑ i ∈ range (nl r), t i * ∑ j ∈ range nv, Mtv r i j * v j = ∑ x ∈ range (nl r), (2 * (t x * ((if x < 6 then fl (occ r) x * (fS (rhoT x)) u else 0) + (fS (omg r x)) u)) - 2 * (t x * (fS (R x)) p) + 2 * th r * (t x * ((fB (cc (zs r))) (zeta r x)) (lc nb (ph (zs r)) v)) - 2 * pen * if x < nt r then t x * t x else 0)
    refine sumc fun l _ => ?_
    --> l : ℕ;  x✝ : l < nl r
    --> ⊢ t l * ∑ j ∈ range nv, Mtv r l j * v j = 2 * (t l * ((if l < 6 then fl (occ r) l * (fS (rhoT l)) u else 0) + (fS (omg r l)) u)) - 2 * (t l * (fS (R l)) p) + 2 * th r * (t l * ((fB (cc (zs r))) (zeta r l)) (lc nb (ph (zs r)) v)) - 2 * pen * if l < nt r then t l * t l else 0
    simp only [Mtv, add_mul, sum_add_distrib, SV, ite_mul, zero_mul, sum_cut hv]
    --> ⊢ t l * (∑ i ∈ range nb, Mtx r l i * v i + (fS (lc nb (ph (zs r)) (Mts r l))) u) = …
    have a : ∑ j ∈ range nb, Mtx r l j * v j = 2 * fS (R l) (lc nb (ph (zs r)) v) + 2*th r * fB (cc (zs r)) (zeta r l) (lc nb (ph (zs r)) v) := by
      simp only [lc_r, mul_sum, ← sum_add_distrib]; refine sumc fun j hj => ?_
      --> j : ℕ;  hj : j < nb
      --> ⊢ Mtx r l j * v j = 2 * (v j * (fS (R l)) (ph (zs r) j)) + 2 * th r * (v j * ((fB (cc (zs r))) (zeta r l)) (ph (zs r) j))
      simp only [Mtx, zB_eq F hj, R]; split_ifs with h <;> bil
      --> h : l < 6
      --> ⊢ (2 * (fl (occ r) l * rs (zs r) l j) + 2 * th r * …) * v j = 2 * (v j * (fl (occ r) l * (fS (rsd (zs r) l)) (ph (zs r) j))) + 2 * th r * (v j * ((fB (cc (zs r))) (zeta r l)) (ph (zs r) j))
      · rw [rs_eq F hz h hj]; /-> ⊢ (2 * … + 2 * th r * …) * v j = 2 * (v j * (fl (occ r) l * (fS (rsd (zs r) l)) (ph (zs r) j))) + 2 * th r * (v j * ((fB (cc (zs r))) (zeta r l)) (ph (zs r) j)) -/ ring
      --> h : ¬l < 6
      --> ⊢ (2 * 0 + 2 * th r * …) * v j = 2 * (v j * 0) + 2 * th r * (v j * ((fB (cc (zs r))) (zeta r l)) (ph (zs r) j))
      · ring
    have b : fS (lc nb (ph (zs r)) (Mts r l)) u = 2 * (if l < 6 then fl (occ r) l else 0) * fS (lc nb (ph (zs r)) (rv (zs r) l)) u + 2 * fS (omg r l) u - 2*pen*(if l < nt r then 1 else 0) * fS (eta r l) u := by
      simp only [omg, eta, lc_l, mul_sum, ← sum_add_distrib, ← sum_sub_distrib]; refine sumc fun i _ => ?_; unfold Mts; /-> i : ℕ;  x✝ : i < nb  ⊢ ((2 * if l < 6 then fl (occ r) l * rv (zs r) l i else 0) + 2 * om r l i - 2 * pen * if l < nt r then et r l i else 0) * (fS (ph (zs r) i)) u = … * (rv (zs r) l i * (fS (ph (zs r) i)) u) + 2 * (om r l i * (fS (ph (zs r) i)) u) - … * (et r l i * (fS (ph (zs r) i)) u) -/ split_ifs <;> ring
    have c : fS (R l) (lc nb (ph (zs r)) v) = fS (R l) u - fS (R l) p := by rw [hu, map_add]; /-> ⊢ (fS (R l)) (lc nb (ph (zs r)) v) = (fS (R l)) (lc nb (ph (zs r)) v) + (fS (R l)) p - (fS (R l)) p -/ ring
    have d : (if l < 6 then fl (occ r) l * fS (rhoT l) u else 0) = fS (R l) u + (if l < 6 then fl (occ r) l else 0) * fS (lc nb (ph (zs r)) (rv (zs r) l)) u := by
      simp only [R]; split_ifs with h
      --> h : l < 6  ⊢ fl (occ r) l * (fS (rhoT l)) u = (fS (fl (occ r) l • rsd (zs r) l)) u + fl (occ r) l * …
      · rw [rhoT_rv F hz h]; bil; /-> ⊢ fl (occ r) l * ((fS (rsd (zs r) l)) u + …) = fl (occ r) l * (fS (rsd (zs r) l)) u + fl (occ r) l * (fS (lc nb (ph (zs r)) (rv (zs r) l))) u -/ ring
      --> h : ¬l < 6  ⊢ 0 = (fS 0) u + 0 * (fS (lc nb (ph (zs r)) (rv (zs r) l))) u
      · bil; /-> ⊢ 0 = 0 + 0 * (fS (lc nb (ph (zs r)) (rv (zs r) l))) u -/ ring
    rw [a, b, c, d]; by_cases h : l < nt r
    --> h : l < nt r  ⊢ (long)
    · simp only [if_pos h, ← ht l h]; ring
    --> h : ¬l < nt r  ⊢ (long)
    · simp only [if_neg h]; ring
  rw [X] at P; unfold Mtt Mvv at P
  simp only [qf_sub, qf_add, qf_mul] at P
  simp only [T1, T3, E, B, T2, J] at P
  have o1 : fB (cc (zs r)) (lc (nl r) (zeta r) t) p = 0 := by unfold zeta; rw [lc_lc]; /-> ⊢ ((fB (cc (zs r))) (lc nb (ph (zs r)) (vm (nl r) t (ze r)))) p = 0 -/ exact ho _
  have o2 := ho v
  --> o2 : ((fB (cc (zs r))) (lc nb (ph (zs r)) v)) p = 0
  generalize lc (nl r) (zeta r) t = Z at P o1 ⊢; generalize lc nb (ph (zs r)) v = g at P o2 hu; generalize lc (nl r) R t = W at P
  --> Z : V;  o1 : ((fB (cc (zs r))) Z) p = 0;  g : V;  o2 : ((fB (cc (zs r))) g) p = 0;  hu : u = g + p
  --> W : V  ⊢ th r * ((fB (cc (zs r))) (u - Z)) (u - Z) ≤ …
  have e : fB (cc (zs r)) (u-Z) (u-Z) = fB (cc (zs r)) g g - 2*fB (cc (zs r)) Z g + fB (cc (zs r)) Z Z + fB (cc (zs r)) p p := by
    rw [hu]; bil; rw [fB_symm _ p g, fB_symm _ p Z, fB_symm _ g Z, o1, o2]; /-> ⊢ ((fB (cc (zs r))) g) g + 0 - ((fB (cc (zs r))) Z) g + (0 + ((fB (cc (zs r))) p) p - 0) - (((fB (cc (zs r))) Z) g + 0 - ((fB (cc (zs r))) Z) Z) = … -/ ring
  have y := fS_young (-W) p a2; bil at y
  --> y : 2 * -(fS W) p ≤ 1 / e0 r * - -(fS W) W + e0 r * (fS p) p
  have cp := cc_pos F (z := zs r) (by omega)
  --> cp : 0 < cc (zs r)
  have s : e0 r * fS p p ≤ e0 r/cc (zs r) * fB (cc (zs r)) p p := by
    rw [div_mul_eq_mul_div, le_div_iff₀ cp, fB_eq]; /-> ⊢ e0 r * (fS p) p * cc (zs r) ≤ e0 r * ((fT p) p + cc (zs r) * (fS p) p) -/ linarith only [mul_nonneg a2.le (fT_pos p)]
  have k1 := mul_le_mul_of_nonneg_left m1 (sub_nonneg.2 a4)
  --> k1 : (cs r - cc (zs r)) * qf nv nv (SS (zs r)) v v ≤ (cs r - cc (zs r)) * (fS u) u
  have k2 := mul_le_mul_of_nonneg_left m2 a3
  --> k2 : dl r * qf nv nv (BP (zs r)) v v ≤ dl r * ((fB (cc (zs r))) p) p
  have k3 : dl r * fB (cc (zs r)) p p = (1-mtot (zs r)-th r-e0 r/cc (zs r)) * fB (cc (zs r)) p p := rfl
  rw [e]; /-> ⊢ th r * (((fB (cc (zs r))) g) g - 2 * ((fB (cc (zs r))) Z) g + ((fB (cc (zs r))) Z) Z + ((fB (cc (zs r))) p) p) ≤ … -/ linarith only [P, y, s, k1, k2, k3, m3]
lemma cert1 (hr : r < 15) {n} (hn : nl r = 2+n) (u : V) (t : ℕ → ℝ) (ht : ∀ l, 2+l < nt r → t l = fS (eta r (2+l)) u) : th r * fB (cc (zs r)) (qq u - lc n (fun l => zeta r (2+l)) t) (qq u - lc n (fun l => zeta r (2+l)) t) ≤ fKK (occ r) u u + ex r * fQ u u + 2 * ∑ l ∈ range n, t l * ((if 2+l < 6 then fl (occ r) (2+l) * fS (rhoT (2+l)) u else 0) + fS (omg r (2+l)) u) + qf n n (Cd r) t t := by
  obtain ⟨x, x1, x2⟩ : ∃ x : ℕ → ℝ, (∀ l < 2, x l = fS (cr l) u) ∧ ∀ l, x (2+l) = t l := ⟨fun l => if l < 2 then fS (cr l) u else t (l-2), fun l h => if_pos h, fun l => by simp [show ¬ 2+l ≤ 1 by omega]⟩
  have C := cert0 F hr u x fun l hl => by
    --> l : ℕ;  hl : l < nt r  ⊢ x l = (fS (eta r l)) u
    by_cases h : l < 2
    --> h : l < 2
    · rw [x1 l h, (eta_cr F h).1]
    --> h : ¬l < 2
    · obtain ⟨k, rfl⟩ := Nat.exists_eq_add_of_le (not_lt.1 h); /-> k : ℕ;  hl : 2 + k < nt r;  h : ¬2 + k < 2  ⊢ x (2 + k) = (fS (eta r (2 + k))) u -/ rw [x2, ht k hl]
  have h0 : 0 < 2 := by omega
  have h1 : 1 < 2 := by omega
  have a : u - lc (2+n) (zeta r) x = qq u - lc n (fun l => zeta r (2+l)) t := by
    rw [lc, sum_range_add, sum2, x1 0 h0, x1 1 h1, (eta_cr F h0).2, (eta_cr F h1).2, qq_eq, lc]; simp only [x2]; /-> ⊢ u - ((fS (cr 0)) u • cr 0 + (fS (cr 1)) u • cr 1 + ∑ x ∈ range n, t x • zeta r (2 + x)) = u - (fS (cr 0)) u • cr 0 - (fS (cr 1)) u • cr 1 - ∑ x ∈ range n, t x • zeta r (2 + x) -/ abel
  have o {l} (h : l < 2) : fS (omg r l) u = 0 := by simp only [omg, lc_l, om, h, true_or, if_true, zero_mul, sum_const_zero]
  rw [hn, a, qf_blk, qf_zero, qf_diag, sum_range_add] at C
  simp only [sum2, x2, x1 0 h0, x1 1 h1, o h0, o h1, Nat.add_sub_cancel_left, show 0 < 6 by omega, show 1 < 6 by omega, if_true, cs] at C
  refine C.trans (le_of_eq ?_); simp only [fKK, fK]; bil; simp only [rk_eq, fQ_eq, qq_S F]; ring
lemma thB (hr : r < 15) (u) : 0 ≤ th r * fB (cc (zs r)) u u := mul_nonneg (F.2.2.2.2.2.2.2.2.2.1 r hr).1 (fB_pos (cc_pos F (by have := zs_lt r; omega)).le _)
theorem certP {o} (h : o < 8) (u) : 0 ≤ fKK o u u := by
  have a : nt o = 2 := if_neg (by omega)
  have b : o < 9 := by omega
  have := (thB F (by omega) _).trans (cert1 F (r := o) (by omega) (n := 0) ((if_pos b).trans a) u 0 (by omega))
  --> this : 0 ≤ ((fKK (occ o)) u) u + ex o * (fQ u) u + 2 * ∑ l ∈ range 0, 0 l * ((if 2 + l < 6 then fl (occ o) (2 + l) * (fS (rhoT (2 + l))) u else 0) + (fS (omg o (2 + l))) u) + qf 0 0 (Cd o) 0 0
  simpa [occ, b, ex, show o ≠ 9 by omega, show o ≠ 10 by omega, qf] using this
def chi (l : ℕ) : V := eta 8 (2+l)
theorem certV (u) : 0 ≤ fK 8 u u + 2 * ∑ j ∈ range 4, fS (chi j) u * fS (rhoT (2+j)) u + qf nK nK (Cd 8) (fun l => fS (chi l) u) (fun l => fS (chi l) u) := by
  have := (thB F (by omega) _).trans (cert1 F (r := 8) (by omega) (n := nK) rfl u (fun l => fS (chi l) u) fun _ _ => rfl)
  --> this : 0 ≤ ((fKK (occ 8)) u) u + ex 8 * (fQ u) u + 2 * ∑ l ∈ range nK, (fS (chi l)) u * ((if 2 + l < 6 then fl (occ 8) (2 + l) * (fS (rhoT (2 + l))) u else 0) + (fS (omg 8 (2 + l))) u) + qf nK nK (Cd 8) (fun l => (fS (chi l)) u) fun l => (fS (chi l)) u
  have o (l) : fS (omg 8 l) u = 0 := by simp [omg, lc_l, om]
  have e (l : ℕ) : 2+l < 6 ↔ l < 4 := by omega
  rw [← sum_cut (dimF F).2.2.2.2.1]
  --> ⊢ 0 ≤ (((fK 8) u) u + 2 * ∑ i ∈ range nK, if i < 4 then (fS (chi i)) u * (fS (rhoT (2 + i))) u else 0) + …
  simpa [occ, ex, o, fKK, fl, e] using this
end
end Numerics
end

noncomputable section
namespace Numerics
open MeasureTheory Finset Real
section
variable (F : Facts) {κ : Type} [Fintype κ] [DecidableEq κ] {e : κ → V} {d : ℕ}
structure Fam (e : κ → V) : Prop where
  on : ON e
  pe : ∀ c < 2, ∀ s, fS (cr c) (e s) = 0
  sp : ∀ d < 6, ∀ l < nL, qq (eta (9+d) (2+l)) = ∑ s, fS (eta (9+d) (2+l)) (e s) • e s
def ext2 (e : κ → V) : Fin 2 ⊕ κ → V := Sum.elim (fun c => cr c) e
theorem Fam.q (h : Fam e) (s) : qq (e s) = e s := by simp [qq_eq, h.pe]
include F
theorem Fam.on2 (h : Fam e) : ON (ext2 e) := by
  rintro (c|s) (d|t) <;> simp only [ext2, Sum.elim_inl, Sum.elim_inr]
  --> c d : Fin 2  ⊢ (fS (cr ↑c)) (cr ↑d) = if Sum.inl c = Sum.inl d then 1 else 0
  · simp [cr_on F c.2 d.2, Fin.ext_iff]
  --> c : Fin 2;  t : κ  ⊢ (fS (cr ↑c)) (e t) = if Sum.inl c = Sum.inr t then 1 else 0
  · simp [h.pe _ c.2]
  --> s : κ;  d : Fin 2  ⊢ (fS (e s)) (cr ↑d) = if Sum.inr s = Sum.inl d then 1 else 0
  · rw [fS_symm]; /-> ⊢ (fS (cr ↑d)) (e s) = if Sum.inr s = Sum.inl d then 1 else 0 -/ simp [h.pe _ d.2]
  --> s t : κ  ⊢ (fS (e s)) (e t) = if Sum.inr s = Sum.inr t then 1 else 0
  · simp [h.on s t]
theorem yqq_le (h : Fam e) (ξ : κ → κ → ℝ) (a : ℝ) : -(a^2*yqq/g11) ≤ g11 * ∑ r, ∑ s, ξ r s^2 + 2 * a * ∑ r, ∑ s, ξ r s * yy 4 (e r) (e s) := by
  obtain ⟨y, y1, y2⟩ := yqq_ex F
  --> y : X2;  y1 : (gS y) y = yqq;  y2 : ∀ (f g : V), (gS y) ((tp (qq f)) (qq g)) = ((yy 4) (qq f)) (qq g)
  have g := (dimF F).2.2.2.2.2.2.2
  --> g : 0 < g11
  obtain ⟨T, t1, t2⟩ : ∃ T, gS T T = ∑ r, ∑ s, ξ r s^2 ∧ gS y T = ∑ r, ∑ s, ξ r s * yy 4 (e r) (e s) := by
    refine ⟨∑ r, ∑ s, ξ r s • tp (e r) (e s), ?_, ?_⟩ <;> bil
    --> ⊢ ∑ x, ∑ x_1, ξ x x_1 * ∑ x_2, ∑ x_3, ξ x_2 x_3 * (gS ((tp (e x_2)) (e x_3))) ((tp (e x)) (e x_1)) = ∑ r, ∑ s, ξ r s ^ 2
    · simp [gS_tp, h.on _ _, sq]
    --> ⊢ ∑ x, ∑ x_1, ξ x x_1 * (gS y) ((tp (e x)) (e x_1)) = ∑ r, ∑ s, ξ r s * ((yy 4) (e r)) (e s)
    · refine sum_congr rfl fun r _ => sum_congr rfl fun s _ => ?_; have := y2 (e r) (e s); rw [h.q, h.q] at this; /-> r : κ;  x✝¹ : r ∈ univ;  s : κ;  x✝ : s ∈ univ;  this : (gS y) ((tp (e r)) (e s)) = ((yy 4) (e r)) (e s)  ⊢ ξ r s * (gS y) ((tp (e r)) (e s)) = ξ r s * ((yy 4) (e r)) (e s) -/ rw [this]
  have := gS_pos (g11 • T + a • y); bil at this; rw [gS_symm T y, y1] at this
  --> this : 0 ≤ g11 * (g11 * (gS T) T + a * (gS y) T) + a * (g11 * (gS y) T + a * yqq)
  rw [← t1, ← t2, ← neg_div, div_le_iff₀ g]; /-> ⊢ -(a ^ 2 * yqq) ≤ (g11 * (gS T) T + 2 * a * (gS y) T) * g11 -/ linarith
lemma heat3 {ι} (s : Finset ι) (t : ι → ℕ) (ht : ∀ i ∈ s, t i < 22) (y : ι → ℝ) (w : κ → V) (he : ON e) : 2 * ∑ k, ∑ i ∈ s, y i * yy (t i) (w k) (e k) ≤ ∑ k, fB (cc 3) (w k) (w k) + ∑ i ∈ s, ∑ j ∈ s, y i * y j * gi (t i) (t j) := by
  have := heat2 F (s.sigma fun i => range (ln (t i))) (fun i => gE (t i.1) i.2 0) (fun i => gE (t i.1) i.2 1) (fun i => Eg (t i.1) i.2) (fun i => y i.1) (fun i hi => okE F (ltI (ht _ (mem_sigma.1 hi).1)) (mem_range.1 (mem_sigma.1 hi).2)) w e he
  simp only [sum_sigma] at this
  refine le_trans (le_of_eq ?_) (this.trans (le_of_eq (congrArg _ (sum_congr rfl fun i _ => ?_))))
  --> ⊢ … = 2 * ∑ x, ∑ x_1 ∈ s, ∑ x_2 ∈ range (ln (t x_1)), y x_1 * (gS (ecg (gE (t x_1) x_2 0) (gE (t x_1) x_2 1) (Eg (t x_1) x_2))) ((tp (w x)) (e x))
  · simp only [yy, yf_eq, it]; bil; /-> ⊢ 2 * ∑ x, ∑ x_1 ∈ s, y x_1 * ∑ d ∈ range (ln (t x_1)), (gS (ecg (gE (t x_1) d 0) (gE (t x_1) d 1) (Eg (t x_1) d))) ((tp (w x)) (e x)) = … -/ simp only [mul_sum]
  --> i : ι;  x✝ : i ∈ s
  --> ⊢ ∑ x ∈ range (ln (t i)), ∑ x_1 ∈ s, ∑ x_2 ∈ range (ln (t x_1)), y i * y x_1 * gpG (gE (t i) x 0) (Eg (t i) x) (gE (t x_1) x_2 0) (Eg (t x_1) x_2) (((gE (t i) x 0).bl (gE (t i) x 1) (Eg (t i) x)).mul ((gE (t x_1) x_2 0).bl (gE (t x_1) x_2 1) (Eg (t x_1) x_2))) = ∑ j ∈ s, y i * y j * gi (t i) (t j)
  · have m (t p) : (gE t p 0).bl (gE t p 1) (Eg t p) = .of (mg t p) := rfl
    rw [sum_comm]; simp only [← mul_sum, m]; /-> ⊢ ∑ x ∈ s, y i * y x * ∑ i_1 ∈ range (ln (t i)), ∑ i_2 ∈ range (ln (t x)), gpG (gE (t i) i_1 0) (Eg (t i) i_1) (gE (t x) i_2 0) (Eg (t x) i_2) ((Gs.of (mg (t i) i_1)).mul (Gs.of (mg (t x) i_2))) = ∑ j ∈ s, y i * y j * gi (t i) (t j) -/ rfl
lemma YM_eq {k z} (h : k < 11) (hz : (if k = 1 ∨ 7 ≤ k then 1 else 0) = z) (i) (hi : i < n2) (j) (hj : j < n2) : YM k i j = yy (2*k) (ph z i) (ph z j) := by
  have z3 : z < 3 := by split_ifs at hz <;> omega
  have a := gb_pos F z3 (hi.trans_le (dimF F).2.2.1); have b := gb_pos F z3 (hj.trans_le (dimF F).2.2.1)
  --> a : 0 < (gb z i).a;  b : 0 < (gb z j).a
  simp only [yy, yf_eq, it]; bil; refine sumc fun p hp => ?_
  --> p : ℕ;  hp : p < ln (2 * k)
  --> ⊢ ov (yb k p i 0) (yb k p i 1) (yb k p i 2) (yb k p i 3) (yb k p i 4) (bas (if k = 1 ∨ 7 ≤ k then 1 else 0) j 0) (bas (if k = 1 ∨ 7 ≤ k then 1 else 0) j 1) (bas (if k = 1 ∨ 7 ≤ k then 1 else 0) j 2) (bas (if k = 1 ∨ 7 ≤ k then 1 else 0) j 3) (bas (if k = 1 ∨ 7 ≤ k then 1 else 0) j 4) = (gS (ecg (gE (2 * k) p 0) (gE (2 * k) p 1) (Eg (2 * k) p))) ((tp (ph z i)) (ph z j))
  have o := okE F (ltI (by omega)) hp
  --> o : OK (gE (2 * k) p 0) (gE (2 * k) p 1) (Eg (2 * k) p)
  have m : ((gE (2*k) p 0).mul (gb z i)).bl (gE (2*k) p 1) (Eg (2*k) p) = .of (yb k p i) := by subst hz; /-> z3 : (if k = 1 ∨ 7 ≤ k then 1 else 0) < 3;  a : 0 < (gb (if k = 1 ∨ 7 ≤ k then 1 else 0) i).a;  b : 0 < (gb (if k = 1 ∨ 7 ≤ k then 1 else 0) j).a  ⊢ ((gE (2 * k) p 0).mul (gb (if k = 1 ∨ 7 ≤ k then 1 else 0) i)).bl (gE (2 * k) p 1) (Eg (2 * k) p) = Gs.of (yb k p i) -/ rfl
  rw [ph, ph, o.ct a, Gs.S (OK.blp ⟨Gs.mul_pos o.1 a, o.2⟩) b, m, hz]; /-> ⊢ ov (yb k p i 0) (yb k p i 1) (yb k p i 2) (yb k p i 3) (yb k p i 4) (bas z j 0) (bas z j 1) (bas z j 2) (bas z j 3) (bas z j 4) = ov (Gs.of (yb k p i)).a (Gs.of (yb k p i)).x (Gs.of (yb k p i)).y (Gs.of (yb k p i)).z (Gs.of (yb k p i)).w (gb z j).a (gb z j).x (gb z j).y (gb z j).z (gb z j).w -/ rfl
omit F in
lemma own_sum {n o : ℕ} (h : o < n) (f : ℕ → ℝ) : ∑ j ∈ range n, (if o = j then f j else 0) = f o := by simp [h]
theorem dual (h : Fam e) (hd : d < 6) (α : ℕ → ℝ) (u : κ → V) (sy : ∀ s p, fS (e p) (u s) = sg (9+d) * fS (e s) (u p)) : -qf (3*vs (9+d)+1) (3*vs (9+d)+1) (cost d) α α ≤ ∑ s, (fKK (occ (9+d)) (u s) (u s) + ex (9+d) * fQ (u s) (u s) + 2 * ∑ j ∈ range (3*vs (9+d)+1), α j * (yy (2*ik (zs (9+d)) (vs (9+d)) j) (qq (u s)) (e s) + sg (9+d) * yy (2*ik (zs (9+d)) (vs (9+d)) j) (e s) (qq (u s)))) := by
  obtain ⟨k0, k1, -, -, G⟩ := F.2.2.2.2.2.2.2.2.2.2.1
  --> k0 : kk 0 = kk 3;  k1 : kk 1 = kk 3
  --> G : ∀ d < 6, 0 < th (9 + d) ∧ ∀ l < nL, own (9 + d) l ≤ 3 * vs (9 + d)
  obtain ⟨tp, ow⟩ := G d hd
  --> tp : 0 < th (9 + d);  ow : ∀ l < nL, own (9 + d) l ≤ 3 * vs (9 + d)
  replace ow (l) (hl : l < nL) : own (9+d) l < 3*vs (9+d)+1 := Nat.lt_succ_of_le (ow l hl)
  have c3 : cc (zs (9+d)) = cc 3 := by interval_cases d <;> simp [zs, cc, k0, k1]
  have K : ∀ j < 3*vs (9+d)+1, ik (zs (9+d)) (vs (9+d)) j < 11 ∧ (if ik (zs (9+d)) (vs (9+d)) j = 1 ∨ 7 ≤ ik (zs (9+d)) (vs (9+d)) j then 1 else 0) = zs (9+d) := by
    interval_cases d <;> simp [zs, vs, ik] <;> omega
  have s2 : sg (9+d) * sg (9+d) = 1 := by unfold sg; /-> ⊢ ((if 9 + d = 12 ∨ 9 + d = 14 then -1 else 1) * if 9 + d = 12 ∨ 9 + d = 14 then -1 else 1) = 1 -/ split_ifs <;> norm_num
  have f0 (l) : fl (occ (9+d)) (2+l) = 0 := by
      have : occ (9+d) ≠ 8 := by unfold occ; /-> ⊢ (if 9 + d < 9 then 9 + d else if 9 + d = 9 then 2 else if 9 + d = 10 then 6 else if 9 + d < 13 then 5 else 7) ≠ 8 -/ split_ifs <;> omega
      unfold fl; /-> ⊢ ↑(if occ (9 + d) = 5 ∧ 2 + l = 0 ∨ occ (9 + d) = 7 ∧ 2 + l = 1 ∨ occ (9 + d) = 8 ∧ 2 ≤ 2 + l then 1 else 0) = 0 -/ split_ifs <;> first | omega | simp
  let Y : BF V := ∑ j ∈ range (3*vs (9+d)+1), α j • (yy (2*ik (zs (9+d)) (vs (9+d)) j) + sg (9+d) • (yy (2*ik (zs (9+d)) (vs (9+d)) j)).flip)
  have hY (f g) : ∑ j ∈ range (3*vs (9+d)+1), α j * (yy (2*ik (zs (9+d)) (vs (9+d)) j) f g + sg (9+d) * yy (2*ik (zs (9+d)) (vs (9+d)) j) g f) = Y f g := by simp only [Y]; bil; /-> ⊢ … = ∑ x ∈ range (3 * vs (9 + d) + 1), α x * (((yy (2 * ik (zs (9 + d)) (vs (9 + d)) x)) f) g + sg (9 + d) * ((LinearMap.flip (yy (2 * ik (zs (9 + d)) (vs (9 + d)) x))) f) g) -/ rfl
  clear_value Y; simp only [hY]
  --> ⊢ … ≤ ∑ x, (((fKK (occ (9 + d))) (u x)) (u x) + ex (9 + d) * (fQ (u x)) (u x) + 2 * (Y (qq (u x))) (e x))
  let η (l : ℕ) := eta (9+d) (2+l)
  let t (f : V) (l : ℕ) := α (own (9+d) l) * fS (η l) f
  let Z (f : V) := lc nL (fun l => zeta (9+d) (2+l)) (t f)
  have sp (l) (hl : l < nL) : qq (η l) = ∑ s, fS (η l) (e s) • e s := h.sp d hd l hl
  have C (s) : th (9+d) * fB (cc 3) (qq (u s) - Z (e s)) (qq (u s) - Z (e s)) ≤ fKK (occ (9+d)) (u s) (u s) + ex (9+d) * fQ (u s) (u s) + 2 * ∑ l ∈ range nL, t (e s) l * fS (omg (9+d) (2+l)) (u s) + qf nL nL (Cd (9+d)) (t (e s)) (t (e s)) := by
    have := cert1 F (r := 9+d) (by omega) (n := nL) (if_neg (by omega)) (u s) (t (e s)) fun l hl => by rw [nt, if_neg (by omega)] at hl; /-> l : ℕ;  hl : 2 + l < 2  ⊢ t (e s) l = (fS (eta (9 + d) (2 + l))) (u s) -/ omega
    simp only [f0, zero_mul, ite_self, zero_add, c3] at this; /-> this : th (9 + d) * ((fB (cc 3)) (qq (u s) - lc nL (fun l => zeta (9 + d) (2 + l)) (t (e s)))) (qq (u s) - lc nL (fun l => zeta (9 + d) (2 + l)) (t (e s))) ≤ ((fKK (occ (9 + d))) (u s)) (u s) + ex (9 + d) * (fQ (u s)) (u s) + 2 * ∑ x ∈ range nL, t (e s) x * (fS (omg (9 + d) (2 + x))) (u s) + qf nL nL (Cd (9 + d)) (t (e s)) (t (e s)) -/ exact this
  replace C := sum_le_sum fun s (_ : s ∈ univ) => C s
  --> C : ∑ i, th (9 + d) * ((fB (cc 3)) (qq (u i) - Z (e i))) (qq (u i) - Z (e i)) ≤ ∑ i, (((fKK (occ (9 + d))) (u i)) (u i) + ex (9 + d) * (fQ (u i)) (u i) + 2 * ∑ l ∈ range nL, t (e i) l * (fS (omg (9 + d) (2 + l))) (u i) + qf nL nL (Cd (9 + d)) (t (e i)) (t (e i)))
  have ecq (l c) (hc : c < 2) : ec (9+d) l c = fS (cr c) (η l) := sc_sum F (zs_lt _) hc le_rfl _
  have O : ∑ s, ∑ l ∈ range nL, t (e s) l * fS (omg (9+d) (2+l)) (u s) = 0 := by
    have a (k) : lc nb (ph (zs (9+d))) (eqq (9+d) k) = qq (η k) := by
      rw [qq_eq, ← ecq k 0 (by omega), ← ecq k 1 (by omega), ← cr_lc F (zs (9+d)) (c := 0) (by omega) (ndb F), ← cr_lc F (zs (9+d)) (c := 1) (by omega) (ndb F)]
      --> ⊢ … = η k - ec (9 + d) k 0 • lc nb (ph (zs (9 + d))) (cv 0) - ec (9 + d) k 1 • lc nb (ph (zs (9 + d))) (cv 1)
      simp only [η, eta, lc, eqq, sum2, sub_smul, add_smul, mul_smul, sum_sub_distrib, sum_add_distrib, ← smul_sum]; /-> ⊢ ∑ x ∈ range nb, et (9 + d) (2 + k) x • ph (zs (9 + d)) x - (ec (9 + d) k 0 • ∑ x ∈ range nb, cv 0 x • ph (zs (9 + d)) x + ec (9 + d) k 1 • ∑ x ∈ range nb, cv 1 x • ph (zs (9 + d)) x) = ∑ i ∈ range nb, et (9 + d) (2 + k) i • ph (zs (9 + d)) i - ec (9 + d) k 0 • ∑ i ∈ range nb, cv 0 i • ph (zs (9 + d)) i - ec (9 + d) k 1 • ∑ i ∈ range nb, cv 1 i • ph (zs (9 + d)) i -/ abel
    have b (l) : omg (9+d) (2+l) = lc nL (fun k => qq (η k)) (Om (9+d) l) := by
      simp only [← a]; rw [lc_lc, omg]; refine congrArg _ (funext fun i => ?_); /-> i : ℕ  ⊢ om (9 + d) (2 + l) i = vm nL (Om (9 + d) l) (eqq (9 + d)) i -/ simp [om, vm, show ¬ 2+l ≤ 1 by omega]
    let X (l k : ℕ) := ∑ s, ∑ p, fS (η l) (e s) * fS (η k) (e p) * fS (e p) (u s)
    have x (l k) : X k l = sg (9+d) * X l k := by
      simp only [X, mul_sum]; rw [sum_comm]; /-> ⊢ ∑ y, ∑ x, (fS (η k)) (e x) * (fS (η l)) (e y) * (fS (e y)) (u x) = ∑ x, ∑ i, sg (9 + d) * ((fS (η l)) (e x) * (fS (η k)) (e i) * (fS (e i)) (u x)) -/ exact sum_congr rfl fun s _ => sum_congr rfl fun p _ => by rw [sy p s]; /-> s : κ;  x✝¹ : s ∈ univ;  p : κ;  x✝ : p ∈ univ  ⊢ (fS (η k)) (e p) * (fS (η l)) (e s) * (sg (9 + d) * (fS (e p)) (u s)) = sg (9 + d) * ((fS (η l)) (e s) * (fS (η k)) (e p) * (fS (e p)) (u s)) -/ ring
    trans ∑ l ∈ range nL, ∑ k ∈ range nL, α (own (9+d) l) * Om (9+d) l k * X l k
    --> ⊢ … = ∑ l ∈ range nL, ∑ k ∈ range nL, α (own (9 + d) l) * Om (9 + d) l k * X l k
    · rw [sum_comm]; refine sumc fun l _ => ?_; simp only [b, lc_l, mul_sum]; rw [sum_comm]; refine sumc fun k hk => ?_
      --> l : ℕ;  x✝ : l < nL;  k : ℕ;  hk : k < nL
      --> ⊢ ∑ x, t (e x) l * (Om (9 + d) l k * (fS (qq (η k))) (u x)) = α (own (9 + d) l) * Om (9 + d) l k * X l k
      rw [sp k hk]; bil; simp only [X, t, mul_sum]; /-> ⊢ ∑ x, ∑ i, α (own (9 + d) l) * (fS (η l)) (e x) * (Om (9 + d) l k * ((fS (η k)) (e i) * (fS (e i)) (u x))) = ∑ x, ∑ i, α (own (9 + d) l) * Om (9 + d) l k * ((fS (η l)) (e x) * (fS (η k)) (e i) * (fS (e i)) (u x)) -/ exact sum_congr rfl fun s _ => sum_congr rfl fun p _ => by ring
    --> ⊢ ∑ l ∈ range nL, ∑ k ∈ range nL, α (own (9 + d) l) * Om (9 + d) l k * X l k = 0
    · refine self_eq_neg.1 ?_; conv_lhs => rw [sum_comm]
      --> ⊢ ∑ y ∈ range nL, ∑ x ∈ range nL, α (own (9 + d) x) * Om (9 + d) x y * X x y = -…
      simp only [← sum_neg_distrib]; refine sumc fun l _ => sumc fun k _ => ?_
      --> l : ℕ;  x✝¹ : l < nL;  k : ℕ;  x✝ : k < nL
      --> ⊢ α (own (9 + d) k) * Om (9 + d) k l * X k l = -(α (own (9 + d) l) * Om (9 + d) l k * X l k)
      rw [x l k]; unfold Om; by_cases q : own (9+d) l = own (9+d) k
      --> q : own (9 + d) l = own (9 + d) k
      --> ⊢ (α (own (9 + d) k) * if own (9 + d) k = own (9 + d) l then Od (9 + d) k l - sg (9 + d) * Od (9 + d) l k else 0) * (sg (9 + d) * X l k) = -((α (own (9 + d) l) * if own (9 + d) l = own (9 + d) k then Od (9 + d) l k - sg (9 + d) * Od (9 + d) k l else 0) * X l k)
      · simp only [q, if_true]; /-> ⊢ α (own (9 + d) k) * (Od (9 + d) k l - sg (9 + d) * Od (9 + d) l k) * (sg (9 + d) * X l k) = -(α (own (9 + d) k) * (Od (9 + d) l k - sg (9 + d) * Od (9 + d) k l) * X l k) -/ linear_combination -α (own (9+d) k) * Od (9+d) l k * X l k * s2
      --> q : ¬own (9 + d) l = own (9 + d) k
      --> ⊢ (α (own (9 + d) k) * if own (9 + d) k = own (9 + d) l then Od (9 + d) k l - sg (9 + d) * Od (9 + d) l k else 0) * (sg (9 + d) * X l k) = -((α (own (9 + d) l) * if own (9 + d) l = own (9 + d) k then Od (9 + d) l k - sg (9 + d) * Od (9 + d) k l else 0) * X l k)
      · rw [if_neg q, if_neg (Ne.symm q)]; /-> ⊢ α (own (9 + d) k) * 0 * (sg (9 + d) * X l k) = -(α (own (9 + d) l) * 0 * X l k) -/ ring
  have H (w : Fin 2 ⊕ κ → V) : -(1/th (9+d) * qf (3*vs (9+d)+1) (3*vs (9+d)+1) (cost2 (9+d)) α α) ≤ 2 * ∑ k, Y (w k) (ext2 e k) + th (9+d) * ∑ k, fB (cc 3) (w k) (w k) := by
    have A (w : Fin 2 ⊕ κ → V) : 2 * ∑ k, Y (w k) (ext2 e k) ≤ ∑ k, fB (cc 3) (w k) (w k) + qf (3*vs (9+d)+1) (3*vs (9+d)+1) (cost2 (9+d)) α α := by
      have := heat3 F (range (3*vs (9+d)+1) ×ˢ range 2) (fun i => 2*ik (zs (9+d)) (vs (9+d)) i.1+i.2) (fun i hi => by simp only [mem_product, mem_range] at hi; have := (K _ hi.1).1; omega) (fun i => α i.1 * sg (9+d)^i.2) w (h.on2 F)
      simp only [sum_product] at this
      refine le_trans (le_of_eq (congrArg _ (sum_congr rfl fun k _ => ?_))) (this.trans (le_of_eq (congrArg _ (sumc fun j hj => ?_))))
      --> k : Fin 2 ⊕ κ;  x✝ : k ∈ univ
      --> ⊢ (Y (w k)) (ext2 e k) = ∑ x ∈ range (3 * vs (9 + d) + 1), ∑ x_1 ∈ range 2, α x * sg (9 + d) ^ x_1 * ((yy (2 * ik (zs (9 + d)) (vs (9 + d)) x + x_1)) (w k)) (ext2 e k)
      · rw [← hY]; refine sumc fun j hj => ?_; rw [sum2, yy_flip F (K j hj).1, add_zero]; /-> j : ℕ;  hj : j < 3 * vs (9 + d) + 1  ⊢ α j * (((yy (2 * ik (zs (9 + d)) (vs (9 + d)) j)) (w k)) (ext2 e k) + sg (9 + d) * ((yy (2 * ik (zs (9 + d)) (vs (9 + d)) j)) (ext2 e k)) (w k)) = α j * sg (9 + d) ^ 0 * ((yy (2 * ik (zs (9 + d)) (vs (9 + d)) j)) (w k)) (ext2 e k) + α j * sg (9 + d) ^ 1 * ((yy (2 * ik (zs (9 + d)) (vs (9 + d)) j)) (ext2 e k)) (w k) -/ ring
      --> j : ℕ;  hj : j < 3 * vs (9 + d) + 1
      --> ⊢ ∑ x ∈ range 2, ∑ x_1 ∈ range (3 * vs (9 + d) + 1), ∑ x_2 ∈ range 2, α j * sg (9 + d) ^ x * (α x_1 * sg (9 + d) ^ x_2) * gi (2 * ik (zs (9 + d)) (vs (9 + d)) j + x) (2 * ik (zs (9 + d)) (vs (9 + d)) x_1 + x_2) = ∑ j_1 ∈ range (3 * vs (9 + d) + 1), α j * cost2 (9 + d) j j_1 * α j_1
      · rw [sum_comm]; refine sumc fun k hk => ?_
        --> k : ℕ;  hk : k < 3 * vs (9 + d) + 1
        --> ⊢ ∑ x ∈ range 2, ∑ x_1 ∈ range 2, α j * sg (9 + d) ^ x * (α k * sg (9 + d) ^ x_1) * gi … (2 * ik (zs (9 + d)) (vs (9 + d)) k + x_1) = α j * cost2 (9 + d) j k * α k
        simp only [cost2, sum2, GI, Nat.lt_succ_iff.1 hj, Nat.lt_succ_iff.1 hk, and_self, if_true]; ring
    have := A fun k => (-th (9+d)) • w k
    --> this : 2 * ∑ k, (Y (-th (9 + d) • w k)) (ext2 e k) ≤ ∑ k, ((fB (cc 3)) (-th (9 + d) • w k)) (-th (9 + d) • w k) + qf (3 * vs (9 + d) + 1) (3 * vs (9 + d) + 1) (cost2 (9 + d)) α α
    bil at this; simp only [← mul_sum] at this
    --> this : 2 * (-th (9 + d) * ∑ i, (Y (w i)) (ext2 e i)) ≤ -th (9 + d) * (-th (9 + d) * ∑ i, ((fB (cc 3)) (w i)) (w i)) + …
    rw [one_div, ← mul_neg, inv_mul_le_iff₀ tp]; /-> ⊢ -… ≤ th (9 + d) * (2 * ∑ k, (Y (w k)) (ext2 e k) + …) -/ linarith only [this]
  replace H := H (Sum.elim (fun c => -Z (cr c)) fun s => qq (u s) - Z (e s))
  --> H : … ≤ 2 * ∑ k, (Y (Sum.elim (fun c => -Z (cr ↑c)) (fun s => qq (u s) - Z (e s)) k)) (ext2 e k) + th (9 + d) * ∑ k, ((fB (cc 3)) (Sum.elim (fun c => -Z (cr ↑c)) (fun s => qq (u s) - Z (e s)) k)) (Sum.elim (fun c => -Z (cr ↑c)) (fun s => qq (u s) - Z (e s)) k)
  have en (l) : η l = lc n2 (ph (zs (9+d))) (et (9+d) (2+l)) := lc_cut (dimF F).2.2.1 _ (fun _ _ => rfl) fun i hi => by rw [et, if_neg (by omega), if_neg (by omega)]
  have P (l) (hl : l < nL) (L : V →ₗ[ℝ] ℝ) : L (η l) = ∑ s, fS (η l) (e s) * L (e s) + fS (η l) (cr 0) * L (cr 0) + fS (η l) (cr 1) * L (cr 1) := by
    have := congrArg L (sp l hl); rw [qq_eq] at this; bil at this; rw [← this]; simp only [fS_symm (cr _)]; /-> this : L (η l) - (fS (cr 0)) (η l) * L (cr 0) - (fS (cr 1)) (η l) * L (cr 1) = ∑ x, (fS (η l)) (e x) * L (e x)  ⊢ L (η l) = L (η l) - (fS (η l)) (cr 0) * L (cr 0) - (fS (η l)) (cr 1) * L (cr 1) + (fS (η l)) (cr 0) * L (cr 0) + (fS (η l)) (cr 1) * L (cr 1) -/ ring
  have C3 : qf (3*vs (9+d)+1) (3*vs (9+d)+1) (fun j k => cost3 d (ik (zs (9+d)) (vs (9+d)) j) k) α α = ∑ s, Y (Z (e s)) (e s) + Y (Z (cr 0)) (cr 0) + Y (Z (cr 1)) (cr 1) := by
    trans ∑ l ∈ range nL, α (own (9+d) l) * Y (zeta (9+d) (2+l)) (η l)
    --> ⊢ … = ∑ l ∈ range nL, α (own (9 + d) l) * (Y (zeta (9 + d) (2 + l))) (η l)
    · simp only [← hY, mul_sum]; rw [sum_comm]; refine sumc fun j hj => ?_
      --> j : ℕ;  hj : j < 3 * vs (9 + d) + 1
      --> ⊢ ∑ j_1 ∈ range (3 * vs (9 + d) + 1), α j * … j j_1 * α j_1 = ∑ x ∈ range nL, α (own (9 + d) x) * (α j * (((yy (2 * ik (zs (9 + d)) (vs (9 + d)) j)) (zeta (9 + d) (2 + x))) (η x) + sg (9 + d) * ((yy (2 * ik (zs (9 + d)) (vs (9 + d)) j)) (η x)) (zeta (9 + d) (2 + x))))
      have y := YM_eq F (K j hj).1 (K j hj).2
      --> y : ∀ i < n2, ∀ j_1 < n2, YM (ik (zs (9 + d)) (vs (9 + d)) j) i j_1 = ((yy (2 * ik (zs (9 + d)) (vs (9 + d)) j)) (ph (zs (9 + d)) i)) (ph (zs (9 + d)) j_1)
      dsimp only; generalize ik (zs (9+d)) (vs (9+d)) j = k at y
      --> k : ℕ;  y : ∀ i < n2, ∀ j < n2, YM k i j = ((yy (2 * k)) (ph (zs (9 + d)) i)) (ph (zs (9 + d)) j)
      --> ⊢ ∑ j_1 ∈ range (3 * vs (9 + d) + 1), α j * cost3 d k j_1 * α j_1 = ∑ x ∈ range nL, α (own (9 + d) x) * (α j * (((yy (2 * k)) (zeta (9 + d) (2 + x))) (η x) + sg (9 + d) * ((yy (2 * k)) (η x)) (zeta (9 + d) (2 + x))))
      have this (o) : cost3 d k o = ∑ l ∈ range nL, if own (9+d) l = o then yy (2*k) (zeta (9+d) (2+l)) (η l) + sg (9+d) * yy (2*k) (η l) (zeta (9+d) (2+l)) else 0 := by
        simp only [cost3, Xo, mul_sum]; simp only [sum_comm (s := range n2) (t := range nL)]; refine sumc fun l _ => ?_
        --> l : ℕ;  x✝ : l < nL
        --> ⊢ (∑ x ∈ range n2, ∑ x_1 ∈ range n2, (YM k x x_1 + sg (9 + d) * YM k x_1 x) * if own (9 + d) l = o then ze (9 + d) (2 + l) x * et (9 + d) (2 + l) x_1 else 0) = …
        split_ifs
        --> h✝ : own (9 + d) l = o
        --> ⊢ ∑ x ∈ range n2, ∑ x_1 ∈ range n2, … * (ze (9 + d) (2 + l) x * et (9 + d) (2 + l) x_1) = …
        · rw [en, zeta_n2 F, ← gram _ y, ← gram _ y, qf_tr (x := et _ _), ← qf_mul, ← qf_add]; /-> ⊢ … = qf n2 n2 (fun i j => YM k i j + sg (9 + d) * YM k j i) (ze (9 + d) (2 + l)) (et (9 + d) (2 + l)) -/ exact sumc fun _ _ => sumc fun _ _ => by ring
        --> h✝ : ¬own (9 + d) l = o
        --> ⊢ ∑ x ∈ range n2, ∑ x_1 ∈ range n2, (YM k x x_1 + sg (9 + d) * YM k x_1 x) * 0 = 0
        · simp
      simp only [this, mul_sum, sum_mul]; rw [sum_comm]; refine sumc fun l hl => ?_
      --> l : ℕ;  hl : l < nL
      --> ⊢ ∑ x ∈ range (3 * vs (9 + d) + 1), (α j * if own (9 + d) l = x then ((yy (2 * k)) (zeta (9 + d) (2 + l))) (η l) + sg (9 + d) * ((yy (2 * k)) (η l)) (zeta (9 + d) (2 + l)) else 0) * α x = α (own (9 + d) l) * (α j * (((yy (2 * k)) (zeta (9 + d) (2 + l))) (η l) + sg (9 + d) * ((yy (2 * k)) (η l)) (zeta (9 + d) (2 + l))))
      simp only [mul_ite, ite_mul, mul_zero, zero_mul, own_sum (ow l hl)]; /-> ⊢ α j * … * α (own (9 + d) l) = α (own (9 + d) l) * (α j * (((yy (2 * k)) (zeta (9 + d) (2 + l))) (η l) + sg (9 + d) * ((yy (2 * k)) (η l)) (zeta (9 + d) (2 + l)))) -/ ring
    --> ⊢ ∑ l ∈ range nL, α (own (9 + d) l) * (Y (zeta (9 + d) (2 + l))) (η l) = …
    · simp only [Z, lc_l]; rw [sum_comm, ← sum_add_distrib, ← sum_add_distrib]; refine sumc fun l hl => ?_
      --> l : ℕ;  hl : l < nL
      --> ⊢ … = ∑ x, t (e x) l * (Y (zeta (9 + d) (2 + l))) (e x) + t (cr 0) l * (Y (zeta (9 + d) (2 + l))) (cr 0) + t (cr 1) l * (Y (zeta (9 + d) (2 + l))) (cr 1)
      rw [P l hl]; simp only [t, mul_assoc, ← mul_sum]; ring
  have C1 : qf (3*vs (9+d)+1) (3*vs (9+d)+1) (cost1 d) α α = ∑ s, qf nL nL (Cd (9+d)) (t (e s)) (t (e s)) + th (9+d) * (fB (cc 3) (Z (cr 0)) (Z (cr 0)) + fB (cc 3) (Z (cr 1)) (Z (cr 1))) := by
    simp only [Z, ← c3, ← gram (n := nL) (m := nL) _ fun l _ j _ => zBz_eq F (r := 9+d) (2+l) (2+j)]
    --> ⊢ … = … + th (9 + d) * (qf nL nL (fun l j => zBz (9 + d) (2 + l) (2 + j)) (t (cr 0)) (t (cr 0)) + qf nL nL (fun l j => zBz (9 + d) (2 + l) (2 + j)) (t (cr 1)) (t (cr 1)))
    unfold cost1; simp only [qf_sum]; simp only [qf]; simp only [sum_comm (s := (univ : Finset κ)) (t := range nL), ← sum_add_distrib, mul_sum _ _ (th (9+d))]
    refine sumc fun l hl => sumc fun m hm => ?_
    --> l : ℕ;  hl : l < nL;  m : ℕ;  hm : m < nL  ⊢ (long)
    have : eSe d l m = fS (η l) (η m) := by
      rw [en m, lc_r]; refine sumc fun i hi => ?_; rw [mul_comm, fS_symm, en, lc_r]
      --> i : ℕ;  hi : i < n2
      --> ⊢ et (9 + d) (2 + m) i * eS d l i = et (9 + d) (2 + m) i * ∑ i_1 ∈ range n2, et (9 + d) (2 + l) i_1 * (fS (ph (zs (9 + d)) i)) (ph (zs (9 + d)) i_1)
      exact congrArg _ (sumc fun k hk => by rw [Sm_eq F (zs_lt _) i (hi.trans_le (dimF F).2.2.1) k (hk.trans_le (dimF F).2.2.1)])
    simp only [ite_and, mul_ite, ite_mul, mul_zero, zero_mul, sum_ite_irrel, sum_const_zero, own_sum (ow l hl), own_sum (ow m hm), sum2, ecq _ 0 (by omega), ecq _ 1 (by omega), fS_symm (cr _)]
    --> ⊢ α (own (9 + d) l) * (Cd (9 + d) l m * eSe d l m + (th (9 + d) * zBz (9 + d) (2 + l) (2 + m) - Cd (9 + d) l m) * ((fS (η l)) (cr 0) * (fS (η m)) (cr 0) + (fS (η l)) (cr 1) * (fS (η m)) (cr 1))) * α (own (9 + d) m) = ∑ x, t (e x) l * Cd (9 + d) l m * t (e x) m + th (9 + d) * (t (cr 0) l * zBz (9 + d) (2 + l) (2 + m) * t (cr 0) m + t (cr 1) l * zBz (9 + d) (2 + l) (2 + m) * t (cr 1) m)
    have q : ∑ s, t (e s) l * Cd (9+d) l m * t (e s) m = α (own (9+d) l) * Cd (9+d) l m * α (own (9+d) m) * ∑ s, fS (η m) (e s) * fS (η l) (e s) := by rw [mul_sum]; /-> ⊢ … = ∑ i, … * ((fS (η m)) (e i) * (fS (η l)) (e i)) -/ exact sum_congr rfl fun _ _ => by simp only [t]; /-> x✝¹ : κ;  x✝ : x✝¹ ∈ univ  ⊢ α (own (9 + d) l) * (fS (η l)) (e x✝¹) * Cd (9 + d) l m * (α (own (9 + d) m) * (fS (η m)) (e x✝¹)) = … * ((fS (η m)) (e x✝¹) * (fS (η l)) (e x✝¹)) -/ ring
    rw [this, P m hm, q]; simp only [t]; ring
  unfold cost; rw [qf_sub, qf_add, qf_mul, qf_mul, C3]; erw [C1]
  --> ⊢ -(∑ s, qf nL nL (Cd (9 + d)) (t (e s)) (t (e s)) + th (9 + d) * (((fB (cc 3)) (Z (cr 0))) (Z (cr 0)) + ((fB (cc 3)) (Z (cr 1))) (Z (cr 1))) + 1 / th (9 + d) * qf (3 * vs (9 + d) + 1) (3 * vs (9 + d) + 1) (cost2 (9 + d)) α α - 2 * (∑ s, (Y (Z (e s))) (e s) + (Y (Z (cr 0))) (cr 0) + (Y (Z (cr 1))) (cr 1))) ≤ …
  simp only [sum_add_distrib, ← mul_sum, O] at C ⊢
  --> C : th (9 + d) * ∑ i, … ≤ ∑ x, ((fKK (occ (9 + d))) (u x)) (u x) + ex (9 + d) * ∑ i, (fQ (u i)) (u i) + 2 * 0 + ∑ x, qf nL nL (Cd (9 + d)) (t (e x)) (t (e x))
  --> ⊢ … ≤ ∑ x, ((fKK (occ (9 + d))) (u x)) (u x) + ex (9 + d) * ∑ i, (fQ (u i)) (u i) + 2 * ∑ i, (Y (qq (u i))) (e i)
  simp only [Fintype.sum_sum_type, Fin.sum_univ_two, ext2, Sum.elim_inl, Sum.elim_inr, Fin.val_zero, Fin.val_one, map_neg, LinearMap.neg_apply, map_sub Y, LinearMap.sub_apply, sum_sub_distrib] at H
  --> H : … ≤ 2 * (-(Y (Z (cr 0))) (cr 0) + -(Y (Z (cr 1))) (cr 1) + (∑ x, (Y (qq (u x))) (e x) - ∑ x, (Y (Z (e x))) (e x))) + th (9 + d) * (- -((fB (cc 3)) (Z (cr 0))) (Z (cr 0)) + - -((fB (cc 3)) (Z (cr 1))) (Z (cr 1)) + ∑ a₂, ((fB (cc 3)) (qq (u a₂) - Z (e a₂))) (qq (u a₂) - Z (e a₂)))
  linarith only [C, H]
end
end Numerics
end

noncomputable section
namespace Numerics
open MeasureTheory Finset Real
open Sum
abbrev Ix (κ : Type) := Fin 2 ⊕ κ
variable (F : Facts) {κ : Type} [Fintype κ] [DecidableEq κ] {e : κ → V} (fam : Fam e)
def vv (e : κ → V) (x : Ix κ → ℝ) : V := ∑ i, x i • ext2 e i
def xx (e : κ → V) (ξ : Ix κ → Ix κ → ℝ) : X2 := ∑ r, ∑ s, ξ r s • tp (ext2 e r) (ext2 e s)
def o1 (e : κ → V) (K : BF V) (x : Ix κ → ℝ) : ℝ := K (vv e x) (vv e x)
def o2 (e : κ → V) (ξ : Ix κ → Ix κ → ℝ) : ℝ := gW (xx e ξ) (xx e ξ)
def dW (e : κ → V) (ξ : Ix κ → Ix κ → ℝ) : ℝ := o2 e ξ - ∑ c : Fin 2, (o1 e (fJ c) (fun s => ξ (inl c) s) + o1 e (fJ c) (fun s => ξ s (inl c)))
def tT (e : κ → V) (u : ℕ) (ξ : Ix κ → Ix κ → ℝ) : ℝ := ∑ r, ∑ s, ξ r s * YY u (ext2 e r) (ext2 e s)
def tQ (e : κ → V) (u : ℕ) (ξ : κ → κ → ℝ) : ℝ := ∑ r, ∑ s, ξ r s * yy u (e r) (e s)
structure Anti {ι} (c : ι → ι → ι → ι → ι → ℝ) : Prop where
  s1 : ∀ i j k l m, c i j k l m = -c j i k l m
  s2 : ∀ j k i l m, c i j k l m = -c i k j l m
  s3 : ∀ l m i j k, c i j k l m = -c i j k m l
section
variable {ι : Type} {c : ι → ι → ι → ι → ι → ℝ} (A : Anti c)
include A
lemma Anti.z1 (i k l m) : c i i k l m = 0 := by linarith [A.s1 i i k l m]
lemma Anti.z2 (i k l m) : c k i i l m = 0 := by linarith [A.s2 i i k l m]
lemma Anti.z3 (i j k l) : c i j k l l = 0 := by linarith [A.s3 l l i j k]
lemma Anti.s4 (i k j l m) : c i j k l m = -c k j i l m := by rw [A.s1, A.s2, A.s1]; /-> ⊢ - - -c k j i l m = -c k j i l m -/ simp
lemma Anti.z4 (i k l m) : c i k i l m = 0 := by linarith [A.s4 i i k l m]
end
lemma o1_neg {K x y} (h : ∀ i, x i = -y i) : o1 e K x = o1 e K y := by
  have : vv e x = -vv e y := by simp [vv, h]
  unfold o1; rw [this]; bil; /-> ⊢ - -(K (vv e y)) (vv e y) = (K (vv e y)) (vv e y) -/ ring
lemma o1_zero {K x} (h : ∀ i, x i = 0) : o1 e K x = 0 := by simp [o1, vv, h]
lemma o2_neg {x y} (h : ∀ i j, x i j = -y i j) : o2 e x = o2 e y := by
  have : xx e x = -xx e y := by simp only [xx, h, neg_smul, sum_neg_distrib]
  unfold o2; rw [this]; bil; /-> ⊢ - -(gW (xx e y)) (xx e y) = (gW (xx e y)) (xx e y) -/ ring
lemma dW_neg {x y} (h : ∀ i j, x i j = -y i j) : dW e x = dW e y := by
  unfold dW; rw [o2_neg h]; congr 1; refine sum_congr rfl fun c _ => ?_
  --> c : Fin 2;  x✝ : c ∈ univ
  --> ⊢ ((o1 e (fJ ↑c) fun s => x (inl c) s) + o1 e (fJ ↑c) fun s => x s (inl c)) = (o1 e (fJ ↑c) fun s => y (inl c) s) + o1 e (fJ ↑c) fun s => y s (inl c)
  rw [o1_neg (fun s => h (inl c) s), o1_neg (fun s => h s (inl c))]
lemma dW_tr (x) : dW e (fun r s => x s r) = dW e x := by
  unfold dW; congr 1
  --> ⊢ (o2 e fun r s => x s r) = o2 e x
  · have h p : ev2 (xx e fun r s => x s r) p = ev2 (xx e x) p.swap := by
      simp only [xx, map_sum, map_smul, Finset.sum_apply, Pi.smul_apply, tp_ev]; rw [sum_comm]; /-> ⊢ ∑ y, ∑ x_1, x y x_1 • ((ext2 e x_1) p.1 * (ext2 e y) p.2) = ∑ c, ∑ c_1, x c c_1 • ((ext2 e c) p.swap.1 * (ext2 e c_1) p.swap.2) -/ simp [mul_comm]
    simp only [o2, gW_eq, h]
    --> ⊢ ∫ (p : Space × Space), ‖p.1 - p.2‖⁻¹ * (ev2 (xx e x) p.swap * ev2 (xx e x) p.swap) = ∫ (p : Space × Space), ‖p.1 - p.2‖⁻¹ * (ev2 (xx e x) p * ev2 (xx e x) p)
    refine Eq.trans ?_ (integral_prod_swap _); simp only [Prod.fst_swap, Prod.snd_swap]
    --> ⊢ … = ∫ (z : Space × Space), ‖z.2 - z.1‖⁻¹ * (ev2 (xx e x) z.swap * ev2 (xx e x) z.swap) ∂volume.prod volume
    exact integral_congr_ae (.of_forall fun p => by simp only [norm_sub_rev])
  --> ⊢ ∑ c, ((o1 e (fJ ↑c) fun s => (fun r s => x s r) (inl c) s) + o1 e (fJ ↑c) fun s => (fun r s => x s r) s (inl c)) = ∑ c, ((o1 e (fJ ↑c) fun s => x (inl c) s) + o1 e (fJ ↑c) fun s => x s (inl c))
  · exact sum_congr rfl fun c _ => add_comm _ _
lemma sumI {h k : Fin 2} (n : h ≠ k) (f : Ix κ → ℝ) : ∑ i, f i = f (inl h) + f (inl k) + ∑ s, f (inr s) := by
  fin_cases h <;> fin_cases k <;> simp [add_comm] at n ⊢
lemma ext_l (c) : ext2 e (inl c) = cr c := rfl
lemma ext_r (c) : ext2 e (inr c) = e c := rfl
lemma bessel1 (K : BF V) (po : ∀ u, 0 ≤ K u u) {g : κ → ℝ} (hg : ∑ p, g p^2 ≤ 1) (X : κ → V) : K (∑ p, g p • X p) (∑ p, g p • X p) ≤ ∑ p, K (X p) (X p) := by
  generalize hu : ∑ p, g p • X p = u
  --> u : V;  hu : ∑ p, g p • X p = u  ⊢ (K u) u ≤ ∑ p, (K (X p)) (X p)
  have a : ∑ p, g p * K (X p) u = K u u := by nth_rw 2 [← hu]; /-> ⊢ ∑ p, g p * (K (X p)) u = (K (∑ p, g p • X p)) u -/ bil
  have b : ∑ p, g p * K u (X p) = K u u := by nth_rw 3 [← hu]; /-> ⊢ ∑ p, g p * (K u) (X p) = (K u) (∑ p, g p • X p) -/ bil
  have : ∑ p, (g p * K (X p) u + g p * K u (X p)) ≤ ∑ p, (K (X p) (X p) + g p^2 * K u u) := sum_le_sum fun p _ => by
    --> p : κ;  x✝ : p ∈ univ  ⊢ g p * (K (X p)) u + g p * (K u) (X p) ≤ (K (X p)) (X p) + g p ^ 2 * (K u) u
    have := po (X p - g p • u); bil at this; /-> this : 0 ≤ (K (X p)) (X p) - g p * (K u) (X p) - g p * ((K (X p)) u - g p * (K u) u) -/ linarith
  simp only [sum_add_distrib, ← sum_mul] at this; /-> this : ∑ x, g x * (K (X x)) u + ∑ x, g x * (K u) (X x) ≤ ∑ x, (K (X x)) (X x) + (∑ i, g i ^ 2) * (K u) u -/ nlinarith [po u]
lemma bessel2 (K : BF V) (po : ∀ u, 0 ≤ K u u) {g : κ → ℝ} (hg : ∑ p, g p^2 ≤ 1) (X : κ → κ → V) (an : ∀ r p, X r p = -X p r) (u : κ → V) (hu : ∀ r, ∑ p, g p • X r p = u r) : 2 * ∑ r, K (u r) (u r) ≤ ∑ r, ∑ p, K (X r p) (X r p) := by
  have a r w : ∑ p, g p * K (X r p) w = K (u r) w := by rw [← hu]; /-> ⊢ ∑ p, g p * (K (X r p)) w = (K (∑ p, g p • X r p)) w -/ bil
  have b r w : ∑ p, g p * K w (X r p) = K w (u r) := by rw [← hu]; /-> ⊢ ∑ p, g p * (K w) (X r p) = (K w) (∑ p, g p • X r p) -/ bil
  let G r p := K (X r p) (X r p) / 2 + g p^2 * K (u r) (u r) - g p * K (X r p) (u r) - g p * K (u r) (X r p) - K (g r • u r) (g p • u p)
  have : 0 ≤ ∑ r, ∑ p, (G r p + G p r) := sum_nonneg fun r _ => sum_nonneg fun p _ => by
    --> r : κ;  x✝¹ : r ∈ univ;  p : κ;  x✝ : p ∈ univ  ⊢ 0 ≤ G r p + G p r
    have := po (X r p - g p • u r + g r • u p); simp only [G, an p r]; bil at this ⊢; linarith
  simp only [sum_add_distrib] at this; rw [sum_comm (f := fun r p => G p r)] at this
  --> this : 0 ≤ ∑ x, ∑ x_1, G x x_1 + ∑ y, ∑ x, G y x
  simp only [G, sum_add_distrib, sum_sub_distrib, a, b, ← bsum, ← sum_mul, ← mul_sum, ← sum_div] at this
  --> this : 0 ≤ (∑ i, ∑ i_1, (K (X i i_1)) (X i i_1)) / 2 + (∑ i, g i ^ 2) * ∑ i, (K (u i)) (u i) - ∑ i, (K (u i)) (u i) - ∑ i, (K (u i)) (u i) - (K (∑ i, g i • u i)) (∑ i, g i • u i) + ((∑ i, ∑ i_1, (K (X i i_1)) (X i i_1)) / 2 + (∑ i, g i ^ 2) * ∑ i, (K (u i)) (u i) - ∑ i, (K (u i)) (u i) - ∑ i, (K (u i)) (u i) - (K (∑ i, g i • u i)) (∑ i, g i • u i))
  nlinarith [po (∑ r, g r • u r), sum_nonneg fun r (_ : r ∈ univ) => po (u r)]
include F fam
lemma vv_S (i x) : fS (ext2 e i) (vv e x) = x i := by
  have o : ON (ext2 e) := by first | exact fam.on2 F | exact fam.on2
  unfold vv; bil; /-> ⊢ ∑ x_1, x x_1 * (fS (ext2 e i)) (ext2 e x_1) = x i -/ simp [o _ _]
lemma vv_l (i : Fin 2) (x) : fS (cr i) (vv e x) = x (inl i) := vv_S F fam (inl i) x
lemma vv_r (i x) : fS (e i) (vv e x) = x (inr i) := vv_S F fam (inr i) x
lemma vv_q (x) : qq (vv e x) = ∑ s, x (inr s) • e s := by
  have a : fS (cr 0) _ = _ := vv_l F fam 0 x
  --> a : (fS (cr 0)) (vv e x) = x (inl 0)
  have b : fS (cr 1) _ = _ := vv_l F fam 1 x
  --> b : (fS (cr 1)) (vv e x) = x (inl 1)
  rw [qq_eq, a, b]; simp only [vv, Fintype.sum_sum_type, Fin.sum_univ_two, ext_l, ext_r, Fin.val_zero, Fin.val_one]; /-> ⊢ x (inl 0) • cr 0 + x (inl 1) • cr 1 + ∑ a₂, x (inr a₂) • e a₂ - x (inl 0) • cr 0 - x (inl 1) • cr 1 = ∑ s, x (inr s) • e s -/ abel
lemma vv_Q (x) : fQ (vv e x) (vv e x) = ∑ s, x (inr s)^2 := by
  rw [fQ_eq, vv_q F fam]; bil; /-> ⊢ ∑ x_1, x (inr x_1) * ∑ x_2, x (inr x_2) * (fS (e x_2)) (e x_1) = ∑ s, x (inr s) ^ 2 -/ simp [fam.on _ _, sq]
lemma pI (ξ) {τ : Type} (S : Finset τ) (u : τ → ℕ) (hu : ∀ t ∈ S, u t < 22) (b : τ → ℝ) : 2 * ∑ t ∈ S, b t * tT e (u t) ξ - ∑ t ∈ S, ∑ s ∈ S, b t * kp (u t) (u s) * b s ≤ dW e ξ := by
  have o : ON (ext2 e) := by first | exact fam.on2 F | exact fam.on2
  have o' (c : ℕ) (h : c < 2) r : fS (cr c) (ext2 e r) = if inl (Fin.ofNat 2 c) = r then 1 else 0 := by
    rw [← o]; /-> ⊢ (fS (cr c)) (ext2 e r) = (fS (ext2 e (inl (Fin.ofNat 2 c)))) (ext2 e r) -/ interval_cases c <;> rfl
  have := pairI F (xx e ξ) (fun c => vv e fun s => ξ (inl (Fin.ofNat 2 c)) s) (fun c => vv e fun s => ξ s (inl (Fin.ofNat 2 c)))
    (fun c h f => by unfold xx vv; bil; rw [sum_comm]; /-> c : ℕ;  h : c < 2;  f : V  ⊢ ∑ y, ∑ x, ξ x y * (gS ((tp (cr c)) f)) ((tp (ext2 e x)) (ext2 e y)) = ∑ x, ξ (inl (Fin.ofNat 2 c)) x * (fS f) (ext2 e x) -/ simp only [gS_tp, o' c h, ite_mul, mul_ite, one_mul, zero_mul, mul_zero, sum_ite_eq, mem_univ, if_true])
    (fun c h f => by unfold xx vv; bil; /-> c : ℕ;  h : c < 2;  f : V  ⊢ ∑ x, ∑ x_1, ξ x x_1 * (gS ((tp f) (cr c))) ((tp (ext2 e x)) (ext2 e x_1)) = ∑ x, ξ x (inl (Fin.ofNat 2 c)) * (fS f) (ext2 e x) -/ simp only [gS_tp, o' c h, mul_ite, mul_one, mul_zero, sum_ite_eq, mem_univ, if_true])
    (fun n => ∑ t ∈ S, if u t = n then b t else 0)
  have k (g : ℕ → ℝ) : ∑ n ∈ range 22, (∑ t ∈ S, if u t = n then b t else 0) * g n = ∑ t ∈ S, b t * g (u t) := by
    simp only [sum_mul]; rw [sum_comm]; /-> ⊢ ∑ y ∈ S, ∑ x ∈ range 22, (if u y = x then b y else 0) * g x = ∑ t ∈ S, b t * g (u t) -/ exact sum_congr rfl fun t h => by simp [hu t h]
  have t n : gS (Y2 n) (xx e ξ) = tT e n ξ := by unfold xx; bil; /-> ⊢ ∑ x, ∑ x_1, ξ x x_1 * (gS (Y2 n)) ((tp (ext2 e x)) (ext2 e x_1)) = tT e n ξ -/ rfl
  have k2 (g : ℕ → ℝ) : ∑ n ∈ range 22, g n * (∑ t ∈ S, if u t = n then b t else 0) = ∑ t ∈ S, g (u t) * b t := by simpa only [mul_comm] using k g
  simp only [qf_row, k, t, sum2] at this
  simp only [k2] at this
  simp only [dW, Fin.sum_univ_two, mul_assoc, ← mul_sum]; rw [le_sub_iff_add_le]; /-> ⊢ 2 * ∑ t ∈ S, b t * tT e (u t) ξ - ∑ x ∈ S, b x * ∑ i ∈ S, kp (u x) (u i) * b i + (((o1 e (fJ ↑0) fun s => ξ (inl 0) s) + o1 e (fJ ↑0) fun s => ξ s (inl 0)) + ((o1 e (fJ ↑1) fun s => ξ (inl 1) s) + o1 e (fJ ↑1) fun s => ξ s (inl 1))) ≤ o2 e ξ -/ exact this
lemma dW_pos (ξ) : 0 ≤ dW e ξ := by simpa using pI F fam ξ (∅ : Finset ℕ) id (by simp) 0
lemma tT_flip {k} (h : k < 11) (ξ) : tT e (2*k+1) ξ = tT e (2*k) fun r s => ξ s r := by
  unfold tT; rw [sum_comm]; /-> ⊢ ∑ y, ∑ x, ξ x y * ((YY (2 * k + 1)) (ext2 e x)) (ext2 e y) = ∑ r, ∑ s, (fun r s => ξ s r) r s * ((YY (2 * k)) (ext2 e r)) (ext2 e s) -/ simp only [YY_flip F h]
lemma pA (ξ : Ix κ → Ix κ → ℝ) (an : ∀ r s, ξ r s = -ξ s r) (n k : ℕ) (h : k+n ≤ 11) (b : ℕ → ℝ) : 4 * ∑ j ∈ range n, b j * tT e (2*(k+j)) ξ - qf n n (fun i j => kp2 (k+i) (k+j) (-1)) b b ≤ dW e ξ := by
  refine le_trans (le_of_eq ?_) (pI F fam ξ (range n ×ˢ range 2) (fun t => 2*(k+t.1)+t.2) (by simp; omega) fun t => b t.1 * (-1)^t.2)
  --> ⊢ … = 2 * ∑ t ∈ range n ×ˢ range 2, b t.1 * (-1) ^ t.2 * tT e (2 * (k + t.1) + t.2) ξ - ∑ t ∈ range n ×ˢ range 2, ∑ s ∈ range n ×ˢ range 2, b t.1 * (-1) ^ t.2 * kp (2 * (k + t.1) + t.2) (2 * (k + s.1) + s.2) * (b s.1 * (-1) ^ s.2)
  simp only [sum_product, sum2, qf, mul_sum, ← sum_add_distrib, add_zero]; congr 1
  --> ⊢ ∑ i ∈ range n, 4 * (b i * tT e (2 * (k + i)) ξ) = ∑ i ∈ range n, 2 * (b i * (-1) ^ 0 * tT e (2 * (k + i)) ξ + b i * (-1) ^ 1 * tT e (2 * (k + i) + 1) ξ)
  · refine sumc fun j hj => ?_
    --> j : ℕ;  hj : j < n
    --> ⊢ 4 * (b j * tT e (2 * (k + j)) ξ) = 2 * (b j * (-1) ^ 0 * tT e (2 * (k + j)) ξ + b j * (-1) ^ 1 * tT e (2 * (k + j) + 1) ξ)
    have : (tT e (2*(k+j)) fun r s => ξ s r) = -tT e (2*(k+j)) ξ := by
      simp only [tT, ← sum_neg_distrib]; /-> ⊢ ∑ x, ∑ x_1, ξ x_1 x * ((YY (2 * (k + j))) (ext2 e x)) (ext2 e x_1) = ∑ x, ∑ x_1, -(ξ x x_1 * ((YY (2 * (k + j))) (ext2 e x)) (ext2 e x_1)) -/ exact sum_congr rfl fun r _ => sum_congr rfl fun s _ => by rw [an]; /-> r : Ix κ;  x✝¹ : r ∈ univ;  s : Ix κ;  x✝ : s ∈ univ  ⊢ -ξ r s * ((YY (2 * (k + j))) (ext2 e r)) (ext2 e s) = -(ξ r s * ((YY (2 * (k + j))) (ext2 e r)) (ext2 e s)) -/ ring
    rw [tT_flip F fam (by omega), this]; /-> ⊢ 4 * (b j * tT e (2 * (k + j)) ξ) = 2 * (… + b j * (-1) ^ 1 * -tT e (2 * (k + j)) ξ) -/ ring
  --> ⊢ ∑ x ∈ range n, ∑ x_1 ∈ range n, b x * kp2 (k + x) (k + x_1) (-1) * b x_1 = ∑ x ∈ range n, ∑ x_1 ∈ range n, (b x * (-1) ^ 0 * kp (2 * (k + x)) (2 * (k + x_1)) * (b x_1 * (-1) ^ 0) + b x * (-1) ^ 0 * kp (2 * (k + x)) (2 * (k + x_1) + 1) * (b x_1 * (-1) ^ 1) + (b x * (-1) ^ 1 * kp (2 * (k + x) + 1) (2 * (k + x_1)) * (b x_1 * (-1) ^ 0) + b x * (-1) ^ 1 * kp (2 * (k + x) + 1) (2 * (k + x_1) + 1) * (b x_1 * (-1) ^ 1)))
  · exact sumc fun i _ => sumc fun j _ => by unfold kp2; /-> i : ℕ;  x✝¹ : i < n;  j : ℕ;  x✝ : j < n  ⊢ (long) -/ ring
lemma tT_split {h k : Fin 2} (n : h ≠ k) (u ξ) : tT e u ξ = ξ (inl h) (inl h) * YY u (cr h) (cr h) + ξ (inl h) (inl k) * YY u (cr h) (cr k) + ξ (inl k) (inl h) * YY u (cr k) (cr h) + ξ (inl k) (inl k) * YY u (cr k) (cr k) + ∑ s, ξ (inl h) (inr s) * YY u (cr h) (e s) + ∑ s, ξ (inl k) (inr s) * YY u (cr k) (e s) + ∑ s, ξ (inr s) (inl h) * YY u (e s) (cr h) + ∑ s, ξ (inr s) (inl k) * YY u (e s) (cr k) + tQ e u fun r s => ξ (inr r) (inr s) := by
  have q s : qq (e s) = e s := by simp [qq_eq, fam.pe]
  have y r s : YY u (e r) (e s) = yy u (e r) (e s) := by rw [← q r, ← q s, YY_qq F]
  simp only [tT, tQ, sumI n, ext_l, ext_r, sum_add_distrib, y]; ring
lemma dual2 {d} (hd : d < 6) (α : ℕ → ℝ) (x : κ → Ix κ → ℝ) (sy : ∀ s p, x s (inr p) = sg (9+d) * x p (inr s)) : -(qf (3*vs (9+d)+1) (3*vs (9+d)+1) (cost d) α α / 4) ≤ ∑ s, o1 e (fKK (occ (9+d)) + ex (9+d) • fQ) (x s) + 2 * ∑ j ∈ range (3*vs (9+d)+1), α j * tQ e (2*ik (zs (9+d)) (vs (9+d)) j) (fun r s => x s (inr r)) := by
  have := dual F fam hd (fun j => α j / 2) (fun s => vv e (x s)) (fun s p => by simp only [vv_r F fam]; /-> s p : κ  ⊢ x s (inr p) = sg (9 + d) * x p (inr s) -/ exact sy s p)
  --> this : (-qf (3 * vs (9 + d) + 1) (3 * vs (9 + d) + 1) (cost d) (fun j => α j / 2) fun j => α j / 2) ≤ ∑ s, (((fKK (occ (9 + d))) (vv e (x s))) (vv e (x s)) + ex (9 + d) * (fQ (vv e (x s))) (vv e (x s)) + 2 * ∑ j ∈ range (3 * vs (9 + d) + 1), α j / 2 * (((yy (2 * ik (zs (9 + d)) (vs (9 + d)) j)) (qq (vv e (x s)))) (e s) + sg (9 + d) * ((yy (2 * ik (zs (9 + d)) (vs (9 + d)) j)) (e s)) (qq (vv e (x s)))))
  refine le_trans (le_of_eq ?_) (this.trans (le_of_eq ?_))
  --> ⊢ … = -qf (3 * vs (9 + d) + 1) (3 * vs (9 + d) + 1) (cost d) (fun j => α j / 2) fun j => α j / 2
  · simp only [qf, sum_div]; congr 1; /-> ⊢ ∑ x ∈ range (3 * vs (9 + d) + 1), ∑ i ∈ range (3 * vs (9 + d) + 1), α x * cost d x i * α i / 4 = ∑ x ∈ range (3 * vs (9 + d) + 1), ∑ x_1 ∈ range (3 * vs (9 + d) + 1), α x / 2 * cost d x x_1 * (α x_1 / 2) -/ exact sumc fun i _ => sumc fun j _ => by ring
  rw [sum_add_distrib, ← mul_sum, sum_comm]; refine congrArg₂ _ rfl (congrArg _ (sumc fun j _ => ?_))
  --> j : ℕ;  x✝ : j < 3 * vs (9 + d) + 1
  --> ⊢ ∑ x_1, α j / 2 * (((yy …) (qq (vv e (x x_1)))) (e x_1) + sg (9 + d) * ((yy (2 * ik (zs (9 + d)) (vs (9 + d)) j)) (e x_1)) (qq (vv e (x x_1)))) = α j * tQ e (2 * ik (zs (9 + d)) (vs (9 + d)) j) fun r s => x s (inr r)
  unfold tQ; generalize yy _ = y
  --> y : BF V
  --> ⊢ ∑ x_1, α j / 2 * ((y (qq (vv e (x x_1)))) (e x_1) + sg (9 + d) * (y (e x_1)) (qq (vv e (x x_1)))) = α j * ∑ r, ∑ s, (fun r s => x s (inr r)) r s * (y (e r)) (e s)
  rw [← mul_sum, sum_add_distrib]; simp only [vv_q F fam]; bil
  --> ⊢ α j / 2 * (∑ x_1, ∑ x_2, x x_1 (inr x_2) * (y (e x_2)) (e x_1) + ∑ x_1, sg (9 + d) * ∑ x_2, x x_1 (inr x_2) * (y (e x_1)) (e x_2)) = α j * ∑ x_1, ∑ x_2, x x_2 (inr x_1) * (y (e x_1)) (e x_2)
  have : ∑ s, sg (9+d) * ∑ r, x s (inr r) * y (e s) (e r) = ∑ r, ∑ s, x s (inr r) * y (e r) (e s) := by
    simp only [mul_sum]; /-> ⊢ ∑ x_1, ∑ i, sg (9 + d) * (x x_1 (inr i) * (y (e x_1)) (e i)) = ∑ r, ∑ s, x s (inr r) * (y (e r)) (e s) -/ exact sum_congr rfl fun r _ => sum_congr rfl fun s _ => by rw [sy s r]; /-> r : κ;  x✝¹ : r ∈ univ;  s : κ;  x✝ : s ∈ univ  ⊢ sg (9 + d) * (x r (inr s) * (y (e r)) (e s)) = sg (9 + d) * x r (inr s) * (y (e r)) (e s) -/ ring
  rw [this, sum_comm]; /-> ⊢ α j / 2 * (∑ y_1, ∑ x_1, x x_1 (inr y_1) * (y (e y_1)) (e x_1) + ∑ r, ∑ s, x s (inr r) * (y (e r)) (e s)) = … -/ ring
omit F fam in
lemma para (K) (x y : κ → Ix κ → ℝ) : ∑ s, o1 e K (fun i => x s i + y s i) + ∑ s, o1 e K (fun i => x s i - y s i) = 2 * (∑ s, o1 e K (x s) + ∑ s, o1 e K (y s)) := by
  simp only [← sum_add_distrib, mul_sum]; refine sum_congr rfl fun s _ => ?_
  --> s : κ;  x✝ : s ∈ univ
  --> ⊢ ((o1 e K fun i => x s i + y s i) + o1 e K fun i => x s i - y s i) = 2 * (o1 e K (x s) + o1 e K (y s))
  have a : vv e (fun i => x s i + y s i) = vv e (x s) + vv e (y s) := by simp only [vv, add_smul, sum_add_distrib]
  have b : vv e (fun i => x s i - y s i) = vv e (x s) - vv e (y s) := by simp only [vv, sub_smul, sum_sub_distrib]
  simp only [o1, a, b]; bil; /-> ⊢ (K (vv e (x s))) (vv e (x s)) + (K (vv e (y s))) (vv e (x s)) + ((K (vv e (x s))) (vv e (y s)) + (K (vv e (y s))) (vv e (y s))) + ((K (vv e (x s))) (vv e (x s)) - (K (vv e (y s))) (vv e (x s)) - ((K (vv e (x s))) (vv e (y s)) - (K (vv e (y s))) (vv e (y s)))) = 2 * ((K (vv e (x s))) (vv e (x s)) + (K (vv e (y s))) (vv e (y s))) -/ ring
lemma holeV (h : Fin 2) (α : ℕ → ℝ) (x y z : κ → Ix κ → ℝ) (a : ∀ s p, x s (inr p) = -x p (inr s)) (b : ∀ s p, z s (inr p) = y p (inr s)) : -(qf 4 4 (cost (2+2*h)) α α / 8 + 3/8 * qf 4 4 (cost (3+2*h)) α α) ≤ ∑ s, o1 e (fKK (5+2*h)) (x s) + ∑ s, o1 e (fKK (5+2*h)) (y s) + ∑ s, o1 e (fKK (5+2*h)) (z s) + 2 * ∑ j ∈ range 4, α j * tQ e (2*(3+4*h+j)) (fun r s => x s (inr r)) + 2 * ∑ j ∈ range 4, α j * tQ e (2*(3+4*h+j)) (fun r s => y s (inr r)) := by
  have k : (sg (9+(2+2*h)) = 1 ∧ sg (9+(3+2*h)) = -1) ∧ vs (9+(2+2*h)) = 1 ∧ vs (9+(3+2*h)) = 1 ∧ zs (9+(2+2*h)) = h ∧ zs (9+(3+2*h)) = h ∧ ex (9+(2+2*h)) = 0 ∧ ex (9+(3+2*h)) = 0 ∧ occ (9+(2+2*h)) = 5+2*h ∧ occ (9+(3+2*h)) = 5+2*h := by fin_cases h <;> simp [sg, vs, zs, ex, occ]
  have A := dual2 F fam (d := 3+2*h) (by omega) α x (fun s p => by rw [k.1.2, a]; /-> s p : κ  ⊢ -x p (inr s) = -1 * x p (inr s) -/ ring)
  --> A : -(qf (3 * vs (9 + (3 + 2 * ↑h)) + 1) (3 * vs (9 + (3 + 2 * ↑h)) + 1) (cost (3 + 2 * ↑h)) α α / 4) ≤ ∑ s, o1 e (fKK (occ (9 + (3 + 2 * ↑h))) + ex (9 + (3 + 2 * ↑h)) • fQ) (x s) + 2 * ∑ j ∈ range (3 * vs (9 + (3 + 2 * ↑h)) + 1), α j * tQ e (2 * ik (zs (9 + (3 + 2 * ↑h))) (vs (9 + (3 + 2 * ↑h))) j) fun r s => x s (inr r)
  have B := dual2 F fam (d := 3+2*h) (by omega) α (fun s i => y s i - z s i) (fun s p => by simp only [k, b]; /-> s p : κ  ⊢ y s (inr p) - y p (inr s) = -1 * (y p (inr s) - y s (inr p)) -/ ring)
  --> B : -(qf (3 * vs (9 + (3 + 2 * ↑h)) + 1) (3 * vs (9 + (3 + 2 * ↑h)) + 1) (cost (3 + 2 * ↑h)) α α / 4) ≤ (∑ s, o1 e (fKK (occ (9 + (3 + 2 * ↑h))) + ex (9 + (3 + 2 * ↑h)) • fQ) fun i => y s i - z s i) + 2 * ∑ j ∈ range (3 * vs (9 + (3 + 2 * ↑h)) + 1), α j * tQ e (2 * ik (zs (9 + (3 + 2 * ↑h))) (vs (9 + (3 + 2 * ↑h))) j) fun r s => y s (inr r) - z s (inr r)
  have C := dual2 F fam (d := 2+2*h) (by omega) α (fun s i => y s i + z s i) (fun s p => by simp only [k, b]; /-> s p : κ  ⊢ y s (inr p) + y p (inr s) = 1 * (y p (inr s) + y s (inr p)) -/ ring)
  --> C : -(qf (3 * vs (9 + (2 + 2 * ↑h)) + 1) (3 * vs (9 + (2 + 2 * ↑h)) + 1) (cost (2 + 2 * ↑h)) α α / 4) ≤ (∑ s, o1 e (fKK (occ (9 + (2 + 2 * ↑h))) + ex (9 + (2 + 2 * ↑h)) • fQ) fun i => y s i + z s i) + 2 * ∑ j ∈ range (3 * vs (9 + (2 + 2 * ↑h)) + 1), α j * tQ e (2 * ik (zs (9 + (2 + 2 * ↑h))) (vs (9 + (2 + 2 * ↑h))) j) fun r s => y s (inr r) + z s (inr r)
  have Z (K : BF V) : K + (0:ℝ) • fQ = K := by ext; /-> x✝ y✝ : V  ⊢ ((K + 0 • fQ) x✝) y✝ = (K x✝) y✝ -/ simp
  simp only [k, Z, ik, one_ne_zero, if_false, Nat.reduceMul, Nat.reduceAdd] at A B C
  --> A : -(qf 4 4 (cost (3 + 2 * ↑h)) α α / 4) ≤ ∑ x_1, o1 e (fKK (5 + 2 * ↑h)) (x x_1) + 2 * ∑ x_1 ∈ range 4, α x_1 * tQ e (2 * (3 + 4 * ↑h + x_1)) fun r s => x s (inr r)
  --> B : -(qf 4 4 (cost (3 + 2 * ↑h)) α α / 4) ≤ (∑ x, o1 e (fKK (5 + 2 * ↑h)) fun i => y x i - z x i) + 2 * ∑ x ∈ range 4, α x * tQ e (2 * (3 + 4 * ↑h + x)) …
  --> C : -(qf 4 4 (cost (2 + 2 * ↑h)) α α / 4) ≤ (∑ x, o1 e (fKK (5 + 2 * ↑h)) fun i => y x i + z x i) + 2 * ∑ x ∈ range 4, α x * tQ e (2 * (3 + 4 * ↑h + x)) …
  have t1 u (f g : κ → κ → ℝ) (t : ℝ) : t * tQ e u (fun r s => f r s + g r s) = t * tQ e u f + t * tQ e u g := by simp only [tQ, add_mul, sum_add_distrib, mul_add]
  have t2 u (f g : κ → κ → ℝ) (t : ℝ) : t * tQ e u (fun r s => f r s - g r s) = t * tQ e u f - t * tQ e u g := by simp only [tQ, sub_mul, sum_sub_distrib, mul_sub]
  simp only [t1, t2, sum_add_distrib, sum_sub_distrib] at B C
  --> B : … ≤ … + 2 * ((∑ x ∈ range 4, α x * tQ e (2 * (3 + 4 * ↑h + x)) fun r s => y s (inr r)) - ∑ x ∈ range 4, α x * tQ e (2 * (3 + 4 * ↑h + x)) fun r s => z s (inr r))
  --> C : … ≤ … + 2 * ((∑ x ∈ range 4, α x * tQ e (2 * (3 + 4 * ↑h + x)) fun r s => y s (inr r)) + ∑ x ∈ range 4, α x * tQ e (2 * (3 + 4 * ↑h + x)) fun r s => z s (inr r))
  linarith [para (e := e) (fKK (5+2*h)) y z]
lemma holeC (h : Fin 2) (f : κ → ℝ) (x y : κ → κ → Ix κ → ℝ) (a : ∀ r p i, y r p i = -y p r i) (b : ∀ r p s, x s p (inr r) = y r p (inr s)) : -(cost h 0 0 / 8 * ∑ p, f p^2) ≤ ∑ p, ∑ s, o1 e (fK (2+4*h)) (x s p) + 1/2 * ∑ p, ∑ r, o1 e (fK (2+4*h)) (y r p) + gx2 h * ∑ p, ∑ r, ∑ s, y r p (inr s)^2 + ∑ p, f p * (tQ e (2*h) (fun r s => y r p (inr s)) + tQ e (2*h) (fun r s => y s p (inr r))) := by
  obtain ⟨t, g, hg, ht, hf⟩ : ∃ (t : ℝ) (g : κ → ℝ), ∑ p, g p^2 ≤ 1 ∧ ∑ p, f p^2 = t^2 ∧ ∀ p, f p = t * g p := by
    have n : 0 ≤ ∑ p, f p^2 := by positivity
    refine ⟨√(∑ p, f p^2), fun p => f p / √(∑ p, f p^2), ?_, (sq_sqrt n).symm, fun p => ?_⟩
    --> ⊢ ∑ p, (fun p => f p / √(∑ p, f p ^ 2)) p ^ 2 ≤ 1
    · simp only [div_pow, ← sum_div, sq_sqrt n]; /-> ⊢ (∑ i, f i ^ 2) / ∑ p, f p ^ 2 ≤ 1 -/ exact div_self_le_one _
    --> p : κ  ⊢ f p = √(∑ p, f p ^ 2) * (fun p => f p / √(∑ p, f p ^ 2)) p
    · by_cases z : √(∑ p, f p^2) = 0
      --> z : √(∑ p, f p ^ 2) = 0
      · rw [z, zero_mul]; rw [sqrt_eq_zero n, sum_eq_zero_iff_of_nonneg (fun _ _ => sq_nonneg _)] at z; /-> z : ∀ i ∈ univ, f i ^ 2 = 0  ⊢ f p = 0 -/ simpa using z p (mem_univ _)
      --> z : ¬√(∑ p, f p ^ 2) = 0
      · field_simp
  have k : sg (9+h) = 1 ∧ vs (9+h) = 0 ∧ zs (9+h) = h ∧ ex (9+h) = gx2 h ∧ occ (9+h) = 2+4*h := by fin_cases h <;> simp [sg, vs, zs, ex, occ]
  have kk : fKK (2+4*h) = fK (2+4*h) := by ext; /-> x✝ y✝ : V  ⊢ ((fKK (2 + 4 * ↑h)) x✝) y✝ = ((fK (2 + 4 * ↑h)) x✝) y✝ -/ fin_cases h <;> simp [fKK, fl]
  have po u : 0 ≤ fK (2+4*h) u u := kk ▸ certP F (by omega) u
  have gp : 0 ≤ gx2 h := by have := F.2.2.2.2.2.2.2.2.2.2.1; rcases (by omega : h.1 = 0 ∨ h.1 = 1) with k | k <;> rw [k]; /-> this : Numerics.kk 0 = Numerics.kk 3 ∧ Numerics.kk 1 = Numerics.kk 3 ∧ 0 ≤ gx2 0 ∧ 0 ≤ gx2 1 ∧ ∀ d < 6, 0 < th (9 + d) ∧ ∀ l < nL, own (9 + d) l ≤ 3 * vs (9 + d);  k : ↑h = 0  ⊢ 0 ≤ gx2 0 -/ exacts [this.2.2.1, this.2.2.2.1]
  have qp u : 0 ≤ gx2 h * fQ u u := mul_nonneg gp (fS_pos _)
  let X s i := ∑ p, g p * x s p i
  let Y s i := ∑ p, g p * y s p i
  have xy r s : X s (inr r) = Y r (inr s) := by simp only [X, Y, b]
  have l (x : κ → Ix κ → ℝ) : ∑ p, g p • vv e (x p) = vv e fun i => ∑ p, g p * x p i := by
    simp only [vv, smul_sum, sum_smul, mul_smul]; /-> ⊢ ∑ p, ∑ x_1, g p • x p x_1 • ext2 e x_1 = ∑ x_1, ∑ x_2, g x_2 • x x_2 x_1 • ext2 e x_1 -/ exact sum_comm
  have A : ∑ s, o1 e (fK (2+4*h)) (X s) ≤ ∑ p, ∑ s, o1 e (fK (2+4*h)) (x s p) := by
    rw [sum_comm]; refine sum_le_sum fun s _ => ?_
    --> s : κ;  x✝ : s ∈ univ  ⊢ o1 e (fK (2 + 4 * ↑h)) (X s) ≤ ∑ x_1, o1 e (fK (2 + 4 * ↑h)) (x s x_1)
    have := bessel1 _ po hg fun p => vv e (x s p); /-> this : ((fK (2 + 4 * ↑h)) (∑ p, g p • vv e (x s p))) (∑ p, g p • vv e (x s p)) ≤ ∑ p, ((fK (2 + 4 * ↑h)) (vv e (x s p))) (vv e (x s p)) -/ rwa [l] at this
  have oq (c : ℝ) x : o1 e (fK (2+4*h) + c • fQ) x = o1 e (fK (2+4*h)) x + c * ∑ s, x (inr s)^2 := by rw [← vv_Q F fam]; /-> ⊢ o1 e (fK (2 + 4 * ↑h) + c • fQ) x = o1 e (fK (2 + 4 * ↑h)) x + c * (fQ (vv e x)) (vv e x) -/ rfl
  have B : 2 * ∑ r, o1 e (fK (2+4*h) + (2*gx2 h) • fQ) (Y r) ≤ ∑ p, ∑ r, o1 e (fK (2+4*h) + (2*gx2 h) • fQ) (y r p) := by
    rw [sum_comm]
    --> ⊢ … ≤ ∑ y_1, ∑ x, o1 e … (y y_1 x)
    exact bessel2 _ (fun u => by bil; linarith [po u, qp u]) hg (fun r p => vv e (y r p)) (fun r p => by simp only [vv, a r p, neg_smul, sum_neg_distrib]) (fun r => vv e (Y r)) fun r => l _
  have C := dual2 F fam (d := h) (by omega) (fun _ => t) (fun s i => X s i + Y s i) (fun s p => by simp only [k, xy]; /-> s p : κ  ⊢ Y p (inr s) + Y s (inr p) = 1 * (Y s (inr p) + Y p (inr s)) -/ ring)
  --> C : -((qf (3 * vs (9 + ↑h) + 1) (3 * vs (9 + ↑h) + 1) (cost ↑h) (fun x => t) fun x => t) / 4) ≤ (∑ s, o1 e (fKK (occ (9 + ↑h)) + ex (9 + ↑h) • fQ) fun i => X s i + Y s i) + 2 * ∑ j ∈ range (3 * vs (9 + ↑h) + 1), t * tQ e (2 * ik (zs (9 + ↑h)) (vs (9 + ↑h)) j) fun r s => X s (inr r) + Y s (inr r)
  simp only [k, kk, ik, if_true, mul_zero, zero_add, qf, sum_range_one] at C
  --> C : -(t * cost (↑h) 0 0 * t / 4) ≤ (∑ x, o1 e (fK (2 + 4 * ↑h) + gx2 ↑h • fQ) fun i => X x i + Y x i) + 2 * (t * tQ e (2 * ↑h) …)
  have D := para (e := e) (fK (2+4*h) + gx2 h • fQ) X Y
  --> D : ((∑ s, o1 e (fK (2 + 4 * ↑h) + gx2 ↑h • fQ) fun i => X s i + Y s i) + ∑ s, o1 e (fK (2 + 4 * ↑h) + gx2 ↑h • fQ) fun i => X s i - Y s i) = 2 * (∑ s, o1 e (fK (2 + 4 * ↑h) + gx2 ↑h • fQ) (X s) + ∑ s, o1 e (fK (2 + 4 * ↑h) + gx2 ↑h • fQ) (Y s))
  have E : 0 ≤ ∑ s, o1 e (fK (2+4*h) + gx2 h • fQ) (fun i => X s i - Y s i) := sum_nonneg fun s _ => add_nonneg (po _) (qp _)
  have G : t * tQ e (2*h) (fun r s => X s (inr r) + Y s (inr r)) = ∑ p, f p * (tQ e (2*h) (fun r s => y r p (inr s)) + tQ e (2*h) (fun r s => y s p (inr r))) := by
    simp only [xy]; simp only [tQ, Y, hf, ← sum_add_distrib, sum_mul, mul_sum]; symm
    --> ⊢ ∑ x, ∑ x_1, ∑ i, t * g x * (y x_1 x (inr i) * ((yy (2 * ↑h)) (e x_1)) (e i) + y i x (inr x_1) * ((yy (2 * ↑h)) (e x_1)) (e i)) = ∑ x, ∑ x_1, ∑ i, t * ((g i * y x i (inr x_1) + g i * y x_1 i (inr x)) * ((yy (2 * ↑h)) (e x)) (e x_1))
    rw [sum_comm]; refine sum_congr rfl fun r _ => ?_
    --> r : κ;  x✝ : r ∈ univ
    --> ⊢ ∑ x, ∑ i, t * g x * (y r x (inr i) * ((yy (2 * ↑h)) (e r)) (e i) + y i x (inr r) * ((yy (2 * ↑h)) (e r)) (e i)) = ∑ x, ∑ i, t * ((g i * y r i (inr x) + g i * y x i (inr r)) * ((yy (2 * ↑h)) (e r)) (e x))
    rw [sum_comm]; /-> ⊢ ∑ y_1, ∑ x, t * g x * (y r x (inr y_1) * ((yy (2 * ↑h)) (e r)) (e y_1) + y y_1 x (inr r) * ((yy (2 * ↑h)) (e r)) (e y_1)) = … -/ exact sum_congr rfl fun r _ => sum_congr rfl fun r _ => by ring
  simp only [oq, sum_add_distrib, ← mul_sum] at B C D E
  --> B : 2 * (∑ x, o1 e (fK (2 + 4 * ↑h)) (Y x) + 2 * gx2 ↑h * ∑ i, ∑ s, Y i (inr s) ^ 2) ≤ ∑ x, ∑ x_1, o1 e (fK (2 + 4 * ↑h)) (y x_1 x) + 2 * gx2 ↑h * ∑ i, ∑ i_1, ∑ s, y i_1 i (inr s) ^ 2
  --> C : -(t * cost (↑h) 0 0 * t / 4) ≤ (∑ x, o1 e (fK (2 + 4 * ↑h)) fun i => X x i + Y x i) + gx2 ↑h * ∑ i, ∑ s, (X i (inr s) + Y i (inr s)) ^ 2 + …
  --> D : (∑ x, o1 e (fK (2 + 4 * ↑h)) fun i => X x i + Y x i) + gx2 ↑h * ∑ i, ∑ s, (X i (inr s) + Y i (inr s)) ^ 2 + ((∑ x, o1 e (fK (2 + 4 * ↑h)) fun i => X x i - Y x i) + gx2 ↑h * ∑ i, ∑ s, (X i (inr s) - Y i (inr s)) ^ 2) = 2 * (∑ x, o1 e (fK (2 + 4 * ↑h)) (X x) + gx2 ↑h * ∑ i, ∑ s, X i (inr s) ^ 2 + (∑ x, o1 e (fK (2 + 4 * ↑h)) (Y x) + gx2 ↑h * ∑ i, ∑ s, Y i (inr s) ^ 2))
  --> E : 0 ≤ (∑ x, o1 e (fK (2 + 4 * ↑h)) fun i => X x i - Y x i) + gx2 ↑h * ∑ i, ∑ s, (X i (inr s) - Y i (inr s)) ^ 2
  have H : ∑ s, ∑ r, X s (inr r)^2 = ∑ r, ∑ s, Y r (inr s)^2 := by rw [sum_comm]; /-> ⊢ ∑ y, ∑ x, X x (inr y) ^ 2 = ∑ r, ∑ s, Y r (inr s) ^ 2 -/ simp only [xy]
  rw [H] at D; rw [ht]; /-> D : … = 2 * (∑ x, o1 e (fK (2 + 4 * ↑h)) (X x) + gx2 ↑h * ∑ r, ∑ s, Y r (inr s) ^ 2 + …)  ⊢ -(cost (↑h) 0 0 / 8 * t ^ 2) ≤ … -/ linarith
variable {c : Ix κ → Ix κ → Ix κ → Ix κ → Ix κ → ℝ} (A : Anti c)
include A
lemma secV {h k : Fin 2} (n : h ≠ k) (α : ℕ → ℝ) :
    2 * ∑ j ∈ range 4, α j * (2 * ∑ s, c (inl h) (inl k) (inr s) (inl h) (inl k) * YY (2*(3+4*h+j)) (cr h) (e s) - ∑ s, c (inl h) (inl k) (inr s) (inl h) (inl k) * YY (2*(3+4*h+j)) (e s) (cr h)) - qf 4 4 (fun i j => kp (2*(3+4*h+i)) (2*(3+4*h+j)) + 1/2 * kp2 (3+4*h+i) (3+4*h+j) (-1) + 1/8 * cost (2+2*h) i j + 3/8 * cost (3+2*h) i j) α α ≤
    ∑ p, o1 e (fK (5+2*h)) (fun i => c i (inl k) (inr p) (inl h) (inl k)) + ∑ p, o1 e (fK (5+2*h)) (fun i => c (inl h) (inl k) (inr p) i (inl k)) + ∑ p, o1 e (fK (5+2*h)) (fun i => c (inl h) (inl k) i (inr p) (inl k))
    + 2 * ∑ p, c (inl h) (inl k) (inr p) (inl h) (inl k) * (fS (rhoT h) (vv e fun i => c i (inl k) (inr p) (inl h) (inl k)) + fS (rhoT h) (vv e fun i => c (inl h) (inl k) (inr p) i (inl k)))
    + dW e (fun r s => c (inl h) (inl k) s r (inl k)) + 1/2 * dW e (fun r s => c r (inl k) s (inl h) (inl k)) := by
  have a := holeV F fam h α (fun p i => c i (inl k) (inr p) (inl h) (inl k)) (fun p i => c (inl h) (inl k) (inr p) i (inl k)) (fun p i => c (inl h) (inl k) i (inr p) (inl k)) (fun _ _ => A.s4 ..) (fun _ _ => rfl)
  have b := pA F fam (fun r s => c r (inl k) s (inl h) (inl k)) (fun _ _ => A.s4 ..) 4 (3+4*h) (by omega) α
  --> b : (4 * ∑ j ∈ range 4, α j * tT e (2 * (3 + 4 * ↑h + j)) fun r s => c r (inl k) s (inl h) (inl k)) - qf 4 4 (fun i j => kp2 (3 + 4 * ↑h + i) (3 + 4 * ↑h + j) (-1)) α α ≤ dW e fun r s => c r (inl k) s (inl h) (inl k)
  have d := pI F fam (fun r s => c (inl h) (inl k) s r (inl k)) (range 4) (fun j => 2*(3+4*h+j)) (by simp; omega) α
  --> d : (2 * ∑ t ∈ range 4, α t * tT e (2 * (3 + 4 * ↑h + t)) fun r s => c (inl h) (inl k) s r (inl k)) - ∑ t ∈ range 4, ∑ s ∈ range 4, α t * kp (2 * (3 + 4 * ↑h + t)) (2 * (3 + 4 * ↑h + s)) * α s ≤ dW e fun r s => c (inl h) (inl k) s r (inl k)
  have K x : o1 e (fKK (5+2*h)) x = o1 e (fK (5+2*h)) x + 2 * (x (inl h) * fS (rhoT h) (vv e x)) := by
    rw [← vv_l F fam h x]; /-> ⊢ o1 e (fKK (5 + 2 * ↑h)) x = o1 e (fK (5 + 2 * ↑h)) x + 2 * ((fS (cr ↑h)) (vv e x) * (fS (rhoT ↑h)) (vv e x)) -/ fin_cases h <;> simp [o1, fKK, fl, rk_eq]
  simp only [K, A.z4, zero_mul, mul_zero, add_zero, sum_add_distrib, ← mul_sum] at a
  simp only [tT_split F fam n, A.z1, A.z2, A.z3, A.z4, fun s => A.s4 (inr s) (inl h), zero_mul, neg_mul, sum_neg_distrib, sum_const_zero] at b d
  --> b : 4 * ∑ x ∈ range 4, α x * (0 + 0 + 0 + 0 + ∑ s, c (inl h) (inl k) (inr s) (inl h) (inl k) * ((YY (2 * (3 + 4 * ↑h + x))) (cr ↑h)) (e s) + 0 + -∑ x_1, c (inl h) (inl k) (inr x_1) (inl h) (inl k) * ((YY (2 * (3 + 4 * ↑h + x))) (e x_1)) (cr ↑h) + 0 + tQ e (2 * (3 + 4 * ↑h + x)) fun r s => c (inr r) (inl k) (inr s) (inl h) (inl k)) - … ≤ …
  --> d : 2 * ∑ x ∈ range 4, α x * (0 + 0 + 0 + 0 + ∑ s, c (inl h) (inl k) (inr s) (inl h) (inl k) * ((YY (2 * (3 + 4 * ↑h + x))) (cr ↑h)) (e s) + 0 + 0 + 0 + tQ e (2 * (3 + 4 * ↑h + x)) fun r s => c (inl h) (inl k) (inr s) (inr r) (inl k)) - … ≤ …
  simp only [mul_add (c _ _ _ _ _), sum_add_distrib]
  --> ⊢ … ≤ (… + 2 * (∑ x, c (inl h) (inl k) (inr x) (inl h) (inl k) * (fS (rhoT ↑h)) (vv e fun i => c i (inl k) (inr x) (inl h) (inl k)) + ∑ x, c (inl h) (inl k) (inr x) (inl h) (inl k) * (fS (rhoT ↑h)) (vv e fun i => c (inl h) (inl k) (inr x) i (inl k))) + …) + …
  simp only [qf, sum_range_succ, sum_range_zero] at a b d ⊢
  linarith
set_option hygiene false in
local notation "𝐚" => (inl 0 : Ix κ)
set_option hygiene false in
local notation "𝐛" => (inl 1 : Ix κ)
lemma secC (p : κ) : (c0 + cost 0 0 0/8 + cost 1 0 0/8) * c 𝐚 𝐛 (inr p) 𝐚 𝐛^2
    + 2 * (c 𝐚 𝐛 (inr p) 𝐚 𝐛 * (fS (rhoT 0) (vv e fun i => c i 𝐛 (inr p) 𝐚 𝐛) + fS (rhoT 0) (vv e fun i => c 𝐚 𝐛 (inr p) i 𝐛)))
    + 2 * (c 𝐚 𝐛 (inr p) 𝐚 𝐛 * (fS (rhoT 1) (vv e fun i => c i 𝐚 (inr p) 𝐛 𝐚) + fS (rhoT 1) (vv e fun i => c 𝐛 𝐚 (inr p) i 𝐚)))
    + c 𝐚 𝐛 (inr p) 𝐚 𝐛 * (tQ e 0 (fun r s => c (inr r) 𝐛 (inr p) (inr s) 𝐛) + tQ e 0 (fun r s => c (inr s) 𝐛 (inr p) (inr r) 𝐛))
    + c 𝐚 𝐛 (inr p) 𝐚 𝐛 * (tQ e 2 (fun r s => c (inr r) 𝐚 (inr p) (inr s) 𝐚) + tQ e 2 (fun r s => c (inr s) 𝐚 (inr p) (inr r) 𝐚)) ≤
    dW e (fun r s => c r 𝐛 (inr p) s 𝐛) + dW e (fun r s => c r 𝐚 (inr p) s 𝐚) + dW e (fun r s => c r 𝐛 (inr p) 𝐚 s) + dW e (fun r s => c 𝐚 s (inr p) r 𝐛) + 1/2 * dW e (fun r s => c r s (inr p) 𝐚 𝐛) + 1/2 * dW e (fun r s => c 𝐚 𝐛 (inr p) r s)
    + g11/2 * (∑ r, ∑ s, c (inr r) 𝐛 (inr p) 𝐚 (inr s)^2 + ∑ r, ∑ s, c 𝐚 (inr s) (inr p) (inr r) 𝐛^2 + ∑ r, ∑ s, c 𝐚 𝐛 (inr p) (inr r) (inr s)^2) + g11/6 * ∑ r, ∑ s, c (inr r) (inr s) (inr p) 𝐚 𝐛^2 := by
  have S k (hk : k < 11) ξ (t : ℝ) : t * (tT e (2*k) ξ + tT e (2*k) fun r s => ξ s r) - t^2 * kp2 k k 1/4 ≤ dW e ξ := by
    have := pI F fam ξ (range 2) (fun j => 2*k+j) (by simp; omega) fun _ => t/2
    --> this : 2 * ∑ t_1 ∈ range 2, t / 2 * tT e (2 * k + t_1) ξ - ∑ t_1 ∈ range 2, ∑ s ∈ range 2, t / 2 * kp (2 * k + t_1) (2 * k + s) * (t / 2) ≤ dW e ξ
    simp only [sum2, add_zero, tT_flip F fam hk] at this; unfold kp2; /-> this : 2 * (t / 2 * tT e (2 * k) ξ + t / 2 * tT e (2 * k) fun r s => ξ s r) - (t / 2 * kp (2 * k) (2 * k) * (t / 2) + t / 2 * kp (2 * k) (2 * k + 1) * (t / 2) + (t / 2 * kp (2 * k + 1) (2 * k) * (t / 2) + t / 2 * kp (2 * k + 1) (2 * k + 1) * (t / 2))) ≤ dW e ξ  ⊢ … - t ^ 2 * (kp (2 * k) (2 * k) + 1 * kp (2 * k) (2 * k + 1) + 1 * kp (2 * k + 1) (2 * k) + kp (2 * k + 1) (2 * k + 1)) / 4 ≤ dW e ξ -/ linarith
  have P ξ (t : ℝ) := pI F fam ξ (range 1) (fun _ => 4) (by simp) fun _ => t
  --> P : ∀ (ξ : Ix κ → Ix κ → ℝ) (t : ℝ), 2 * ∑ t_1 ∈ range 1, t * tT e 4 ξ - ∑ t_1 ∈ range 1, ∑ s ∈ range 1, t * kp 4 4 * t ≤ dW e ξ
  obtain ⟨f, hf⟩ : ∃ f, c 𝐚 𝐛 (inr p) 𝐚 𝐛 = f := ⟨_, rfl⟩
  have a1 := S 0 (by simp) (fun r s => c r 𝐛 (inr p) s 𝐛) f
  --> a1 : f * ((tT e (2 * 0) fun r s => c r (inl 1) (inr p) s (inl 1)) + tT e (2 * 0) fun r s => c s (inl 1) (inr p) r (inl 1)) - f ^ 2 * kp2 0 0 1 / 4 ≤ dW e fun r s => c r (inl 1) (inr p) s (inl 1)
  have a2 := S 1 (by simp) (fun r s => c r 𝐚 (inr p) s 𝐚) f
  --> a2 : f * ((tT e (2 * 1) fun r s => c r (inl 0) (inr p) s (inl 0)) + tT e (2 * 1) fun r s => c s (inl 0) (inr p) r (inl 0)) - f ^ 2 * kp2 1 1 1 / 4 ≤ dW e fun r s => c r (inl 0) (inr p) s (inl 0)
  have a3 := P (fun r s => c r 𝐛 (inr p) 𝐚 s) f
  --> a3 : (2 * ∑ t ∈ range 1, f * tT e 4 fun r s => c r (inl 1) (inr p) (inl 0) s) - ∑ t ∈ range 1, ∑ s ∈ range 1, f * kp 4 4 * f ≤ dW e fun r s => c r (inl 1) (inr p) (inl 0) s
  have a4 := P (fun r s => c 𝐚 s (inr p) r 𝐛) f
  --> a4 : (2 * ∑ t ∈ range 1, f * tT e 4 fun r s => c (inl 0) s (inr p) r (inl 1)) - ∑ t ∈ range 1, ∑ s ∈ range 1, f * kp 4 4 * f ≤ dW e fun r s => c (inl 0) s (inr p) r (inl 1)
  have a5 := pA F fam (fun r s => c r s (inr p) 𝐚 𝐛) (fun _ _ => A.s1 ..) 1 2 (by simp) fun _ => f
  --> a5 : ((4 * ∑ j ∈ range 1, f * tT e (2 * (2 + j)) fun r s => c r s (inr p) (inl 0) (inl 1)) - qf 1 1 (fun i j => kp2 (2 + i) (2 + j) (-1)) (fun x => f) fun x => f) ≤ dW e fun r s => c r s (inr p) (inl 0) (inl 1)
  have a6 := pA F fam (fun r s => c 𝐚 𝐛 (inr p) r s) (fun _ _ => A.s3 ..) 1 2 (by simp) fun _ => f
  --> a6 : ((4 * ∑ j ∈ range 1, f * tT e (2 * (2 + j)) fun r s => c (inl 0) (inl 1) (inr p) r s) - qf 1 1 (fun i j => kp2 (2 + i) (2 + j) (-1)) (fun x => f) fun x => f) ≤ dW e fun r s => c (inl 0) (inl 1) (inr p) r s
  have b3 := yqq_le F fam (fun r s => c (inr r) 𝐛 (inr p) 𝐚 (inr s)) (2*f)
  --> b3 : -((2 * f) ^ 2 * yqq / g11) ≤ g11 * ∑ r, ∑ s, c (inr r) (inl 1) (inr p) (inl 0) (inr s) ^ 2 + 2 * (2 * f) * ∑ r, ∑ s, c (inr r) (inl 1) (inr p) (inl 0) (inr s) * ((yy 4) (e r)) (e s)
  have b4 := yqq_le F fam (fun r s => c 𝐚 (inr s) (inr p) (inr r) 𝐛) (2*f)
  --> b4 : -((2 * f) ^ 2 * yqq / g11) ≤ g11 * ∑ r, ∑ s, c (inl 0) (inr s) (inr p) (inr r) (inl 1) ^ 2 + 2 * (2 * f) * ∑ r, ∑ s, c (inl 0) (inr s) (inr p) (inr r) (inl 1) * ((yy 4) (e r)) (e s)
  have b5 := yqq_le F fam (fun r s => c (inr r) (inr s) (inr p) 𝐚 𝐛) (6*f)
  --> b5 : -((6 * f) ^ 2 * yqq / g11) ≤ g11 * ∑ r, ∑ s, c (inr r) (inr s) (inr p) (inl 0) (inl 1) ^ 2 + 2 * (6 * f) * ∑ r, ∑ s, c (inr r) (inr s) (inr p) (inl 0) (inl 1) * ((yy 4) (e r)) (e s)
  have b6 := yqq_le F fam (fun r s => c 𝐚 𝐛 (inr p) (inr r) (inr s)) (2*f)
  --> b6 : -((2 * f) ^ 2 * yqq / g11) ≤ g11 * ∑ r, ∑ s, c (inl 0) (inl 1) (inr p) (inr r) (inr s) ^ 2 + 2 * (2 * f) * ∑ r, ∑ s, c (inl 0) (inl 1) (inr p) (inr r) (inr s) * ((yy 4) (e r)) (e s)
  have y1 : ∀ f g, YY 1 f g = YY 0 g f := YY_flip F (k := 0) (by simp)
  have y3 : ∀ f g, YY 3 f g = YY 2 g f := YY_flip F (k := 1) (by simp)
  have y5 : ∀ f g, YY 5 f g = YY 4 g f := YY_flip F (k := 2) (by simp)
  simp (disch := omega) only [c0, Ycc_eq F, rhoT_eq F, sum2, vv_q F fam]
  simp only [fw, fk, Nat.reduceLT, Nat.reduceEqDiff, if_true, if_false, Nat.reduceMul, Nat.reduceAdd, y1, y3, y5, zero_ne_one, one_ne_zero]
  bil
  simp only [tT_split F fam (show (0:Fin 2) ≠ 1 by simp), tQ, qf, sum_range_one, Nat.reduceMul, Nat.reduceAdd, Fin.val_zero, Fin.val_one, A.z1, A.z3, A.s1 𝐛 𝐚, A.s3 𝐛 𝐚, fun s h => A.s1 (inr s) (inl h), fun s h => A.s3 (inr s) (inl h), zero_mul, neg_mul, sum_neg_distrib, sum_const_zero, neg_neg, neg_sq, hf] at a1 a2 a3 a4 a5 a6 b3 b4 b5 b6 ⊢
  --> a3 : 2 * (f * (0 + f * ((YY 4) (cr 0)) (cr 1) + 0 + 0 + ∑ x, c (inl 0) (inl 1) (inr p) (inl 0) (inr x) * ((YY 4) (cr 0)) (e x) + 0 + 0 + -∑ x, c (inl 1) (inr x) (inr p) (inl 0) (inl 1) * ((YY 4) (e x)) (cr 1) + -∑ x, ∑ x_1, c (inl 1) (inr x) (inr p) (inl 0) (inr x_1) * ((yy 4) (e x)) (e x_1))) - f * kp 4 4 * f ≤ …
  --> a4 : 2 * (f * (0 + f * ((YY 4) (cr 0)) (cr 1) + 0 + 0 + ∑ x, c (inl 0) (inr x) (inr p) (inl 0) (inl 1) * ((YY 4) (cr 0)) (e x) + 0 + 0 + -∑ x, c (inl 0) (inl 1) (inr p) (inl 1) (inr x) * ((YY 4) (e x)) (cr 1) + -∑ x, ∑ x_1, c (inl 0) (inr x_1) (inr p) (inl 1) (inr x) * ((yy 4) (e x)) (e x_1))) - f * kp 4 4 * f ≤ …
  --> b3 : -((2 * f) ^ 2 * yqq / g11) ≤ g11 * ∑ x, ∑ x_1, c (inl 1) (inr x) (inr p) (inl 0) (inr x_1) ^ 2 + 2 * (2 * f) * -∑ x, ∑ x_1, c (inl 1) (inr x) (inr p) (inl 0) (inr x_1) * ((yy 4) (e x)) (e x_1)
  --> b4 : -((2 * f) ^ 2 * yqq / g11) ≤ g11 * ∑ x, ∑ x_1, c (inl 0) (inr x_1) (inr p) (inl 1) (inr x) ^ 2 + 2 * (2 * f) * -∑ x, ∑ x_1, c (inl 0) (inr x_1) (inr p) (inl 1) (inr x) * ((yy 4) (e x)) (e x_1)
  --> ⊢ (long)
  linear_combination a1 + a2 + a3 + a4 + (1/2)*a5 + (1/2)*a6 + (1/2)*b3 + (1/2)*b4 + (1/6)*b5 + (1/2)*b6
end Numerics
end

noncomputable section
namespace Numerics
open MeasureTheory Finset Real
open Sum
section
variable {ι : Type} [Fintype ι]
theorem pm3 {f g : ι → ι → ι → ℝ} (σ : ι → ι → ι → ι×ι×ι) (h : ∀ a b c, f a b c = g (σ a b c).1 (σ a b c).2.1 (σ a b c).2.2) (i : Function.Injective fun x : ι×ι×ι => σ x.1 x.2.1 x.2.2 := by rintro ⟨_,_,_⟩ ⟨_,_,_⟩; simp +contextual) : ∑ a, ∑ b, ∑ c, f a b c = ∑ a, ∑ b, ∑ c, g a b c := by
  simp only [← Fintype.sum_prod_type']
  --> ⊢ ∑ x, f x.1 x.2.1 x.2.2 = ∑ x, g x.1 x.2.1 x.2.2
  exact Fintype.sum_bijective _ i.bijective_of_finite _ _ fun x => h _ _ _
theorem pm4 {f g : ι → ι → ι → ι → ℝ} (σ : ι → ι → ι → ι → ι×ι×ι×ι) (h : ∀ a b c d, f a b c d = g (σ a b c d).1 (σ a b c d).2.1 (σ a b c d).2.2.1 (σ a b c d).2.2.2) (i : Function.Injective fun x : ι×ι×ι×ι => σ x.1 x.2.1 x.2.2.1 x.2.2.2 := by rintro ⟨_,_,_,_⟩ ⟨_,_,_,_⟩; simp +contextual) : ∑ a, ∑ b, ∑ c, ∑ d, f a b c d = ∑ a, ∑ b, ∑ c, ∑ d, g a b c d := by
  simp only [← Fintype.sum_prod_type']
  --> ⊢ ∑ x, f x.1 x.2.1 x.2.2.1 x.2.2.2 = ∑ x, g x.1 x.2.1 x.2.2.1 x.2.2.2
  exact Fintype.sum_bijective _ i.bijective_of_finite _ _ fun x => h _ _ _ _
lemma rot4 (f : ι → ι → ι → ι → ι → ℝ) : ∑ j, ∑ k, ∑ l, ∑ m, ∑ i, f i j k l m = ∑ i, ∑ j, ∑ k, ∑ l, ∑ m, f i j k l m := by
  symm; rw [sum_comm]; refine sum_congr rfl fun j _ => ?_
  --> j : ι;  x✝ : j ∈ univ  ⊢ ∑ x, ∑ k, ∑ l, ∑ m, f x j k l m = ∑ k, ∑ l, ∑ m, ∑ i, f i j k l m
  exact pm4 (fun i k l m => (k,l,m,i)) fun _ _ _ _ => rfl
end
variable (F : Facts) {κ : Type} [Fintype κ] [DecidableEq κ] {e : κ → V} (fam : Fam e)
local notation "𝔞" => (inl 0 : Ix κ)
local notation "𝔟" => (inl 1 : Ix κ)
lemma sp1 (f : Ix κ → ℝ) : ∑ i, f i = f 𝔞 + f 𝔟 + ∑ s, f (inr s) := sumI (by decide) f
lemma sp2 (f : Ix κ → Ix κ → ℝ) (s : ∀ i j, f i j = f j i) (z : ∀ i, f i i = 0) : ∑ i, ∑ j, f i j = 2 * f 𝔞 𝔟 + 2 * ∑ p, f (inr p) 𝔞 + 2 * ∑ p, f (inr p) 𝔟 + ∑ p, ∑ q, f (inr p) (inr q) := by
  simp only [sp1, z, sum_add_distrib, s 𝔟 𝔞, fun h p => s (inl h) (inr p)]; /-> ⊢ 0 + f (inl 0) (inl 1) + ∑ s, f (inr s) (inl 0) + (f (inl 0) (inl 1) + 0 + ∑ s, f (inr s) (inl 1)) + (∑ s, f (inr s) (inl 0) + ∑ s, f (inr s) (inl 1) + ∑ s, ∑ s_1, f (inr s) (inr s_1)) = 2 * f (inl 0) (inl 1) + 2 * ∑ s, f (inr s) (inl 0) + 2 * ∑ s, f (inr s) (inl 1) + ∑ s, ∑ s_1, f (inr s) (inr s_1) -/ ring
lemma sp3 (f : Ix κ → Ix κ → Ix κ → ℝ) (s : ∀ i j k, f i j k = f j i k) (t : ∀ i j k, f i j k = f i k j) (z : ∀ i k, f i i k = 0) : ∑ i, ∑ j, ∑ k, f i j k = 6 * ∑ p, f 𝔞 𝔟 (inr p) + 3 * ∑ p, ∑ r, f (inr r) 𝔞 (inr p) + 3 * ∑ p, ∑ r, f (inr r) 𝔟 (inr p) + ∑ p, ∑ q, ∑ r, f (inr p) (inr q) (inr r) := by
  rw [sum_comm (f := fun p r => f (inr r) 𝔞 (inr p)), sum_comm (f := fun p r => f (inr r) 𝔟 (inr p))]
  --> ⊢ ∑ i, ∑ j, ∑ k, f i j k = 6 * ∑ p, f (inl 0) (inl 1) (inr p) + 3 * ∑ y, ∑ x, f (inr y) (inl 0) (inr x) + 3 * ∑ y, ∑ x, f (inr y) (inl 1) (inr x) + …
  simp only [sp1, z, sum_add_distrib, s 𝔟 𝔞, fun h p => s (inr p) (inl h), fun i => t i 𝔟 𝔞, fun i h p => t i (inr p) (inl h), fun i k => (s k i i).trans ((t _ _ _).trans (z _ _)), sum_const_zero]; ring
def wI : Ix κ → ℕ := Sum.elim (fun h => if h = 0 then 3 else 1) fun _ => 0
def tI : Ix κ → ℕ := Sum.elim (fun h => h) fun _ => 2
lemma wIs : wI 𝔞 = 3 ∧ wI 𝔟 = 1 ∧ (∀ p : κ, wI (inr p) = 0) ∧ tI 𝔞 = 0 ∧ tI 𝔟 = 1 ∧ ∀ p : κ, tI (inr p) = 2 := by simp [wI, tI]
lemma csI (i : Ix κ) : i = 𝔞 ∨ i = 𝔟 ∨ ∃ p, i = inr p := by
  rcases i with h | p
  --> h : Fin 2  ⊢ inl h = inl 0 ∨ inl h = inl 1 ∨ ∃ p, inl h = inr p
  · fin_cases h <;> simp
  --> p : κ  ⊢ inr p = inl 0 ∨ inr p = inl 1 ∨ ∃ p_1, inr p = inr p_1
  · simp
def jjI (e : κ → V) (i : Ix κ) (x : Ix κ → ℝ) : ℝ := Sum.elim (fun h : Fin 2 => o1 e (fJ h) x) (fun _ => 0) i
lemma jj_neg {i x y} (h : ∀ i, x i = -y i) : jjI e i x = jjI e i y := by cases i; /-> val✝ : Fin 2  ⊢ jjI e (inl val✝) x = jjI e (inl val✝) y -/ exacts [o1_neg h, rfl]
lemma dW_jj (ξ) : dW e ξ = o2 e ξ - ∑ i, jjI e i (fun s => ξ i s) - ∑ i, jjI e i (fun s => ξ s i) := by
  simp only [dW, jjI, Fintype.sum_sum_type, elim_inl, elim_inr, sum_const_zero, sum_add_distrib]; /-> ⊢ o2 e ξ - ((∑ x, o1 e (fJ ↑x) fun s => ξ (inl x) s) + ∑ x, o1 e (fJ ↑x) fun s => ξ s (inl x)) = o2 e ξ - ((∑ x, o1 e (fJ ↑x) fun s => ξ (inl x) s) + 0) - ((∑ x, o1 e (fJ ↑x) fun s => ξ s (inl x)) + 0) -/ ring
def bI (i : Ix κ) : ℕ := wI i % 3
lemma bI2 {i j : Ix κ} (h : i ≠ j) : bI i + bI j ≤ 1 := by
  rcases csI i with rfl|rfl|⟨_,rfl⟩ <;> rcases csI j with rfl|rfl|⟨_,rfl⟩ <;> first | exact absurd rfl h | simp [bI, wIs]
lemma bI1 (i : Ix κ) : bI i ≤ 1 := by rcases csI i with rfl|rfl|⟨_,rfl⟩ <;> simp [bI, wIs]
def kI (e : κ → V) (j k l m : Ix κ) (x : Ix κ → ℝ) : ℝ := o1 e (fK (wI j+wI k+wI l+wI m)) x
macro "snn" : tactic => `(tactic| repeat (with_reducible refine sum_nonneg fun _ _ => ?_))
include F fam
lemma Kexp {j k l m : Ix κ} {x} (h : bI j+bI k+bI l+bI m ≤ 2 ∨ ∀ i, x i = 0) : kI e j k l m x = o1 e fh x + jjI e j x + jjI e k x + jjI e l x + jjI e m x - ∑ i, en (wI j+wI k+wI l+wI m) (tI i) * x i^2 := by
  have J (i : Ix κ) : jjI e i x = (wI i/3 : ℕ) * o1 e (fJ 0) x + bI i * o1 e (fJ 1) x := by
    rcases csI i with rfl|rfl|⟨_,rfl⟩ <;> simp [bI, wIs, jjI]
  simp only [J, kI]
  --> ⊢ o1 e (fK (wI j + wI k + wI l + wI m)) x = o1 e fh x + (↑(wI j / 3) * o1 e (fJ 0) x + ↑(bI j) * o1 e (fJ 1) x) + (↑(wI k / 3) * o1 e (fJ 0) x + ↑(bI k) * o1 e (fJ 1) x) + (↑(wI l / 3) * o1 e (fJ 0) x + ↑(bI l) * o1 e (fJ 1) x) + (↑(wI m / 3) * o1 e (fJ 0) x + ↑(bI m) * o1 e (fJ 1) x) - …
  rcases h with h | h
  --> h : bI j + bI k + bI l + bI m ≤ 2
  · have a : (wI j+wI k+wI l+wI m)/3 = wI j/3+wI k/3+wI l/3+wI m/3 := by unfold bI at h; /-> h : wI j % 3 + wI k % 3 + wI l % 3 + wI m % 3 ≤ 2 -/ omega
    have b : (wI j+wI k+wI l+wI m)%3 = bI j+bI k+bI l+bI m := by unfold bI at *; /-> J : ∀ (i : Ix κ), jjI e i x = ↑(wI i / 3) * o1 e (fJ 0) x + ↑(wI i % 3) * o1 e (fJ 1) x;  h : wI j % 3 + wI k % 3 + wI l % 3 + wI m % 3 ≤ 2  ⊢ (wI j + wI k + wI l + wI m) % 3 = wI j % 3 + wI k % 3 + wI l % 3 + wI m % 3 -/ omega
    simp only [o1, fK, a, b, LinearMap.add_apply, LinearMap.sub_apply, LinearMap.smul_apply, smul_eq_mul, rk_eq, vv_Q F fam, sp1, wIs, ← mul_sum, show fS (cr 0) (vv e x) = _ from vv_l F fam 0 x, show fS (cr 1) (vv e x) = _ from vv_l F fam 1 x]
    push_cast; ring
  --> h : ∀ (i : Ix κ), x i = 0
  · simp [o1_zero h, h]
lemma srule {i j k l m : Ix κ} (a : i ≠ j) (b : j ≠ k) (c : i ≠ k) (d : l ≠ m) : E1 + Gam (wI i+wI j+wI k+wI l+wI m) ≤ en (wI j+wI k+wI l+wI m) (tI i) + en (wI i+wI k+wI l+wI m) (tI j) + en (wI j+wI i+wI l+wI m) (tI k) + en (wI i+wI j+wI k+wI m) (tI l) + en (wI i+wI j+wI k+wI l) (tI m) := by
  have H : ∀ a : ℕ, a < 3 → ∀ b : ℕ, b < 3 → 0 ≤ a*en (3*(a-1)+b) 0 + b*en (3*a+(b-1)) 1 + (5-a-b)*en (3*a+b) 2 - E1 - Gam (3*a+b) := F.2.2.2.2.2.2.2.2.2.2.2.1
  have := H ((wI i+wI j+wI k+wI l+wI m)/3%3) (by omega) ((wI i+wI j+wI k+wI l+wI m)%3) (by omega)
  clear H
  rcases csI i with rfl|rfl|⟨_,rfl⟩ <;> rcases csI j with rfl|rfl|⟨_,rfl⟩ <;> (try exact absurd rfl a) <;> rcases csI k with rfl|rfl|⟨_,rfl⟩ <;> (try exact absurd rfl b) <;> (try exact absurd rfl c) <;> rcases csI l with rfl|rfl|⟨_,rfl⟩ <;> rcases csI m with rfl|rfl|⟨_,rfl⟩ <;> (try exact absurd rfl d) <;>
  (simp only [wIs, Nat.reduceAdd, Nat.reduceDiv, Nat.reduceMod, Nat.reduceSub, Nat.reduceMul, Nat.cast_ofNat, Nat.cast_one, Nat.cast_zero] at this ⊢; linarith only [this])
lemma fKK_eq {o} (x) : o1 e (fKK o) x = o1 e (fK o) x + 2*fl o 0*(x 𝔞 * fS (rhoT 0) (vv e x)) + 2*fl o 1*(x 𝔟 * fS (rhoT 1) (vv e x)) := by
  simp only [o1, fKK, LinearMap.add_apply, LinearMap.smul_apply, smul_eq_mul, rk_eq, show fS (cr 0) (vv e x) = _ from vv_l F fam 0 x, show fS (cr 1) (vv e x) = _ from vv_l F fam 1 x]
lemma Kpos {o} (h : o < 5) (x) : 0 ≤ o1 e (fK o) x := by
  have : 0 ≤ o1 e (fKK o) x := certP F (by omega) _
  rw [fKK_eq F fam] at this; /-> this : 0 ≤ o1 e (fK o) x + 2 * fl o 0 * (x (inl 0) * (fS (rhoT 0)) (vv e x)) + 2 * fl o 1 * (x (inl 1) * (fS (rhoT 1)) (vv e x)) -/ interval_cases o <;> simpa [fl] using this
variable {c : Ix κ → Ix κ → Ix κ → Ix κ → Ix κ → ℝ} (A : Anti c)
def HH (e : κ → V) (c : Ix κ → Ix κ → Ix κ → Ix κ → Ix κ → ℝ) : ℝ := 3 * ∑ j, ∑ k, ∑ l, ∑ m, o1 e fh (fun i => c i j k l m) + 2 * ∑ i, ∑ j, ∑ k, ∑ m, o1 e fh (fun l => c i j k l m) + 3 * ∑ k, ∑ l, ∑ m, o2 e (fun i j => c i j k l m) + 6 * ∑ j, ∑ k, ∑ m, o2 e (fun i l => c i j k l m) + ∑ i, ∑ j, ∑ k, o2 e (fun l m => c i j k l m) - E1 * ∑ i, ∑ j, ∑ k, ∑ l, ∑ m, c i j k l m^2
include A
lemma mstep1 : 3 * ∑ j, ∑ k, ∑ l, ∑ m, kI e j k l m (fun i => c i j k l m) + 2 * ∑ i, ∑ j, ∑ k, ∑ m, kI e i j k m (fun l => c i j k l m) + 3 * ∑ k, ∑ l, ∑ m, dW e (fun i j => c i j k l m) + 6 * ∑ j, ∑ k, ∑ m, dW e (fun i l => c i j k l m) + ∑ i, ∑ j, ∑ k, dW e (fun l m => c i j k l m) + ∑ i, ∑ j, ∑ k, ∑ l, ∑ m, Gam (wI i+wI j+wI k+wI l+wI m) * c i j k l m^2 ≤ HH e c := by
  have k1 (j k l m) := Kexp F fam (j := j) (k := k) (l := l) (m := m) (x := fun i => c i j k l m) (by
    --> j k l m : Ix κ  ⊢ bI j + bI k + bI l + bI m ≤ 2 ∨ ∀ (i : Ix κ), c i j k l m = 0
    by_cases a : j = k; simp [a, A.z2]; by_cases b : l = m; /-> a : ¬j = k;  b : l = m -/ simp [b, A.z3]
    --> a : ¬j = k;  b : ¬l = m
    have := bI2 a; have := bI2 b; left; /-> this✝ : bI j + bI k ≤ 1;  this : bI l + bI m ≤ 1  ⊢ bI j + bI k + bI l + bI m ≤ 2 -/ omega)
  --> k1 : ∀ (j k l m : Ix κ), (kI e j k l m fun i => c i j k l m) = (((((o1 e fh fun i => c i j k l m) + jjI e j fun i => c i j k l m) + jjI e k fun i => c i j k l m) + jjI e l fun i => c i j k l m) + jjI e m fun i => c i j k l m) - ∑ i, en (wI j + wI k + wI l + wI m) (tI i) * c i j k l m ^ 2
  have k2 (i j k m) := Kexp F fam (j := i) (k := j) (l := k) (m := m) (x := fun l => c i j k l m) (by
    --> i j k m : Ix κ  ⊢ bI i + bI j + bI k + bI m ≤ 2 ∨ ∀ (i_1 : Ix κ), c i j k i_1 m = 0
    by_cases a : j = k; simp [a, A.z2]; by_cases b : i = j; simp [b, A.z1]; by_cases d : i = k; /-> a : ¬j = k;  b : ¬i = j;  d : i = k -/ simp [d, A.z4]
    --> a : ¬j = k;  b : ¬i = j;  d : ¬i = k
    have := bI2 a; have := bI2 b; have := bI2 d; have := bI1 m; left; /-> this✝² : bI j + bI k ≤ 1;  this✝¹ : bI i + bI j ≤ 1;  this✝ : bI i + bI k ≤ 1;  this : bI m ≤ 1  ⊢ bI i + bI j + bI k + bI m ≤ 2 -/ omega)
  --> k2 : ∀ (i j k m : Ix κ), (kI e i j k m fun l => c i j k l m) = (((((o1 e fh fun l => c i j k l m) + jjI e i fun l => c i j k l m) + jjI e j fun l => c i j k l m) + jjI e k fun l => c i j k l m) + jjI e m fun l => c i j k l m) - ∑ i_1, en (wI i + wI j + wI k + wI m) (tI i_1) * c i j k i_1 m ^ 2
  have R (i j k l m) : E1 * c i j k l m^2 + Gam (wI i+wI j+wI k+wI l+wI m) * c i j k l m^2 ≤ (en (wI j+wI k+wI l+wI m) (tI i) + en (wI i+wI k+wI l+wI m) (tI j) + en (wI j+wI i+wI l+wI m) (tI k) + en (wI i+wI j+wI k+wI m) (tI l) + en (wI i+wI j+wI k+wI l) (tI m)) * c i j k l m^2 := by
    by_cases a : j = k; simp [a, A.z2]; by_cases b : i = j; simp [b, A.z1]; by_cases d : i = k; simp [d, A.z4]; by_cases g : l = m; /-> a : ¬j = k;  b : ¬i = j;  d : ¬i = k;  g : l = m -/ simp [g, A.z3]
    --> a : ¬j = k;  b : ¬i = j;  d : ¬i = k;  g : ¬l = m
    rw [← add_mul]; /-> ⊢ (E1 + …) * c i j k l m ^ 2 ≤ … -/ exact mul_le_mul_of_nonneg_right (srule F fam b a d g) (sq_nonneg _)
  have S {f g : Ix κ → ℝ} (h : ∀ i, f i ≤ g i) : ∑ i, f i ≤ ∑ i, g i := sum_le_sum fun i _ => h i
  have C {f g : Ix κ → ℝ} (h : ∀ i, f i = g i) : ∑ i, f i = ∑ i, g i := sum_congr rfl fun i _ => h i
  replace R := S fun i => S fun j => S fun k => S fun l => S (R i j k l)
  simp only [add_mul, sum_add_distrib, ← mul_sum _ _ E1] at R
  have r1 := rot4 fun i j k l m => en (wI j+wI k+wI l+wI m) (tI i) * c i j k l m^2
  --> r1 : ∑ j, ∑ k, ∑ l, ∑ m, ∑ i, en (wI j + wI k + wI l + wI m) (tI i) * c i j k l m ^ 2 = ∑ i, ∑ j, ∑ k, ∑ l, ∑ m, en (wI j + wI k + wI l + wI m) (tI i) * c i j k l m ^ 2
  have r2 : ∑ i, ∑ j, ∑ k, ∑ l, ∑ m, en (wI i+wI k+wI l+wI m) (tI j) * c i j k l m^2 = ∑ i, ∑ j, ∑ k, ∑ l, ∑ m, en (wI j+wI k+wI l+wI m) (tI i) * c i j k l m^2 := pm3 (fun i j k => (j,i,k)) fun i j k => by simp only [A.s1 i j, neg_sq]
  have r3 : ∑ i, ∑ j, ∑ k, ∑ l, ∑ m, en (wI j+wI i+wI l+wI m) (tI k) * c i j k l m^2 = ∑ i, ∑ j, ∑ k, ∑ l, ∑ m, en (wI j+wI k+wI l+wI m) (tI i) * c i j k l m^2 := pm3 (fun i j k => (k,j,i)) fun i j k => by simp only [A.s4 i k, neg_sq]
  have r4 : ∑ i, ∑ j, ∑ k, ∑ l, ∑ m, en (wI i+wI j+wI k+wI m) (tI l) * c i j k l m^2 = _ := C fun i => C fun j => C fun k => sum_comm
  --> r4 : ∑ i, ∑ j, ∑ k, ∑ l, ∑ m, en (wI i + wI j + wI k + wI m) (tI l) * c i j k l m ^ 2 = ∑ i, ∑ i_1, ∑ i_2, ∑ y, ∑ x, en (wI i + wI i_1 + wI i_2 + wI y) (tI x) * c i i_1 i_2 x y ^ 2
  have r5 : ∑ i, ∑ j, ∑ k, ∑ l, ∑ m, en (wI i+wI j+wI k+wI l) (tI m) * c i j k l m^2 = ∑ i, ∑ j, ∑ k, ∑ l, ∑ m, en (wI i+wI j+wI k+wI l) (tI m) * c i j k m l^2 := C fun i => C fun j => C fun k => C fun l => C fun m => by rw [A.s3, neg_sq]
  have j1 : ∑ j, ∑ k, ∑ l, ∑ m, jjI e k (fun i => c i j k l m) = ∑ j, ∑ k, ∑ l, ∑ m, jjI e j (fun i => c i j k l m) := pm4 (fun j k l m => (k,j,l,m)) fun _ _ _ _ => jj_neg fun _ => A.s2 ..
  have j2 : ∑ j, ∑ k, ∑ l, ∑ m, jjI e m (fun i => c i j k l m) = ∑ j, ∑ k, ∑ l, ∑ m, jjI e l (fun i => c i j k l m) := pm4 (fun j k l m => (j,k,m,l)) fun _ _ _ _ => jj_neg fun _ => A.s3 ..
  have j3 : ∑ i, ∑ j, ∑ k, ∑ m, jjI e j (fun l => c i j k l m) = ∑ i, ∑ j, ∑ k, ∑ m, jjI e i (fun l => c i j k l m) := pm4 (fun i j k m => (j,i,k,m)) fun _ _ _ _ => jj_neg fun _ => A.s1 ..
  have j4 : ∑ i, ∑ j, ∑ k, ∑ m, jjI e k (fun l => c i j k l m) = ∑ i, ∑ j, ∑ k, ∑ m, jjI e i (fun l => c i j k l m) := pm4 (fun i j k m => (k,j,i,m)) fun _ _ _ _ => jj_neg fun _ => A.s4 ..
  have j5 : ∑ k, ∑ l, ∑ m, ∑ j, jjI e j (fun i => c j i k l m) = ∑ j, ∑ k, ∑ l, ∑ m, jjI e j (fun i => c i j k l m) := pm4 (fun k l m j => (j,k,l,m)) fun _ _ _ _ => jj_neg fun _ => A.s1 ..
  have j6 : ∑ k, ∑ l, ∑ m, ∑ j, jjI e j (fun i => c i j k l m) = ∑ j, ∑ k, ∑ l, ∑ m, jjI e j (fun i => c i j k l m) := pm4 (fun k l m j => (j,k,l,m)) fun _ _ _ _ => rfl
  have j7 : ∑ j, ∑ k, ∑ m, ∑ i, jjI e i (fun l => c i j k l m) = ∑ i, ∑ j, ∑ k, ∑ m, jjI e i (fun l => c i j k l m) := pm4 (fun j k m i => (i,j,k,m)) fun _ _ _ _ => rfl
  have j8 : ∑ j, ∑ k, ∑ m, ∑ l, jjI e l (fun i => c i j k l m) = ∑ j, ∑ k, ∑ l, ∑ m, jjI e l (fun i => c i j k l m) := pm4 (fun j k m l => (j,k,l,m)) fun _ _ _ _ => rfl
  have j9 : ∑ i, ∑ j, ∑ k, ∑ m, jjI e m (fun l => c i j k m l) = ∑ i, ∑ j, ∑ k, ∑ m, jjI e m (fun l => c i j k l m) := C fun i => C fun j => C fun k => C fun l => jj_neg fun _ => A.s3 ..
  simp only [k1, k2, dW_jj, sum_add_distrib, sum_sub_distrib, HH]
  linarith
lemma mKu : 4 * (o1 e (fK 8) (fun i => c i 𝔞 𝔟 𝔞 𝔟) + ∑ p, o1 e (fK 5) (fun i => c i 𝔟 (inr p) 𝔞 𝔟) + ∑ p, o1 e (fK 7) (fun i => c i 𝔞 (inr p) 𝔞 𝔟) + ∑ p, o1 e (fK 5) (fun i => c i 𝔞 𝔟 (inr p) 𝔟) + ∑ p, o1 e (fK 7) (fun i => c i 𝔞 𝔟 (inr p) 𝔞) + ∑ p, ∑ s, o1 e (fK 2) (fun i => c i 𝔟 (inr p) (inr s) 𝔟) + ∑ p, ∑ s, o1 e (fK 6) (fun i => c i 𝔞 (inr p) (inr s) 𝔞)) ≤ ∑ j, ∑ k, ∑ l, ∑ m, kI e j k l m (fun i => c i j k l m) := by
  obtain ⟨G, hG⟩ : ∃ G : ℕ → (Ix κ → ℝ) → ℝ, ∀ o x, G o x = if o = 2 ∨ 5 ≤ o then o1 e (fK o) x else 0 := ⟨_, fun _ _ => rfl⟩
  have N {o o' x y} (h : o = o') (g : ∀ i, x i = -y i) : G o x = G o' y := by rw [hG, hG, h, o1_neg g]
  have Z {o x} (g : ∀ i, x i = 0) : G o x = 0 := by simp [hG, o1_zero g]
  trans ∑ j, ∑ k, ∑ l, ∑ m, G (wI j+wI k+wI l+wI m) (fun i => c i j k l m)
  --> ⊢ … ≤ ∑ j, ∑ k, ∑ l, ∑ m, G (wI j + wI k + wI l + wI m) fun i => c i j k l m
  · rw [sp2 (fun j k => ∑ l, ∑ m, G (wI j+wI k+wI l+wI m) (fun i => c i j k l m)) (fun _ _ => sum_congr rfl fun _ _ => sum_congr rfl fun _ _ => N (by ring) fun _ => A.s2 ..) (fun _ => sum_eq_zero fun _ _ => sum_eq_zero fun _ _ => Z fun _ => A.z2 ..)]
    --> ⊢ … ≤ (((2 * ∑ l, ∑ m, G (wI (inl 0) + wI (inl 1) + wI l + wI m) fun i => c i (inl 0) (inl 1) l m) + 2 * ∑ p, ∑ l, ∑ m, G (wI (inr p) + wI (inl 0) + wI l + wI m) fun i => c i (inr p) (inl 0) l m) + 2 * ∑ p, ∑ l, ∑ m, G (wI (inr p) + wI (inl 1) + wI l + wI m) fun i => c i (inr p) (inl 1) l m) + ∑ p, ∑ q, ∑ l, ∑ m, G (wI (inr p) + wI (inr q) + wI l + wI m) fun i => c i (inr p) (inr q) l m
    simp only [fun j k => sp2 (fun l m => G (wI j+wI k+wI l+wI m) (fun i => c i j k l m)) (fun _ _ => N (by ring) fun _ => A.s3 ..) (fun _ => Z fun _ => A.z3 ..)]
    have this (o p h l m) : G o (fun i => c i (inr p) (inl h) l m) = G o (fun i => c i (inl h) (inr p) l m) := N rfl fun _ => A.s2 ..
    simp only [this, wIs]; simp [hG, sum_add_distrib, ← mul_sum]; linarith
  --> ⊢ (∑ j, ∑ k, ∑ l, ∑ m, G (wI j + wI k + wI l + wI m) fun i => c i j k l m) ≤ …
  · gcongr; rw [hG]; split_ifs with h; /-> j : Ix κ;  a✝³ : j ∈ univ;  k : Ix κ;  a✝² : k ∈ univ;  l : Ix κ;  a✝¹ : l ∈ univ;  m : Ix κ;  a✝ : m ∈ univ;  h : wI j + wI k + wI l + wI m = 2 ∨ 5 ≤ wI j + wI k + wI l + wI m  ⊢ (o1 e (fK (wI j + wI k + wI l + wI m)) fun i => c i j k l m) ≤ kI e j k l m fun i => c i j k l m -/ exacts [le_rfl, Kpos F fam (by omega) _]
lemma mKd : 6 * (∑ p, o1 e (fK 5) (fun i => c 𝔞 𝔟 (inr p) i 𝔟) + ∑ p, o1 e (fK 7) (fun i => c 𝔞 𝔟 (inr p) i 𝔞)) + 3 * (∑ p, ∑ r, o1 e (fK 2) (fun i => c (inr r) 𝔟 (inr p) i 𝔟) + ∑ p, ∑ r, o1 e (fK 6) (fun i => c (inr r) 𝔞 (inr p) i 𝔞)) ≤ ∑ i, ∑ j, ∑ k, ∑ m, kI e i j k m (fun l => c i j k l m) := by
  obtain ⟨G, hG⟩ : ∃ G : ℕ → (Ix κ → ℝ) → ℝ, ∀ o x, G o x = if o = 2 ∨ 5 ≤ o then o1 e (fK o) x else 0 := ⟨_, fun _ _ => rfl⟩
  have N {o o' x y} (h : o = o') (g : ∀ i, x i = -y i) : G o x = G o' y := by rw [hG, hG, h, o1_neg g]
  have Z {o x} (g : ∀ i, x i = 0) : G o x = 0 := by simp [hG, o1_zero g]
  trans ∑ i, ∑ j, ∑ k, ∑ m, G (wI i+wI j+wI k+wI m) (fun l => c i j k l m)
  --> ⊢ … ≤ ∑ i, ∑ j, ∑ k, ∑ m, G (wI i + wI j + wI k + wI m) fun l => c i j k l m
  · rw [sp3 (fun i j k => ∑ m, G (wI i+wI j+wI k+wI m) (fun l => c i j k l m)) (fun _ _ _ => sum_congr rfl fun _ _ => N (by ring) fun _ => A.s1 ..) (fun _ _ _ => sum_congr rfl fun _ _ => N (by ring) fun _ => A.s2 ..) (fun _ _ => sum_eq_zero fun _ _ => Z fun _ => A.z1 ..)]
    simp only [sp1, wIs]; simp [hG, sum_add_distrib]; /-> ⊢ … ≤ (6 * ((∑ p, o1 e (fK 7) fun i => c (inl 0) (inl 1) (inr p) i (inl 0)) + ∑ p, o1 e (fK 5) fun i => c (inl 0) (inl 1) (inr p) i (inl 1)) + 3 * ∑ p, ∑ r, o1 e (fK 6) fun i => c (inr r) (inl 0) (inr p) i (inl 0)) + 3 * ∑ p, ∑ r, o1 e (fK 2) fun i => c (inr r) (inl 1) (inr p) i (inl 1) -/ linarith
  --> ⊢ (∑ i, ∑ j, ∑ k, ∑ m, G (wI i + wI j + wI k + wI m) fun l => c i j k l m) ≤ …
  · gcongr; rw [hG]; split_ifs with h; /-> i : Ix κ;  a✝³ : i ∈ univ;  j : Ix κ;  a✝² : j ∈ univ;  k : Ix κ;  a✝¹ : k ∈ univ;  m : Ix κ;  a✝ : m ∈ univ;  h : wI i + wI j + wI k + wI m = 2 ∨ 5 ≤ wI i + wI j + wI k + wI m  ⊢ (o1 e (fK (wI i + wI j + wI k + wI m)) fun l => c i j k l m) ≤ kI e i j k m fun l => c i j k l m -/ exacts [le_rfl, Kpos F fam (by omega) _]
lemma mGam : ∑ i, ∑ j, ∑ k, ∑ l, ∑ m, Gam (wI i+wI j+wI k+wI l+wI m) * c i j k l m^2 = 12 * (-c0 * ∑ p, c 𝔞 𝔟 (inr p) 𝔞 𝔟^2 + gx2 0 * ∑ p, ∑ r, ∑ s, c (inr r) 𝔟 (inr p) (inr s) 𝔟^2 + gx2 1 * ∑ p, ∑ r, ∑ s, c (inr r) 𝔞 (inr p) (inr s) 𝔞^2) + 6*g11 * (∑ p, ∑ r, ∑ s, c (inr r) 𝔟 (inr p) 𝔞 (inr s)^2 + ∑ p, ∑ r, ∑ s, c 𝔞 (inr s) (inr p) (inr r) 𝔟^2 + ∑ p, ∑ r, ∑ s, c 𝔞 𝔟 (inr p) (inr r) (inr s)^2) + 2*g11 * ∑ p, ∑ r, ∑ s, c (inr r) (inr s) (inr p) 𝔞 𝔟^2 := by
  have N {o o'} {x y : ℝ} (h : o = o') (g : x = -y) : Gam o * x^2 = Gam o' * y^2 := by rw [h, g, neg_sq]
  have a : ∑ p, ∑ r, ∑ s, c 𝔞 (inr s) (inr p) (inr r) 𝔟^2 = ∑ p, ∑ r, ∑ s, c (inr r) 𝔞 (inr p) (inr s) 𝔟^2 := pm3 (fun p r s => (p,s,r)) fun _ _ _ => by rw [A.s1, neg_sq]
  have b : ∑ p, ∑ r, ∑ s, c (inr r) (inr s) (inr p) 𝔞 𝔟^2 = ∑ r, ∑ s, ∑ p, c (inr r) (inr s) (inr p) 𝔞 𝔟^2 := pm3 (fun p r s => (r,s,p)) fun _ _ _ => rfl
  rw [a, b, sp3 (fun i j k => ∑ l, ∑ m, Gam (wI i+wI j+wI k+wI l+wI m) * c i j k l m^2) (fun _ _ _ => sum_congr rfl fun _ _ => sum_congr rfl fun _ _ => N (by ring) (A.s1 ..)) (fun _ _ _ => sum_congr rfl fun _ _ => sum_congr rfl fun _ _ => N (by ring) (A.s2 ..)) (by simp [A.z1])]
  simp only [fun i j k => sp2 (fun l m => Gam (wI i+wI j+wI k+wI l+wI m) * c i j k l m^2) (fun _ _ => N (by ring) (A.s3 ..)) (by simp [A.z3])]
  simp only [wIs, fun s => A.s3 𝔞 (inr s), neg_sq]; simp [Gam, sum_add_distrib, ← mul_sum]; ring
theorem lowT : 12 * qf nK nK MM (fun l => fS (chi l) (vv e fun i => c 𝔞 𝔟 i 𝔞 𝔟)) (fun l => fS (chi l) (vv e fun i => c 𝔞 𝔟 i 𝔞 𝔟)) ≤ HH e c := by
  have P := dW_pos F fam
  --> P : ∀ (ξ : Ix κ → Ix κ → ℝ), 0 ≤ dW e ξ
  have w1 : ∑ k, 2 * dW e (fun i j => c i j k 𝔞 𝔟) ≤ ∑ k, ∑ l, ∑ m, dW e (fun i j => c i j k l m) := sum_le_sum fun k _ => by
    --> k : Ix κ;  x✝ : k ∈ univ
    --> ⊢ (2 * dW e fun i j => c i j k (inl 0) (inl 1)) ≤ ∑ l, ∑ m, dW e fun i j => c i j k l m
    have this (l m) := single_le_sum (f := fun m => dW e (fun i j => c i j k l m)) (fun _ _ => P _) (mem_univ m)
    --> this : ∀ (l m : Ix κ), (dW e fun i j => c i j k l m) ≤ ∑ x, dW e fun i j => c i j k l x
    have n : 0 ≤ ∑ l, ∑ m, dW e (fun i j => c i j k (inr l) m) := by snn; /-> x✝³ : κ;  x✝² : x✝³ ∈ univ;  x✝ : x✝¹ ∈ univ  ⊢ 0 ≤ dW e fun i j => c i j k (inr x✝³) x✝¹ -/ exact P _
    rw [sp1]; /-> ⊢ … ≤ ((∑ m, dW e fun i j => c i j k (inl 0) m) + ∑ m, dW e fun i j => c i j k (inl 1) m) + ∑ s, ∑ m, dW e fun i j => c i j k (inr s) m -/ linarith [this 𝔞 𝔟, this 𝔟 𝔞, dW_neg (e := e) fun i j => A.s3 𝔞 𝔟 i j k]
  have Z {ξ : Ix κ → Ix κ → ℝ} (h : ∀ i j, ξ i j = 0) : dW e ξ = 0 := by simp [dW, o1, o2, xx, vv, h]
  have w2 := sp2 (fun j k => ∑ m, dW e (fun i l => c i j k l m)) (fun _ _ => sum_congr rfl fun _ _ => dW_neg fun _ _ => A.s2 ..) fun _ => sum_eq_zero fun _ _ => Z fun _ _ => A.z2 ..
  --> w2 : (∑ i, ∑ j, ∑ m, dW e fun i_1 l => c i_1 i j l m) = (((2 * ∑ m, dW e fun i l => c i (inl 0) (inl 1) l m) + 2 * ∑ p, ∑ m, dW e fun i l => c i (inr p) (inl 0) l m) + 2 * ∑ p, ∑ m, dW e fun i l => c i (inr p) (inl 1) l m) + ∑ p, ∑ q, ∑ m, dW e fun i l => c i (inr p) (inr q) l m
  have w3 := sp3 (fun i j k => dW e (fun l m => c i j k l m)) (fun _ _ _ => dW_neg fun _ _ => A.s1 ..) (fun _ _ _ => dW_neg fun _ _ => A.s2 ..) fun _ _ => Z fun _ _ => A.z1 ..
  --> w3 : (∑ i, ∑ j, ∑ k, dW e fun l m => c i j k l m) = (((6 * ∑ p, dW e fun l m => c (inl 0) (inl 1) (inr p) l m) + 3 * ∑ p, ∑ r, dW e fun l m => c (inr r) (inl 0) (inr p) l m) + 3 * ∑ p, ∑ r, dW e fun l m => c (inr r) (inl 1) (inr p) l m) + ∑ p, ∑ q, ∑ r, dW e fun l m => c (inr p) (inr q) (inr r) l m
  have n1 (h) : 0 ≤ ∑ p, ∑ r, dW e (fun l m => c (inr r) h (inr p) l m) := by snn; /-> x✝³ : κ;  x✝² : x✝³ ∈ univ;  x✝¹ : κ;  x✝ : x✝¹ ∈ univ  ⊢ 0 ≤ dW e fun l m => c (inr x✝¹) h (inr x✝³) l m -/ exact P _
  have n2 : 0 ≤ ∑ p, ∑ q, ∑ r, dW e (fun l m => c (inr p) (inr q) (inr r) l m) := by snn; /-> x✝⁵ : κ;  x✝⁴ : x✝⁵ ∈ univ;  x✝³ : κ;  x✝² : x✝³ ∈ univ;  x✝¹ : κ;  x✝ : x✝¹ ∈ univ  ⊢ 0 ≤ dW e fun l m => c (inr x✝⁵) (inr x✝³) (inr x✝¹) l m -/ exact P _
  have n3 : 0 ≤ ∑ p, ∑ q, ∑ m, dW e (fun i l => c i (inr p) (inr q) l m) := by snn; /-> x✝⁵ : κ;  x✝⁴ : x✝⁵ ∈ univ;  x✝³ : κ;  x✝² : x✝³ ∈ univ;  x✝¹ : Ix κ;  x✝ : x✝¹ ∈ univ  ⊢ 0 ≤ dW e fun i l => c i (inr x✝⁵) (inr x✝³) l x✝¹ -/ exact P _
  have n4 (j k) : dW e (fun i l => c i j k l 𝔞) + dW e (fun i l => c i j k l 𝔟) ≤ ∑ m, dW e (fun i l => c i j k l m) := by
    rw [sp1]; refine le_add_of_nonneg_right ?_; snn; /-> x✝¹ : κ;  x✝ : x✝¹ ∈ univ  ⊢ 0 ≤ dW e fun i l => c i j k l (inr x✝¹) -/ exact P _
  have d1 (j k m) : dW e (fun i l => c i j k l m) = dW e (fun i l => c i k j l m) := dW_neg fun _ _ => A.s2 ..
  have n5 (h) : ∑ p, dW e (fun i l => c i h (inr p) l 𝔞) + ∑ p, dW e (fun i l => c i h (inr p) l 𝔟) ≤ ∑ p, ∑ m, dW e (fun i l => c i (inr p) h l m) := by
    rw [← sum_add_distrib]; refine sum_le_sum fun p _ => ?_; rw [d1 h, d1 h]; /-> p : κ;  x✝ : p ∈ univ  ⊢ ((dW e fun i l => c i (inr p) h l (inl 0)) + dW e fun i l => c i (inr p) h l (inl 1)) ≤ … -/ exact n4 _ _
  rw [← mul_sum, sp1 fun k => dW e (fun i j => c i j k 𝔞 𝔟)] at w1
  --> w1 : 2 * (((dW e fun i j => c i j (inl 0) (inl 0) (inl 1)) + dW e fun i j => c i j (inl 1) (inl 0) (inl 1)) + ∑ s, dW e fun i j => c i j (inr s) (inl 0) (inl 1)) ≤ …
  have cy (i j k l m) : c i j k l m = c k i j l m := by rw [A.s2, A.s1, neg_neg]
  have cV := certV F (vv e fun i => c 𝔞 𝔟 i 𝔞 𝔟)
  obtain ⟨α, hα⟩ : ∃ α : ℕ → ℝ, ∀ l, fS (chi l) (vv e fun i => c 𝔞 𝔟 i 𝔞 𝔟) = α l := ⟨_, fun _ => rfl⟩
  simp only [hα] at cV ⊢
  --> cV : 0 ≤ ((fK 8) (vv e fun i => c (inl 0) (inl 1) i (inl 0) (inl 1))) (vv e fun i => c (inl 0) (inl 1) i (inl 0) (inl 1)) + 2 * ∑ x ∈ range 4, α x * (fS (rhoT (2 + x))) (vv e fun i => c (inl 0) (inl 1) i (inl 0) (inl 1)) + qf nK nK (Cd 8) (fun l => α l) fun l => α l
  --> ⊢ (12 * qf nK nK MM (fun l => α l) fun l => α l) ≤ HH e c
  have v0 := secV F fam A (h := 0) (k := 1) (by decide) α
  have v1 := secV F fam A (h := 1) (k := 0) (by decide) α
  have h0 := holeC F fam 0 (fun p => c 𝔞 𝔟 (inr p) 𝔞 𝔟) (fun s p i => c i 𝔟 (inr p) (inr s) 𝔟) (fun r p i => c (inr r) 𝔟 (inr p) i 𝔟) (fun _ _ _ => A.s4 ..) fun _ _ _ => rfl
  have h1 := holeC F fam 1 (fun p => c 𝔞 𝔟 (inr p) 𝔞 𝔟) (fun s p i => c i 𝔞 (inr p) (inr s) 𝔞) (fun r p i => c (inr r) 𝔞 (inr p) i 𝔞) (fun _ _ _ => A.s4 ..) fun _ _ _ => rfl
  have sC := sum_le_sum fun p (_ : p ∈ univ) => secC F fam A p
  simp only [sum_add_distrib, ← mul_sum] at sC
  have ba (i) : c 𝔟 𝔞 i 𝔟 𝔞 = c 𝔞 𝔟 i 𝔞 𝔟 := by rw [A.s1, A.s3, neg_neg]
  simp only [Fin.val_zero, Fin.val_one, Nat.reduceMul, Nat.reduceAdd, ba] at v0 v1 h0 h1
  have rh : ∑ j ∈ range 4, α j * fS (rhoT (2+j)) (vv e fun i => c 𝔞 𝔟 i 𝔞 𝔟) = ∑ h : Fin 2, ∑ j ∈ range 4, α j * (2 * ∑ s, c 𝔞 𝔟 (inr s) 𝔞 𝔟 * YY (2*(3+4*h+j)) (cr h) (e s) - ∑ s, c 𝔞 𝔟 (inr s) 𝔞 𝔟 * YY (2*(3+4*h+j)) (e s) (cr h)) := by
    rw [sum_comm]; refine sumc fun j hj => ?_
    --> j : ℕ;  hj : j < 4
    --> ⊢ … = ∑ x, α j * (2 * ∑ s, … * ((YY (2 * (3 + 4 * ↑x + j))) (cr ↑x)) (e s) - ∑ s, … * ((YY (2 * (3 + 4 * ↑x + j))) (e s)) (cr ↑x))
    rw [← mul_sum, rhoT_eq F (by omega), sum_range, vv_q F fam]; congr 1; refine sum_congr rfl fun h _ => ?_
    --> h : Fin 2;  x✝ : h ∈ univ
    --> ⊢ ∑ s ∈ range 2, fw (2 + j) (↑h) s * ((YY (2 * fk (2 + j) ↑h + s)) (cr ↑h)) (∑ s, … • e s) = 2 * ∑ s, … * ((YY (2 * (3 + 4 * ↑h + j))) (cr ↑h)) (e s) - ∑ s, c (inl 0) (inl 1) (inr s) (inl 0) (inl 1) * ((YY (2 * (3 + 4 * ↑h + j))) (e s)) (cr ↑h)
    have n : ¬ 2+j < 2 := by omega
    rw [show fk (2+j) h = 3+4*h+j by simp only [fk, if_neg n]; /-> ⊢ 1 + (2 + j) + 4 * ↑h = 3 + 4 * ↑h + j -/ ring]
    --> ⊢ ∑ s ∈ range 2, fw (2 + j) (↑h) s * ((YY (2 * (3 + 4 * ↑h + j) + s)) (cr ↑h)) … = …
    simp only [sum_range_succ, sum_range_zero, fw, if_neg n]
    --> ⊢ 0 + (if True then 2 else -1) * ((YY (2 * (3 + 4 * ↑h + j) + 0)) (cr ↑h)) … + (if 1 = 0 then 2 else -1) * ((YY (2 * (3 + 4 * ↑h + j) + 1)) (cr ↑h)) (∑ s, … • e s) = 2 * ∑ s, … * ((YY (2 * (3 + 4 * ↑h + j))) (cr ↑h)) (e s) - ∑ s, c (inl 0) (inl 1) (inr s) (inl 0) (inl 1) * …
    rw [YY_flip F (by omega)]; /-> ⊢ … + (if 1 = 0 then 2 else -1) * ((YY (2 * (3 + 4 * ↑h + j))) …) (cr ↑h) = … -/ simp [sub_eq_add_neg]
  have mm : qf nK nK MM α α = -qf nK nK (Cd 8) α α - ∑ h : Fin 2, qf 4 4 (fun i j => kp (2*(3+4*h+i)) (2*(3+4*h+j)) + 1/2 * kp2 (3+4*h+i) (3+4*h+j) (-1) + 1/8 * cost (2+2*h) i j + 3/8 * cost (3+2*h) i j) α α := by
    have k4 : 4 ≤ nK := by have := dimF F; /-> this : 2 * nc ≤ nd ∧ nd ≤ Numerics.n2 ∧ Numerics.n2 ≤ nb ∧ 0 < nc ∧ 4 ≤ nK ∧ nK ≤ nL ∧ 0 < lam ∧ 0 < g11 -/ omega
    have fi : (range nK).filter (· < 4) = range 4 := by ext; simp; /-> a✝ : ℕ  ⊢ a✝ < 4 → a✝ < nK -/ omega
    rw [← qf_sum, qf_congr (n := 4) (B := cvc) (fun i _ j _ => by rw [cvc, sum_range])]
    --> ⊢ qf nK nK MM α α = -qf nK nK (Cd 8) α α - qf 4 4 cvc α α
    have : qf nK nK (fun i j => if i < 4 ∧ j < 4 then cvc i j else 0) α α = qf 4 4 cvc α α := by
      unfold qf; rw [← fi]; simp only [sum_filter]; refine sumc fun i _ => ?_; /-> i : ℕ;  x✝ : i < nK  ⊢ ∑ x ∈ range nK, (α i * if i < 4 ∧ x < 4 then cvc i x else 0) * α x = if i < 4 then ∑ a ∈ range nK, if a < 4 then α i * cvc i a * α a else 0 else 0 -/ by_cases h : i < 4 <;> simp [h]
    rw [← this]; unfold MM; rw [qf_sub]; /-> ⊢ qf nK nK (fun i j => -Cd 8 i j) α α - qf nK nK (fun i j => if i < 4 ∧ j < 4 then cvc i j else 0) α α = -qf nK nK (Cd 8) α α - qf nK nK (fun i j => if i < 4 ∧ j < 4 then cvc i j else 0) α α -/ simp [qf]
  simp only [Fin.sum_univ_two, Fin.val_zero, Fin.val_one, Nat.reduceMul, Nat.reduceAdd] at rh mm
  --> rh : … = ∑ x ∈ range 4, α x * (2 * ∑ x_1, c (inl 0) (inl 1) (inr x_1) (inl 0) (inl 1) * ((YY (2 * (3 + x))) (cr 0)) (e x_1) - ∑ x_1, c (inl 0) (inl 1) (inr x_1) (inl 0) (inl 1) * ((YY (2 * (3 + x))) (e x_1)) (cr 0)) + ∑ x ∈ range 4, α x * (2 * ∑ x_1, c (inl 0) (inl 1) (inr x_1) (inl 0) (inl 1) * ((YY (2 * (7 + x))) (cr 1)) (e x_1) - ∑ x_1, c (inl 0) (inl 1) (inr x_1) (inl 0) (inl 1) * ((YY (2 * (7 + x))) (e x_1)) (cr 1))
  --> mm : qf nK nK MM α α = -qf nK nK (Cd 8) α α - (qf 4 4 (fun i j => kp (2 * (3 + i)) (2 * (3 + j)) + 1 / 2 * kp2 (3 + i) (3 + j) (-1) + 1 / 8 * cost 2 i j + 3 / 8 * cost 3 i j) α α + qf 4 4 (fun i j => kp (2 * (7 + i)) (2 * (7 + j)) + 1 / 2 * kp2 (7 + i) (7 + j) (-1) + 1 / 8 * cost 4 i j + 3 / 8 * cost 5 i j) α α)
  have e1 : fK 8 (vv e fun i => c 𝔞 𝔟 i 𝔞 𝔟) (vv e fun i => c 𝔞 𝔟 i 𝔞 𝔟) = o1 e (fK 8) (fun i => c i 𝔞 𝔟 𝔞 𝔟) := by simp only [cy 𝔞 𝔟, o1]
  have e2 (K l m) : o1 e K (fun i => c 𝔞 𝔟 i l m) = o1 e K (fun i => c i 𝔞 𝔟 l m) := by simp only [cy 𝔞 𝔟]
  have e3 (K l m) : o1 e K (fun i => c 𝔟 𝔞 i l m) = o1 e K (fun i => c i 𝔞 𝔟 l m) := o1_neg fun _ => A.s4 ..
  have e4 (K j k) : o1 e K (fun i => c i j k 𝔟 𝔞) = o1 e K (fun i => c i j k 𝔞 𝔟) := o1_neg fun _ => A.s3 ..
  have e5 (K k m) : o1 e K (fun i => c 𝔟 𝔞 k i m) = o1 e K (fun i => c 𝔞 𝔟 k i m) := o1_neg fun _ => A.s1 ..
  have d2 (j k m) : dW e (fun r s => c j k s r m) = dW e (fun r s => c r j k s m) := by rw [← dW_tr]; /-> ⊢ (dW e fun r s => c j k r s m) = dW e fun r s => c r j k s m -/ simp only [cy j k]
  have d3 : dW e (fun r s => c r 𝔟 s 𝔞 𝔟) = dW e (fun r s => c r s 𝔟 𝔞 𝔟) := dW_neg fun _ _ => A.s2 ..
  have d4 : dW e (fun r s => c r 𝔞 s 𝔟 𝔞) = dW e (fun r s => c r s 𝔞 𝔞 𝔟) := by congr 1; ext r s; /-> r s : Ix κ  ⊢ c r (inl 0) s (inl 1) (inl 0) = c r s (inl 0) (inl 0) (inl 1) -/ rw [A.s2, A.s3, neg_neg]
  have d5 (k) : dW e (fun r s => c r 𝔟 k 𝔞 s) = dW e (fun r s => c r 𝔟 k s 𝔞) := dW_neg fun _ _ => A.s3 ..
  have d6 (k) : dW e (fun r s => c 𝔞 s k r 𝔟) = dW e (fun r s => c r 𝔞 k s 𝔟) := by rw [← dW_tr]; /-> ⊢ (dW e fun r s => c (inl 0) r k s (inl 1)) = dW e fun r s => c r (inl 0) k s (inl 1) -/ exact dW_neg fun _ _ => A.s1 ..
  simp only [e2, e3, e4, e5] at v0 v1; simp only [d5, d6] at sC
  linarith [mstep1 F fam A, mKu F fam A, mKd F fam A, mGam F fam A, n1 𝔞, n1 𝔟, n4 𝔞 𝔟, n5 𝔞, n5 𝔟, d2 𝔞 𝔟 𝔟, d2 𝔟 𝔞 𝔞, d1 𝔟 𝔞 𝔞]
end Numerics
end

noncomputable section
namespace Numerics
open MeasureTheory Finset Real
abbrev C5 := Fin 5 → Space
abbrev JO := Option (Fin 5 × Fin 3)
instance haar5 : (volume : Measure C5).IsAddHaarMeasure := Measure.pi.isAddHaarMeasure _
def jet : JO → (C5 → ℝ) → C5 → ℝ
  | none, f, x => f x
  | some p, f, x => fderiv ℝ f x (Pi.single p.1 (ee p.2))
abbrev Smo (f : C5 → ℝ) : Prop := ContDiff ℝ (⊤:ℕ∞) f
theorem smoD {f} (h : Smo f) (x) : DifferentiableAt ℝ f x := h.differentiable (by simp) x
theorem jet_cont {f} (h : Smo f) (o) : Continuous (jet o f) := by
  cases o
  --> ⊢ Continuous (jet none f)
  · exact h.continuous
  --> val✝ : Fin 5 × Fin 3  ⊢ Continuous (jet (some val✝) f)
  · exact (h.continuous_fderiv (by simp)).clm_apply continuous_const
lemma jet_add {f g} (a : Smo f) (b : Smo g) (o x) : jet o (f+g) x = jet o f x + jet o g x := by
  cases o <;> simp [jet, fderiv_add (smoD a x) (smoD b x)]
lemma jet_smul {f} (a : Smo f) (c : ℝ) (o x) : jet o (c • f) x = c * jet o f x := by
  cases o <;> simp [jet, fderiv_const_smul (smoD a x)]
def sub5 : Submodule ℝ (C5 → ℝ) where
  carrier := {f | Smo f ∧ ∀ o, Dec (jet o f)}
  add_mem' a b := ⟨a.1.add b.1, fun o => ((a.2 o).add (b.2 o)).congr fun x => (jet_add a.1 b.1 o x).symm⟩
  zero_mem' := ⟨contDiff_const, fun o => Dec.zero.congr fun x => by cases o <;> simp [jet]⟩
  smul_mem' c _ a := ⟨a.1.const_smul c, fun o => ((a.2 o).smul c).congr fun x => (jet_smul a.1 c o x).symm⟩
def W5 : Type := sub5
instance : AddCommGroup W5 := inferInstanceAs (AddCommGroup sub5)
instance : Module ℝ W5 := inferInstanceAs (Module ℝ sub5)
def ev5 : W5 →ₗ[ℝ] C5 → ℝ := sub5.subtype
theorem smo5 (f) : Smo (ev5 f) := f.2.1
theorem ext5 {f g} (h : ∀ x, ev5 f x = ev5 g x) : f = g := Subtype.ext (funext h)
def J5 (o : JO) : W5 →ₗ[ℝ] C5 → ℝ := ⟨⟨fun f => jet o (ev5 f), fun f g => funext (jet_add f.2.1 g.2.1 o)⟩, fun c f => funext (jet_smul f.2.1 c o)⟩
theorem J5n : J5 none = ev5 := rfl
theorem J5s (p f x) : J5 (some p) f x = fderiv ℝ (ev5 f) x (Pi.single p.1 (ee p.2)) := rfl
theorem dec5 (o f) : Dec (J5 o f) := f.2.2 o
def jf (o : JO) {w : C5 → ℝ} (h : Wt w) : BF W5 := wform (J5 o) (dec5 o) h
theorem jf_eq (o) {w} (h : Wt w) (f g) : jf o h f g = ∫ x, w x * (J5 o f x * J5 o g x) := rfl
lemma Dec.cmp {f : C5 → ℝ} (h : Dec f) {φ : C5 → C5} (m : Continuous φ) (K : ℝ) (k0 : 0 ≤ K) (b : ∀ x, 1+‖x‖ ≤ K*(1+‖φ x‖)) : Dec fun x => f (φ x) := by
  refine ⟨h.1.comp m.measurable, fun k => ?_⟩
  --> k : ℕ  ⊢ ∃ C, ∀ (x : C5), (1 + ‖x‖) ^ k * |(fun x => f (φ x)) x| ≤ C
  obtain ⟨C, c⟩ := h.2 k
  --> C : ℝ;  c : ∀ (x : C5), (1 + ‖x‖) ^ k * |f x| ≤ C
  refine ⟨K^k*C, fun x => ?_⟩
  --> x : C5  ⊢ (1 + ‖x‖) ^ k * |(fun x => f (φ x)) x| ≤ K ^ k * C
  calc _ ≤ (K*(1+‖φ x‖))^k * |f (φ x)| := by gcongr; /-> ⊢ 1 + ‖x‖ ≤ K * (1 + ‖φ x‖) -/ exact b x
    _ ≤ _ := by rw [mul_pow, mul_assoc]; gcongr; /-> ⊢ (1 + ‖φ x‖) ^ k * |f (φ x)| ≤ C -/ exact c _
lemma Dec.lin {f : C5 → ℝ} (h : Dec f) (L : C5 ≃L[ℝ] C5) : Dec fun x => f (L x) := by
  refine h.cmp L.continuous (1+‖L.symm.toContinuousLinearMap‖) (by positivity) fun x => ?_
  --> x : C5  ⊢ 1 + ‖x‖ ≤ (1 + ‖↑L.symm‖) * (1 + ‖L x‖)
  have := L.symm.toContinuousLinearMap.le_opNorm (L x)
  --> this : ‖↑L.symm (L x)‖ ≤ ‖↑L.symm‖ * ‖L x‖
  simp only [ContinuousLinearEquiv.coe_coe, L.symm_apply_apply] at this
  --> this : ‖x‖ ≤ ‖↑L.symm‖ * ‖L x‖
  nlinarith [norm_nonneg (L x), norm_nonneg L.symm.toContinuousLinearMap]
lemma wt50 (i : Fin 5) : Wt fun x : C5 => ‖x i‖⁻¹ := fun f h => by
  --> ⊢ Integrable (fun x => (fun x => ‖x i‖⁻¹) x * f x) volume
  obtain ⟨C, c⟩ := h.2 20
  --> C : ℝ;  c : ∀ (x : C5), (1 + ‖x‖) ^ 20 * |f x| ≤ C
  have I : Integrable fun x : C5 => ∏ j, ((‖x j‖^(if j = i then 1 else 0))⁻¹ * ((1+‖x j‖)^4)⁻¹) := Integrable.fintype_prod (f := fun j (x : Space) => (‖x‖^(if j = i then 1 else 0))⁻¹ * ((1+‖x‖)^4)⁻¹) fun j => int_sing _ (by split_ifs <;> omega)
  refine (I.const_mul C).mono' (Measurable.mul (by fun_prop) h.1).aestronglyMeasurable (.of_forall fun x => ?_)
  --> x : C5
  --> ⊢ ‖(fun x => ‖x i‖⁻¹) x * f x‖ ≤ C * ∏ j, (‖x j‖ ^ if j = i then 1 else 0)⁻¹ * ((1 + ‖x j‖) ^ 4)⁻¹
  clear I
  have e : ∏ j, ‖x j‖^(if j = i then 1 else 0) = ‖x i‖ := by simp
  rw [prod_mul_distrib, prod_inv_distrib, prod_inv_distrib, e, norm_mul, norm_inv, norm_norm, mul_left_comm]
  --> ⊢ ‖x i‖⁻¹ * ‖f x‖ ≤ ‖x i‖⁻¹ * (C * (∏ x_1, (1 + ‖x x_1‖) ^ 4)⁻¹)
  gcongr
  --> ⊢ ‖f x‖ ≤ C * (∏ x_1, (1 + ‖x x_1‖) ^ 4)⁻¹
  rw [le_mul_inv_iff₀ (prod_pos fun j _ => pow_pos (add_pos_of_pos_of_nonneg one_pos (norm_nonneg (x j))) 4), mul_comm]
  --> ⊢ (∏ i, (1 + ‖x i‖) ^ 4) * ‖f x‖ ≤ C
  refine le_trans (mul_le_mul_of_nonneg_right ?_ (abs_nonneg _)) (c x)
  --> ⊢ ∏ i, (1 + ‖x i‖) ^ 4 ≤ (1 + ‖x‖) ^ 20
  calc _ ≤ ∏ j : Fin 5, (1+‖x‖)^4 := prod_le_prod (fun j _ => pow_nonneg (add_nonneg zero_le_one (norm_nonneg (x j))) 4) fun j _ => pow_le_pow_left₀ (add_nonneg zero_le_one (norm_nonneg (x j))) (add_le_add le_rfl (norm_le_pi_norm x j)) 4
    _ = _ := by simp [← pow_mul]
theorem wt5U (i : Fin 5) (c : Space) : Wt fun x : C5 => ‖x i-c‖⁻¹ := fun f h => by
  --> ⊢ Integrable (fun x => (fun x => ‖x i - c‖⁻¹) x * f x) volume
  let a : C5 := fun _ => c
  have := (wt50 i _ (h.cmp (φ := fun x => x+a) (by fun_prop) (1+‖a‖) (by positivity) fun x => by nlinarith [norm_le_add_norm_add x a, norm_nonneg a, norm_nonneg (x+a)])).comp_sub_right a
  --> this : Integrable (fun t => (fun x => ‖x i‖⁻¹) (t - a) * f (t - a + a)) volume
  simpa [a] using this
theorem wt5W (i j : Fin 5) : Wt fun x : C5 => ‖x i-x j‖⁻¹ := fun f h => by
  --> ⊢ Integrable (fun x => (fun x => ‖x i - x j‖⁻¹) x * f x) volume
  by_cases e : j = i
  --> e : j = i
  · simp [e]
  --> e : ¬j = i
  let L0 : C5 ≃ₗ[ℝ] C5 := { toFun := fun x => x - Pi.single i (x j), invFun := fun x => x + Pi.single i (x j), map_add' := fun x y => by simp only [Pi.add_apply, Pi.single_add]; abel, map_smul' := fun c x => by simp [Pi.single_smul, smul_sub], left_inv := fun x => by simp [e], right_inv := fun x => by simp [e] }
  let L := L0.toContinuousLinearEquiv
  have a := (wt50 i _ (h.lin L.symm)).smul_measure_nnreal (c := Measure.addHaarScalarFactor (Measure.map L volume) volume)
  --> a : Integrable (fun x => (fun x => ‖x i‖⁻¹) x * f (L.symm x)) ((Measure.map (⇑L) volume).addHaarScalarFactor volume • volume)
  rw [← Measure.isAddLeftInvariant_eq_smul] at a
  --> a : Integrable (fun x => (fun x => ‖x i‖⁻¹) x * f (L.symm x)) (Measure.map (⇑L) volume)
  refine (a.comp_measurable L.continuous.measurable).congr (.of_forall fun x => ?_)
  --> x : C5
  --> ⊢ ((fun x => (fun x => ‖x i‖⁻¹) x * f (L.symm x)) ∘ ⇑L) x = (fun x => (fun x => ‖x i - x j‖⁻¹) x * f x) x
  simp only [Function.comp, L.symm_apply_apply]
  --> ⊢ ‖L x i‖⁻¹ * f x = ‖x i - x j‖⁻¹ * f x
  simp [show L x = x - Pi.single i (x j) from rfl]
def pb (x : Space) : ℝ := Real.exp (-1.2 * ‖x - !₂[-1.218, 2.828, 0]‖ ^ 2)
theorem pb_bd (x) : 0 ≤ pb x ∧ pb x ≤ 1 := ⟨(exp_pos _).le, exp_le_one_iff.2 (mul_nonpos_of_nonpos_of_nonneg (by norm_num) (sq_nonneg _))⟩
theorem pb_eq (x) : gP.v x = pb x := by
  rw [Gs.v_eq (by norm_num [gP])]; /-> ⊢ gP.f x = pb x -/ norm_num [Gs.f, gP, pb, Gs.c, nx, ny]
theorem wt5V (i : Fin 5) : Wt fun x : C5 => pb (x i) := Wt.poly (by unfold pb; fun_prop) 1 0 fun x => by simp [abs_of_nonneg, pb_bd]
theorem wt5Q (i j : Fin 5) : Wt fun x : C5 => pb (x i) * pb (x j) := Wt.poly (by unfold pb; fun_prop) 1 0 fun x => by simp [abs_of_nonneg, pb_bd, mul_le_one₀]
def N5 : BF W5 := jf none Wt.one
def v5 (i : Fin 5) : BF W5 := jf none (wt5V i)
def q5 (i j : Fin 5) : BF W5 := jf none (wt5Q i j)
def w5 (i j : Fin 5) : BF W5 := jf none (wt5W i j)
def h5 (i : Fin 5) : BF W5 := (1/2:ℝ) • ∑ k, jf (some (i,k)) Wt.one - ∑ c ∈ range 3, ZZ c • jf none (wt5U i (nuc c))
def V5 : BF W5 := ∑ i, v5 i
def Q5 : BF W5 := ∑ i, ∑ j, q5 i j
def H5 : BF W5 := ∑ i, h5 i + (1/2:ℝ) • ∑ i, ∑ j, w5 i j
theorem jf_symm (o) {w} (h : Wt w) (f g) : jf o h f g = jf o h g f := by simp only [jf_eq, mul_comm]
theorem symm5 (f g) : N5 f g = N5 g f ∧ V5 f g = V5 g f ∧ Q5 f g = Q5 g f ∧ H5 f g = H5 g f := by
  unfold N5 V5 Q5 H5 h5 w5 v5 q5; bil; simp only [jf_symm _ _ f g, and_self]
theorem w5_self (i f g) : w5 i i f g = 0 := by rw [w5, jf_eq]; /-> ⊢ ∫ (x : C5), ‖x i - x i‖⁻¹ * ((J5 none) f x * (J5 none) g x) = 0 -/ simp
theorem w5_comm (i j f g) : w5 i j f g = w5 j i f g := by rw [w5, w5, jf_eq, jf_eq]; /-> ⊢ ∫ (x : C5), ‖x i - x j‖⁻¹ * ((J5 none) f x * (J5 none) g x) = ∫ (x : C5), ‖x j - x i‖⁻¹ * ((J5 none) f x * (J5 none) g x) -/ simp only [norm_sub_rev]
theorem q5_comm (i j f g) : q5 i j f g = q5 j i f g := by rw [q5, q5, jf_eq, jf_eq]; /-> ⊢ ∫ (x : C5), pb (x i) * pb (x j) * ((J5 none) f x * (J5 none) g x) = ∫ (x : C5), pb (x j) * pb (x i) * ((J5 none) f x * (J5 none) g x) -/ simp only [mul_comm]
def pL (σ : Equiv.Perm (Fin 5)) : C5 ≃L[ℝ] C5 := (LinearEquiv.funCongrLeft ℝ Space σ).toContinuousLinearEquiv
lemma jet_perm (σ f o x) : jet o (f ∘ pL σ) x = jet (o.map fun p => (σ.symm p.1, p.2)) f (pL σ x) := by
  cases o with
  --> ⊢ jet none (f ∘ ⇑(pL σ)) x = jet (Option.map (fun p => ((Equiv.symm σ) p.1, p.2)) none) f ((pL σ) x)
  | none => rfl
  | some p =>
    --> p : Fin 5 × Fin 3
    --> ⊢ jet (some p) (f ∘ ⇑(pL σ)) x = jet (Option.map (fun p => ((Equiv.symm σ) p.1, p.2)) (some p)) f ((pL σ) x)
    simp only [jet, Option.map, (pL σ).comp_right_fderiv, ContinuousLinearMap.comp_apply]
    --> ⊢ (fderiv ℝ f ((pL σ) x)) (↑(pL σ) (Pi.single p.1 (ee p.2))) = (fderiv ℝ f ((pL σ) x)) (Pi.single ((Equiv.symm σ) p.1) (ee p.2))
    congr 1; funext j
    --> j : Fin 5  ⊢ ↑(pL σ) (Pi.single p.1 (ee p.2)) j = Pi.single ((Equiv.symm σ) p.1) (ee p.2) j
    show (Pi.single p.1 (ee p.2) : C5) (σ j) = _
    --> ⊢ Pi.single p.1 (ee p.2) (σ j) = Pi.single ((Equiv.symm σ) p.1) (ee p.2) j
    simp only [Pi.single_apply, Equiv.eq_symm_apply]
def Pm5 (σ : Equiv.Perm (Fin 5)) : W5 →ₗ[ℝ] W5 := ⟨⟨fun f => ⟨ev5 f ∘ pL σ, (smo5 f).comp (pL σ).contDiff, fun o => ((dec5 _ f).lin (pL σ)).congr fun x => (jet_perm σ _ o x).symm⟩, fun _ _ => rfl⟩, fun _ _ => rfl⟩
theorem ev_Pm (σ f x) : ev5 (Pm5 σ f) x = ev5 f (x ∘ σ) := rfl
theorem J_Pm (σ f o x) : J5 o (Pm5 σ f) x = J5 (o.map fun p => (σ.symm p.1, p.2)) f (x ∘ σ) := jet_perm σ _ o x
lemma int_perm (σ : Equiv.Perm (Fin 5)) (f : C5 → ℝ) : ∫ x : C5, f (x ∘ σ) = ∫ x, f x :=
  ((volume_measurePreserving_piCongrLeft (fun _ : Fin 5 => Space) σ).symm _).integral_comp' f
lemma jf_perm (σ : Equiv.Perm (Fin 5)) (o o' : JO) {w w'} (h : Wt w) (h' : Wt w') (f g) (a : (o.map fun p => (σ.symm p.1, p.2)) = o') (b : ∀ x : C5, w x = w' (x ∘ σ)) : jf o h (Pm5 σ f) (Pm5 σ g) = jf o' h' f g := by
  rw [jf_eq, jf_eq]; refine .trans ?_ (int_perm σ _); /-> ⊢ ∫ (x : C5), w x * ((J5 o) ((Pm5 σ) f) x * (J5 o) ((Pm5 σ) g) x) = ∫ (x : C5), w' (x ∘ ⇑σ) * ((J5 o') f (x ∘ ⇑σ) * (J5 o') g (x ∘ ⇑σ)) -/ simp only [J_Pm, a, b]
theorem N5_perm (σ f g) : N5 (Pm5 σ f) (Pm5 σ g) = N5 f g := jf_perm σ _ _ _ _ f g rfl fun _ => rfl
theorem v5_perm (σ : Equiv.Perm (Fin 5)) (i f g) : v5 (σ i) (Pm5 σ f) (Pm5 σ g) = v5 i f g := jf_perm σ _ _ _ _ f g rfl fun _ => rfl
theorem q5_perm (σ : Equiv.Perm (Fin 5)) (i j f g) : q5 (σ i) (σ j) (Pm5 σ f) (Pm5 σ g) = q5 i j f g := jf_perm σ _ _ _ _ f g rfl fun _ => rfl
theorem w5_perm (σ : Equiv.Perm (Fin 5)) (i j f g) : w5 (σ i) (σ j) (Pm5 σ f) (Pm5 σ g) = w5 i j f g := jf_perm σ _ _ _ _ f g rfl fun _ => rfl
theorem h5_perm (σ : Equiv.Perm (Fin 5)) (i f g) : h5 (σ i) (Pm5 σ f) (Pm5 σ g) = h5 i f g := by
  unfold h5; bil
  --> ⊢ 1 / 2 * ∑ d, ((jf (some (σ i, d)) N5._proof_1) ((Pm5 σ) f)) ((Pm5 σ) g) - ∑ x ∈ range 3, ZZ x * ((jf none ⋯) ((Pm5 σ) f)) ((Pm5 σ) g) = 1 / 2 * ∑ d, ((jf (some (i, d)) N5._proof_1) f) g - ∑ x ∈ range 3, ZZ x * ((jf none ⋯) f) g
  exact congrArg₂ (fun a b : ℝ => 1/2*a-b) (sum_congr rfl fun k _ => jf_perm σ _ _ _ _ f g (by simp) fun _ => rfl) (sum_congr rfl fun k _ => congrArg _ (jf_perm σ _ _ _ _ f g rfl fun _ => rfl))
theorem perm5 (σ f g) : V5 (Pm5 σ f) (Pm5 σ g) = V5 f g ∧ Q5 (Pm5 σ f) (Pm5 σ g) = Q5 f g ∧ H5 (Pm5 σ f) (Pm5 σ g) = H5 f g := by
  have s {a b : Fin 5 → ℝ} (h : ∀ i, a (σ i) = b i) : ∑ i, a i = ∑ i, b i := by rw [← Equiv.sum_comp σ a]; /-> ⊢ ∑ i, a (σ i) = ∑ i, b i -/ simp only [h]
  unfold V5 Q5 H5; bil
  --> ⊢ ∑ d, ((v5 d) ((Pm5 σ) f)) ((Pm5 σ) g) = ∑ d, ((v5 d) f) g ∧ ∑ x, ∑ d, ((q5 x d) ((Pm5 σ) f)) ((Pm5 σ) g) = ∑ x, ∑ d, ((q5 x d) f) g ∧ ∑ d, ((h5 d) ((Pm5 σ) f)) ((Pm5 σ) g) + 1 / 2 * ∑ x, ∑ d, ((w5 x d) ((Pm5 σ) f)) ((Pm5 σ) g) = ∑ d, ((h5 d) f) g + 1 / 2 * ∑ x, ∑ d, ((w5 x d) f) g
  exact ⟨s fun i => v5_perm .., s fun i => s fun j => q5_perm .., congrArg₂ (fun a b : ℝ => a+1/2*b) (s fun i => h5_perm ..) (s fun i => s fun j => w5_perm ..)⟩
lemma dec_prod (f : Fin 5 → V) : Dec fun x : C5 => ∏ i, f i (x i) := by
  refine ⟨Finset.measurable_prod _ fun i _ => (decV _).1.comp (measurable_pi_apply i), fun k => ?_⟩
  --> k : ℕ  ⊢ ∃ C, ∀ (x : C5), (1 + ‖x‖) ^ k * |(fun x => ∏ i, (f i) (x i)) x| ≤ C
  choose C c using fun i => (decV (f i)).2 k
  --> C : Fin 5 → ℝ;  c : ∀ (i : Fin 5) (x : Space), (1 + ‖x‖) ^ k * |(f i) x| ≤ C i
  refine ⟨∏ i, C i, fun x => le_trans ?_ (prod_le_prod (fun i _ => by positivity) fun i _ => c i (x i))⟩
  --> x : C5  ⊢ (1 + ‖x‖) ^ k * |(fun x => ∏ i, (f i) (x i)) x| ≤ ∏ i, (1 + ‖x i‖) ^ k * |(f i) (x i)|
  rw [prod_mul_distrib, prod_pow, abs_prod]; gcongr
  --> ⊢ 1 + ‖x‖ ≤ ∏ x_1, (1 + ‖x x_1‖)
  have a i : 1+‖x i‖ ≤ ∏ i, (1+‖x i‖) := by
    calc _ = ∏ j, if j = i then 1+‖x j‖ else 1 := by simp
      _ ≤ _ := prod_le_prod (fun j _ => by positivity) fun j _ => by split_ifs <;> simp
  have : ‖x‖ ≤ ∏ i, (1+‖x i‖) - 1 := (pi_norm_le_iff_of_nonempty _).2 fun i => by linarith [a i]
  linarith
lemma jet_prod (f : Fin 5 → V) (p x) : jet (some p) (fun x : C5 => ∏ i, f i (x i)) x = ∏ i, (if i = p.1 then dV p.2 (f i) else f i) (x i) := by
  have := HasFDerivAt.finset_prod (u := univ) (g := fun i (x : C5) => f i (x i)) (x := x) fun i _ => ((f i).differentiableAt.hasFDerivAt).comp x (hasFDerivAt_apply (𝕜 := ℝ) i x)
  --> this : HasFDerivAt (fun x => ∏ i, (f i) (x i)) (∑ i, (∏ j ∈ univ.erase i, (f j) (x j)) • fderiv ℝ (⇑(f i)) (x i) ∘SL ContinuousLinearMap.proj i) x
  rw [jet, this.fderiv, ContinuousLinearMap.sum_apply, sum_eq_single p.1 (fun j _ h => by simp [h]) (by simp), ← prod_erase_mul _ _ (mem_univ p.1), ContinuousLinearMap.smul_apply, smul_eq_mul]
  --> ⊢ (∏ j ∈ univ.erase p.1, (f j) (x j)) * (fderiv ℝ (⇑(f p.1)) (x p.1) ∘SL ContinuousLinearMap.proj p.1) (Pi.single p.1 (ee p.2)) = (∏ x_1 ∈ univ.erase p.1, (if x_1 = p.1 then (dV p.2) (f x_1) else f x_1) (x x_1)) * (if p.1 = p.1 then (dV p.2) (f p.1) else f p.1) (x p.1)
  congr 1
  --> ⊢ ∏ j ∈ univ.erase p.1, (f j) (x j) = ∏ x_1 ∈ univ.erase p.1, …
  · exact prod_congr rfl fun j h => by rw [if_neg (ne_of_mem_erase h)]
  --> ⊢ (fderiv ℝ (⇑(f p.1)) (x p.1) ∘SL ContinuousLinearMap.proj p.1) (Pi.single p.1 (ee p.2)) = (if p.1 = p.1 then (dV p.2) (f p.1) else f p.1) (x p.1)
  · simp [dV_apply]
def T5 (f : Fin 5 → V) : W5 := ⟨fun x => ∏ i, f i (x i), contDiff_prod fun i _ => ((f i).smooth ⊤).comp (contDiff_apply ℝ Space i), fun o => match o with
  | none => dec_prod f
  | some p => (dec_prod _).congr fun x => (jet_prod f p x).symm⟩
theorem ev_T (f x) : ev5 (T5 f) x = ∏ i, f i (x i) := rfl
theorem Pm_T (σ f) : Pm5 σ (T5 f) = T5 (f ∘ σ.symm) := ext5 fun x => by
  --> ⊢ ev5 ((Pm5 σ) (T5 f)) x = ev5 (T5 (f ∘ ⇑(Equiv.symm σ))) x
  rw [ev_Pm, ev_T, ev_T]; /-> ⊢ ∏ i, (f i) ((x ∘ ⇑σ) i) = ∏ i, ((f ∘ ⇑(Equiv.symm σ)) i) (x i) -/ exact Fintype.prod_equiv σ _ _ (by simp)
lemma int_one (i) (w : Space → ℝ) (f g : Fin 5 → V) : ∫ x : C5, w (x i) * (ev5 (T5 f) x * ev5 (T5 g) x) = (∫ x, w x * (f i x * g i x)) * ∏ j, if j = i then 1 else fS (f j) (g j) := by
  have := integral_fintype_prod_volume_eq_prod (fun j (x : Space) => (if j = i then w x else 1) * (f j x * g j x))
  --> this : ∫ (x : Fin 5 → Space), ∏ i_1, (if i_1 = i then w (x i_1) else 1) * ((f i_1) (x i_1) * (g i_1) (x i_1)) = ∏ i_1, ∫ (x : Space), (if i_1 = i then w x else 1) * ((f i_1) x * (g i_1) x)
  simp only [prod_mul_distrib, prod_ite_eq', mem_univ, if_true] at this
  --> this : ∫ (x : Fin 5 → Space), w (x i) * ((∏ x_1, (f x_1) (x x_1)) * ∏ x_1, (g x_1) (x x_1)) = …
  refine this.trans ?_
  --> ⊢ ∏ i_1, ∫ (x : Space), (if i_1 = i then w x else 1) * ((f i_1) x * (g i_1) x) = …
  trans ∏ j, (if j = i then ∫ x, w x * (f j x * g j x) else 1) * (if j = i then 1 else fS (f j) (g j))
  --> ⊢ … = ∏ j, (if j = i then ∫ (x : Space), w x * ((f j) x * (g j) x) else 1) * …
  · exact prod_congr rfl fun j _ => by split_ifs <;> simp [fS_eq]
  --> ⊢ (∏ j, (if j = i then ∫ (x : Space), w x * ((f j) x * (g j) x) else 1) * …) = (∫ (x : Space), w x * ((f i) x * (g i) x)) * ∏ j, if j = i then 1 else (fS (f j)) (g j)
  · simp only [prod_mul_distrib, prod_ite_eq', mem_univ, if_true]
lemma int_last {n} (F : (Fin n → Space) → ℝ) (e : Space → ℝ) : ∫ x : Fin (n+1) → Space, e (x (Fin.last n)) * F (fun i => x i.castSucc) = (∫ x, e x) * ∫ x, F x := by
  rw [← integral_prod_mul]
  --> ⊢ … = ∫ (z : Space × (Fin n → Space)), e z.1 * F z.2 ∂volume.prod volume
  refine .trans ?_ ((volume_preserving_piFinSuccAbove (fun _ : Fin (n+1) => Space) (Fin.last n)).integral_comp' fun p => e p.1 * F p.2)
  --> ⊢ … = ∫ (x : Fin (n + 1) → Space), e ((MeasurableEquiv.piFinSuccAbove (fun x => Space) (Fin.last n)) x).1 * F ((MeasurableEquiv.piFinSuccAbove (fun x => Space) (Fin.last n)) x).2 ∂volume
  congr 1; ext x
  --> x : Fin (n + 1) → Space  ⊢ (e (x (Fin.last n)) * F fun i => x i.castSucc) = …
  show _ = e (x (Fin.last n)) * F (fun i => x ((Fin.last n).succAbove i))
  --> ⊢ (e (x (Fin.last n)) * F fun i => x i.castSucc) = e (x (Fin.last n)) * F fun i => x ((Fin.last n).succAbove i)
  simp
lemma int_two {i j} (h : i ≠ j) (w : Space × Space → ℝ) (f g : Fin 5 → V) : ∫ x : C5, w (x i, x j) * (ev5 (T5 f) x * ev5 (T5 g) x) = (∫ p, w p * ((f i p.1 * f j p.2) * (g i p.1 * g j p.2))) * ∏ k, if k = i ∨ k = j then 1 else fS (f k) (g k) := by
  obtain ⟨σ, rfl, rfl⟩ : ∃ σ : Equiv.Perm (Fin 5), σ 0 = i ∧ σ 1 = j := ⟨Equiv.swap 0 i * Equiv.swap 1 (Equiv.swap 0 i j), by revert i j; /-> ⊢ ∀ {i j : Fin 5}, i ≠ j → (Equiv.swap 0 i * Equiv.swap 1 ((Equiv.swap 0 i) j)) 0 = i ∧ (Equiv.swap 0 i * Equiv.swap 1 ((Equiv.swap 0 i) j)) 1 = j -/ decide⟩
  --> ⊢ ∫ (x : C5), w (x (σ 0), x (σ 1)) * (ev5 (T5 f) x * ev5 (T5 g) x) = (∫ (p : Space × Space), w p * ((f (σ 0)) p.1 * (f (σ 1)) p.2 * ((g (σ 0)) p.1 * (g (σ 1)) p.2))) * ∏ k, if k = σ 0 ∨ k = σ 1 then 1 else (fS (f k)) (g k)
  rw [← Equiv.prod_comp σ, Fin.prod_univ_five]
  --> ⊢ … = … * (((((if σ 0 = σ 0 ∨ σ 0 = σ 1 then 1 else (fS (f (σ 0))) (g (σ 0))) * if σ 1 = σ 0 ∨ σ 1 = σ 1 then 1 else (fS (f (σ 1))) (g (σ 1))) * if σ 2 = σ 0 ∨ σ 2 = σ 1 then 1 else (fS (f (σ 2))) (g (σ 2))) * if σ 3 = σ 0 ∨ σ 3 = σ 1 then 1 else (fS (f (σ 3))) (g (σ 3))) * if σ 4 = σ 0 ∨ σ 4 = σ 1 then 1 else (fS (f (σ 4))) (g (σ 4)))
  simp only [σ.injective.eq_iff, Fin.reduceEq, or_true, true_or, or_self, if_true, if_false, one_mul, fS_eq]
  --> ⊢ … = … * (((∫ (x : Space), (f (σ 2)) x * (g (σ 2)) x) * ∫ (x : Space), (f (σ 3)) x * (g (σ 3)) x) * ∫ (x : Space), (f (σ 4)) x * (g (σ 4)) x)
  rw [show ∀ a b c d : ℝ, a*(b*c*d) = d*(c*(b*a)) by intros; ring, ← (volume_preserving_finTwoArrow Space).integral_comp', ← int_last, ← int_last, ← int_last]
  refine .trans ?_ (int_perm σ _)
  congr 1; ext x
  --> x : C5  ⊢ (long)
  rw [ev_T, ev_T, ← prod_mul_distrib, ← Equiv.prod_comp σ, Fin.prod_univ_five]
  show _ = f (σ 4) (x (σ 4)) * g (σ 4) (x (σ 4)) * (f (σ 3) (x (σ 3)) * g (σ 3) (x (σ 3)) * (f (σ 2) (x (σ 2)) * g (σ 2) (x (σ 2)) * (w (x (σ 0), x (σ 1)) * (f (σ 0) (x (σ 0)) * f (σ 1) (x (σ 1)) * (g (σ 0) (x (σ 0)) * g (σ 1) (x (σ 1)))))))
  ring
theorem N5_T (f g) : N5 (T5 f) (T5 g) = ∏ j, fS (f j) (g j) := by
  refine (int_one 0 (fun _ => 1) f g).trans ?_
  --> ⊢ ((∫ (x : Space), 1 * ((f 0) x * (g 0) x)) * ∏ j, if j = 0 then 1 else (fS (f j)) (g j)) = ∏ j, (fS (f j)) (g j)
  simp [Fin.prod_univ_five, ← fS_eq, mul_assoc]
theorem v5_T (i f g) : v5 i (T5 f) (T5 g) = fV (f i) (g i) * ∏ j, if j = i then 1 else fS (f j) (g j) := by
  rw [fV, fM_eq]; simp only [pb_eq]; /-> ⊢ ((v5 i) (T5 f)) (T5 g) = (∫ (x : Space), pb x * ((f i) x * (g i) x)) * … -/ exact int_one i pb f g
def fVV : BF V := wform evV decV (dec2 gP.v gP.v).wt
theorem fVV_eq (f g : V) : fVV f g = ∫ x, gP.v x * gP.v x * (f x * g x) := rfl
theorem q5_T1 (i f g) : q5 i i (T5 f) (T5 g) = fVV (f i) (g i) * ∏ j, if j = i then 1 else fS (f j) (g j) := by
  rw [fVV_eq]; simp only [pb_eq]; /-> ⊢ ((q5 i i) (T5 f)) (T5 g) = (∫ (x : Space), pb x * pb x * ((f i) x * (g i) x)) * … -/ exact int_one i (fun x => pb x * pb x) f g
theorem q5_T {i j} (h : i < j) (f g) : q5 i j (T5 f) (T5 g) = fV (f i) (g i) * fV (f j) (g j) * ∏ k, if k = i ∨ k = j then 1 else fS (f k) (g k) := by
  refine (int_two h.ne (fun p => pb p.1 * pb p.2) f g).trans (congrArg (· * _) ?_)
  --> ⊢ ∫ (p : Space × Space), pb p.1 * pb p.2 * ((f i) p.1 * (f j) p.2 * ((g i) p.1 * (g j) p.2)) = (fV (f i)) (g i) * (fV (f j)) (g j)
  rw [fV, fM_eq, fM_eq, ← integral_prod_mul]; /-> ⊢ … = ∫ (z : Space × Space), gP.v z.1 * ((f i) z.1 * (g i) z.1) * (gP.v z.2 * ((f j) z.2 * (g j) z.2)) ∂volume.prod volume -/ exact integral_congr_ae (.of_forall fun p => by simp only [pb_eq]; /-> p : Space × Space  ⊢ … = pb p.1 * ((f i) p.1 * (g i) p.1) * (pb p.2 * ((f j) p.2 * (g j) p.2)) -/ ring)
theorem w5_T {i j} (h : i < j) (f g) : w5 i j (T5 f) (T5 g) = gW (tp (f i) (f j)) (tp (g i) (g j)) * ∏ k, if k = i ∨ k = j then 1 else fS (f k) (g k) := int_two h.ne (fun p => ‖p.1-p.2‖⁻¹) f g
def fh0 : BF V := fT - ∑ c ∈ range 3, ZZ c • fU (nuc c)
theorem h5_T (i f g) : h5 i (T5 f) (T5 g) = fh0 (f i) (g i) * ∏ j, if j = i then 1 else fS (f j) (g j) := by
  have a c : jf none (wt5U i c) (T5 f) (T5 g) = fU c (f i) (g i) * ∏ j, if j = i then 1 else fS (f j) (g j) := by
    rw [jf_eq, fU_eq, ← int_one i (fun x => ‖x-c‖⁻¹) f g]; /-> ⊢ ∫ (x : C5), ‖x i - c‖⁻¹ * ((J5 none) (T5 f) x * (J5 none) (T5 g) x) = ∫ (x : C5), ‖x i - c‖⁻¹ * (ev5 (T5 f) x * ev5 (T5 g) x) -/ rfl
  have b k : jf (some (i,k)) Wt.one (T5 f) (T5 g) = fS (dV k (f i)) (dV k (g i)) * ∏ j, if j = i then 1 else fS (f j) (g j) := by
    have e (f x) : J5 (some (i,k)) (T5 f) x = ev5 (T5 fun j => if j = i then dV k (f j) else f j) x := jet_prod f _ x
    simp only [jf_eq, e]; rw [int_one i (fun _ => 1)]; congr 1
    --> ⊢ ∫ (x : Space), 1 * ((if i = i then (dV k) (f i) else f i) x * (if i = i then (dV k) (g i) else g i) x) = (fS ((dV k) (f i))) ((dV k) (g i))
    · simp [fS_eq]
    --> ⊢ (∏ j, if j = i then 1 else (fS (if j = i then (dV k) (f j) else f j)) (if j = i then (dV k) (g j) else g j)) = …
    · exact prod_congr rfl fun j _ => by split_ifs <;> rfl
  unfold h5 fh0; bil; /-> ⊢ 1 / 2 * ∑ d, ((jf (some (i, d)) N5._proof_1) (T5 f)) (T5 g) - ∑ x ∈ range 3, ZZ x * ((jf none ⋯) (T5 f)) (T5 g) = ((fT (f i)) (g i) - ∑ x ∈ range 3, ZZ x * ((fU (nuc x)) (f i)) (g i)) * … -/ simp only [a, b, fT_eq, sub_mul, mul_assoc, sum_mul]
def PS5 : Submodule ℝ W5 where
  carrier := {f | Pauli 3 (ev5 f)}
  add_mem' a b i j h k x := by simp only [map_add, Pi.add_apply, a i j h k x, b i j h k x, neg_add]
  zero_mem' i j h k x := by simp
  smul_mem' c _ a i j h k x := by simp [a i j h k x]
theorem PS5_iff {f} : f ∈ PS5 ↔ ∀ i j : Fin 5, i ≠ j → (i.val < 3 ↔ j.val < 3) → Pm5 (Equiv.swap i j) f = -f :=
  ⟨fun h i j a b => ext5 (h i j a b), fun h i j a b x => congrArg (fun f => ev5 f x) (h i j a b)⟩
def As2 : W5 →ₗ[ℝ] W5 := LinearMap.id - Pm5 (Equiv.swap 3 4)
def As5 : W5 →ₗ[ℝ] W5 := As2 ∘ₗ (LinearMap.id - Pm5 (Equiv.swap 0 1)) ∘ₗ (LinearMap.id - Pm5 (Equiv.swap 0 2) - Pm5 (Equiv.swap 1 2))
theorem As_fix {f} (h : f ∈ PS5) : As5 f = (12:ℝ) • f := by
  have a := PS5_iff.1 h
  --> a : ∀ (i j : Fin 5), i ≠ j → (↑i < 3 ↔ ↑j < 3) → (Pm5 (Equiv.swap i j)) f = -f
  simp only [As5, As2, LinearMap.comp_apply, LinearMap.sub_apply, LinearMap.id_apply, map_sub, map_neg, a 0 1 (by decide) (by decide), a 0 2 (by decide) (by decide), a 1 2 (by decide) (by decide), a 3 4 (by decide) (by decide)]
  --> ⊢ f - -f - -(f - -f) - -(f - -f - -(f - -f)) - -(f - -f - -(f - -f)) = 12 • f
  module
theorem swap_adj (B : BF W5) (p : ∀ σ f g, B (Pm5 σ f) (Pm5 σ g) = B f g) {g} (h : g ∈ PS5) (i j : Fin 5) (k : i ≠ j ∧ (i.val < 3 ↔ j.val < 3)) (f) : B (Pm5 (Equiv.swap i j) f) g = -B f g := by
  rw [← p (Equiv.swap i j) f g, PS5_iff.1 h i j k.1 k.2, map_neg, neg_neg]
theorem As_adj (B : BF W5) (p : ∀ σ f g, B (Pm5 σ f) (Pm5 σ g) = B f g) {g} (h : g ∈ PS5) (f) : B (As5 f) g = 12 * B f g := by
  have a := swap_adj B p h
  --> a : ∀ (i j : Fin 5), i ≠ j ∧ (↑i < 3 ↔ ↑j < 3) → ∀ (f : W5), (B ((Pm5 (Equiv.swap i j)) f)) g = -(B f) g
  simp only [As5, As2, LinearMap.comp_apply, LinearMap.sub_apply, LinearMap.id_apply, map_sub, a 0 1 (by decide), a 0 2 (by decide), a 1 2 (by decide), a 3 4 (by decide)]
  --> ⊢ (B f) g - -(B f) g - (-(B f) g - - -(B f) g) - (-(B f) g - - -(B f) g - (- -(B f) g - - - -(B f) g)) - (-(B f) g - - -(B f) g - (- -(B f) g - - - -(B f) g)) = 12 * (B f) g
  ring
theorem vsw {α} (a b c d e : α) : ![a,b,c,d,e] ∘ Equiv.swap 0 1 = ![b,a,c,d,e] ∧ ![a,b,c,d,e] ∘ Equiv.swap 0 2 = ![c,b,a,d,e] ∧ ![a,b,c,d,e] ∘ Equiv.swap 1 2 = ![a,c,b,d,e] ∧ ![a,b,c,d,e] ∘ Equiv.swap 3 4 = ![a,b,c,e,d] := by
  refine ⟨?_, ?_, ?_, ?_⟩ <;> funext i <;> fin_cases i <;> rfl
theorem As_mem (f) : As5 f ∈ PS5 := by
  intro i j h k x
  --> i j : Fin 5;  h : i ≠ j;  k : ↑i < 3 ↔ ↑j < 3;  x : Fin 5 → Space
  --> ⊢ ev5 (As5 f) (x ∘ ⇑(Equiv.swap i j)) = -ev5 (As5 f) x
  obtain ⟨a, b, c, d, e, rfl⟩ : ∃ a b c d e, x = ![a,b,c,d,e] := ⟨x 0, x 1, x 2, x 3, x 4, by funext i; /-> h : i✝ ≠ j;  k : ↑i✝ < 3 ↔ ↑j < 3  ⊢ x i = ![x 0, x 1, x 2, x 3, x 4] i -/ fin_cases i <;> rfl⟩
  --> ⊢ ev5 (As5 f) (![a, b, c, d, e] ∘ ⇑(Equiv.swap i j)) = -ev5 (As5 f) ![a, b, c, d, e]
  have : Equiv.swap i j = Equiv.swap 0 1 ∨ Equiv.swap i j = Equiv.swap 0 2 ∨ Equiv.swap i j = Equiv.swap 1 2 ∨ Equiv.swap i j = Equiv.swap 3 4 := by revert i j; /-> ⊢ ∀ (i j : Fin 5), i ≠ j → (↑i < 3 ↔ ↑j < 3) → … -/ decide
  rcases this with h | h | h | h <;> rw [h] <;> simp only [As5, As2, LinearMap.comp_apply, LinearMap.sub_apply, LinearMap.id_apply, map_sub, Pi.sub_apply, ev_Pm, vsw] <;> ring
def rq : ℝ := (√12)⁻¹
theorem rq_sq : rq * rq = 1/12 := by rw [rq, ← mul_inv, mul_self_sqrt] <;> norm_num
def det5 (f : Fin 5 → V) : W5 := rq • As5 (T5 f)
def Alg : Submodule ℝ W5 := Submodule.span ℝ (Set.range T5)
theorem As_alg {f} (h : f ∈ Alg) : As5 f ∈ Alg := by
  have p (σ) : Alg ≤ Alg.comap (Pm5 σ) := Submodule.span_le.2 (by rintro _ ⟨g, rfl⟩; /-> σ : Equiv.Perm (Fin 5);  g : Fin 5 → V  ⊢ T5 g ∈ ↑(Submodule.comap (Pm5 σ) Alg) -/ exact Submodule.subset_span ⟨_, (Pm_T σ g).symm⟩)
  have q (σ) {f} (h : f ∈ Alg) : f - Pm5 σ f ∈ Alg := sub_mem h (p σ h)
  exact q _ (q _ (sub_mem (q _ h) (p _ h)))
theorem V5_eq (f g) : V5 f g = ∫ x, probe x * (ev5 f x * ev5 g x) := by
  unfold V5 probe; bil; simp only [sum_mul]
  --> ⊢ ∑ d, ((v5 d) f) g = ∫ (x : Fin 5 → Space), ∑ i, rexp (-1.2 * ‖x i - !₂[-1.218, 2.828, 0]‖ ^ 2) * (ev5 f x * ev5 g x)
  exact (integral_finset_sum _ fun i _ => wt5V i _ ((dec5 none f).mul (dec5 none g))).symm
theorem N5_eq (f g) : N5 f g = ∫ x, ev5 f x * ev5 g x := by simp only [N5, jf_eq, one_mul, J5n]
def HI5 (f : C5 → ℝ) (a : ℝ) : Prop := Integrable f ∧ ∫ x, f x = a
lemma HI5.add {f g a b} (h : HI5 f a) (k : HI5 g b) : HI5 (fun x => f x + g x) (a+b) := ⟨h.1.add k.1, by rw [integral_add h.1 k.1, h.2, k.2]⟩
lemma HI5.sub {f g a b} (h : HI5 f a) (k : HI5 g b) : HI5 (fun x => f x - g x) (a-b) := ⟨h.1.sub k.1, by rw [integral_sub h.1 k.1, h.2, k.2]⟩
lemma HI5.mul {f a} (h : HI5 f a) (c : ℝ) : HI5 (fun x => c * f x) (c*a) := ⟨h.1.const_mul c, by rw [integral_const_mul, h.2]⟩
lemma HI5.sum {ι : Type} (s : Finset ι) {f : ι → C5 → ℝ} {a : ι → ℝ} (h : ∀ i, HI5 (f i) (a i)) : HI5 (fun x => ∑ i ∈ s, f i x) (∑ i ∈ s, a i) := ⟨integrable_finset_sum _ fun i _ => (h i).1, by rw [integral_finset_sum _ fun i _ => (h i).1]; exact sum_congr rfl fun i _ => (h i).2⟩
lemma HI5.pos {f a} (h : HI5 f a) (k : ∀ x, 0 ≤ f x) : 0 ≤ a := h.2 ▸ integral_nonneg k
lemma hiJ (o) {w} (h : Wt w) (f g) : HI5 (fun x => w x * (J5 o f x * J5 o g x)) (jf o h f g) := ⟨h _ ((dec5 o f).mul (dec5 o g)), rfl⟩
lemma hiN (f g) : HI5 (fun x => 1 * (ev5 f x * ev5 g x)) (N5 f g) := hiJ none Wt.one f g
lemma hiV (f g) : HI5 (fun x => (∑ i, pb (x i)) * (ev5 f x * ev5 g x)) (V5 f g) := by
  unfold V5; bil; simp only [sum_mul]; /-> ⊢ HI5 (fun x => ∑ i, pb (x i) * (ev5 f x * ev5 g x)) (∑ d, ((v5 d) f) g) -/ exact HI5.sum _ fun i => hiJ none (wt5V i) f g
theorem pos5 (f) : 0 ≤ N5 f f ∧ 0 ≤ V5 f f ∧ V5 f f ≤ 5 * N5 f f := by
  refine ⟨(hiN f f).pos fun x => by nlinarith, (hiV f f).pos fun x => mul_nonneg (sum_nonneg fun i _ => (pb_bd _).1) (mul_self_nonneg _), sub_nonneg.1 ((((hiN f f).mul 5).sub (hiV f f)).pos fun x => ?_)⟩
  --> x : C5  ⊢ 0 ≤ 5 * (1 * (ev5 f x * ev5 f x)) - (∑ i, pb (x i)) * (ev5 f x * ev5 f x)
  have : ∑ i, pb (x i) ≤ 5 := (sum_le_sum fun i _ => (pb_bd _).2).trans (by simp)
  nlinarith [mul_self_nonneg (ev5 f x)]
theorem bes5 (a b u) : 2 * N5 a u + 2 * V5 b u ≤ N5 u u + N5 a a + 2 * V5 a b + Q5 b b := by
  have q : HI5 (fun x => (∑ i, pb (x i)) * (∑ i, pb (x i)) * (ev5 b x * ev5 b x)) (Q5 b b) := by
    unfold Q5; bil; simp only [sum_mul_sum]; simp only [sum_mul]; /-> ⊢ HI5 (fun x => ∑ x_1, ∑ i, pb (x x_1) * pb (x i) * (ev5 b x * ev5 b x)) (∑ x, ∑ d, ((q5 x d) b) b) -/ exact HI5.sum _ fun i => HI5.sum _ fun j => hiJ none (wt5Q i j) b b
  refine sub_nonneg.1 ((((((hiN u u).add (hiN a a)).add ((hiV a b).mul 2)).add q).sub (((hiN a u).mul 2).add ((hiV b u).mul 2))).pos fun x => ?_)
  --> x : C5
  --> ⊢ 0 ≤ 1 * (ev5 u x * ev5 u x) + 1 * (ev5 a x * ev5 a x) + 2 * ((∑ i, pb (x i)) * (ev5 a x * ev5 b x)) + ((∑ i, pb (x i)) * ∑ i, pb (x i)) * (ev5 b x * ev5 b x) - (2 * (1 * (ev5 a x * ev5 u x)) + 2 * ((∑ i, pb (x i)) * (ev5 b x * ev5 u x)))
  nlinarith [sq_nonneg (ev5 u x - ev5 a x - (∑ i, pb (x i)) * ev5 b x)]
theorem energy5 (f) : (molecule 5 3 nuclei).energy (ev5 f) = H5 f f + nuclearRepulsion nuclei * N5 f f := by
  unfold H5 h5; bil
  --> ⊢ … = ∑ x, (1 / 2 * ∑ d, ((jf (some (x, d)) N5._proof_1) f) f - ∑ x_1 ∈ range 3, ZZ x_1 * ((jf none ⋯) f) f) + 1 / 2 * ∑ x, ∑ d, ((w5 x d) f) f + nuclearRepulsion nuclei * (N5 f) f
  refine .trans ?_ (((HI5.sum univ fun i => ((HI5.sum univ fun k => hiJ (some (i,k)) Wt.one f f).mul (1/2)).sub (HI5.sum (range 3) fun c => (hiJ none (wt5U i (nuc c)) f f).mul (ZZ c))).add ((HI5.sum univ fun i => HI5.sum univ fun j => hiJ none (wt5W i j) f f).mul (1/2))).add ((hiN f f).mul (nuclearRepulsion nuclei))).2
  --> ⊢ … = ∫ (x : C5), (fun x => ∑ i, (1 / 2 * ∑ i_1, 1 * ((J5 (some (i, i_1))) f x * (J5 (some (i, i_1))) f x) - ∑ i_1 ∈ range 3, ZZ i_1 * (‖x i - nuc i_1‖⁻¹ * ((J5 none) f x * (J5 none) f x))) + 1 / 2 * ∑ i, ∑ i_1, ‖x i - x i_1‖⁻¹ * ((J5 none) f x * (J5 none) f x) + nuclearRepulsion nuclei * (1 * (ev5 f x * ev5 f x))) x
  refine integral_congr_ae (.of_forall fun x => ?_)
  --> x : Fin 5 → Space
  --> ⊢ (fun x => kinetic (molecule 5 3 nuclei).mass (ev5 f) x + (molecule 5 3 nuclei).potential x * ev5 f x ^ 2) x = …
  have n : nuclei = [(ZZ 0, nuc 0), (ZZ 1, nuc 1), (ZZ 2, nuc 2)] := by norm_num [nuclei, ZZ, nuc, nx, ny]
  have I (i : Fin 5) : Iio i = univ.filter (· < i) := by ext; /-> ⊢ a✝ ∈ Iio i ↔ a✝ ∈ {x | x < i} -/ simp
  simp only [molecule]; generalize nuclearRepulsion nuclei = R
  --> R : ℝ
  --> ⊢ kinetic (fun x => 1) (ev5 f) x + (coulomb nuclei x + R) * ev5 f x ^ 2 = … + R * (1 * (ev5 f x * ev5 f x))
  simp only [kinetic, coulomb, n, J5s, J5n, ee, I, sum_filter, List.map, List.sum_cons, List.sum_nil, sum_range_succ, sum_range_zero, Fin.sum_univ_five, Fin.sum_univ_three, Fin.reduceLT, lt_self_iff_false, if_true, if_false, sub_self, norm_zero, inv_zero]
  simp only [norm_sub_rev (x 0) (x _), norm_sub_rev (x 1) (x 2), norm_sub_rev (x 1) (x 3), norm_sub_rev (x 1) (x 4), norm_sub_rev (x 2) (x 3), norm_sub_rev (x 2) (x 4), norm_sub_rev (x 3) (x 4)]
  ring
end Numerics
end

noncomputable section
namespace Numerics
open MeasureTheory Finset Real
open Filter Topology
def Conv (u : ℕ → W5) (f : W5) : Prop := ∀ o, (∃ g : C5 → ℝ, Dec g ∧ ∀ n x, |J5 o (u n) x| ≤ g x) ∧ ∀ x, Tendsto (fun n => J5 o (u n) x) atTop (𝓝 (J5 o f x))
theorem Conv.const (f) : Conv (fun _ => f) f := fun o => ⟨⟨_, (dec5 o f).abs, fun _ _ => le_rfl⟩, fun _ => tendsto_const_nhds⟩
theorem Conv.sub {u v f g} (a : Conv u f) (b : Conv v g) : Conv (fun n => u n - v n) (f-g) := fun o => by
  --> ⊢ (∃ g, Dec g ∧ ∀ (n : ℕ) (x : C5), |(J5 o) ((fun n => u n - v n) n) x| ≤ g x) ∧ ∀ (x : C5), Tendsto (fun n => (J5 o) ((fun n => u n - v n) n) x) atTop (𝓝 ((J5 o) (f - g) x))
  obtain ⟨⟨p, p1, p2⟩, p3⟩ := a o
  --> p3 : ∀ (x : C5), Tendsto (fun n => (J5 o) (u n) x) atTop (𝓝 ((J5 o) f x));  p : C5 → ℝ;  p1 : Dec p
  --> p2 : ∀ (n : ℕ) (x : C5), |(J5 o) (u n) x| ≤ p x
  obtain ⟨⟨q, q1, q2⟩, q3⟩ := b o
  --> q3 : ∀ (x : C5), Tendsto (fun n => (J5 o) (v n) x) atTop (𝓝 ((J5 o) g x));  q : C5 → ℝ;  q1 : Dec q
  --> q2 : ∀ (n : ℕ) (x : C5), |(J5 o) (v n) x| ≤ q x
  simp only [map_sub, Pi.sub_apply]
  --> ⊢ (∃ g, Dec g ∧ ∀ (n : ℕ) (x : C5), |(J5 o) (u n) x - (J5 o) (v n) x| ≤ g x) ∧ ∀ (x : C5), Tendsto (fun n => (J5 o) (u n) x - (J5 o) (v n) x) atTop (𝓝 ((J5 o) f x - (J5 o) g x))
  exact ⟨⟨_, p1.add q1, fun n x => (abs_sub _ _).trans (add_le_add (p2 n x) (q2 n x))⟩, fun x => (p3 x).sub (q3 x)⟩
lemma Conv.perm {u f} (a : Conv u f) (σ) : Conv (fun n => Pm5 σ (u n)) (Pm5 σ f) := fun o => by
  --> ⊢ (∃ g, Dec g ∧ ∀ (n : ℕ) (x : C5), |(J5 o) ((fun n => (Pm5 σ) (u n)) n) x| ≤ g x) ∧ ∀ (x : C5), Tendsto (fun n => (J5 o) ((fun n => (Pm5 σ) (u n)) n) x) atTop (𝓝 ((J5 o) ((Pm5 σ) f) x))
  obtain ⟨⟨p, p1, p2⟩, p3⟩ := a (o.map fun p => (σ.symm p.1, p.2))
  --> p3 : ∀ (x : C5), Tendsto (fun n => (J5 (Option.map (fun p => ((Equiv.symm σ) p.1, p.2)) o)) (u n) x) atTop (𝓝 ((J5 (Option.map (fun p => ((Equiv.symm σ) p.1, p.2)) o)) f x))
  --> p : C5 → ℝ;  p1 : Dec p
  --> p2 : ∀ (n : ℕ) (x : C5), |(J5 (Option.map (fun p => ((Equiv.symm σ) p.1, p.2)) o)) (u n) x| ≤ p x
  simp only [J_Pm]
  --> ⊢ (∃ g, Dec g ∧ ∀ (n : ℕ) (x : C5), |(J5 (Option.map (fun p => ((Equiv.symm σ) p.1, p.2)) o)) (u n) (x ∘ ⇑σ)| ≤ g x) ∧ ∀ (x : C5), Tendsto (fun n => (J5 (Option.map (fun p => ((Equiv.symm σ) p.1, p.2)) o)) (u n) (x ∘ ⇑σ)) atTop (𝓝 ((J5 (Option.map (fun p => ((Equiv.symm σ) p.1, p.2)) o)) f (x ∘ ⇑σ)))
  exact ⟨⟨_, p1.lin (pL σ), fun n x => p2 n _⟩, fun x => p3 _⟩
lemma Conv.jf {u v f g} (a : Conv u f) (b : Conv v g) (o) {w} (h : Wt w) : Tendsto (fun n => jf o h (u n) (v n)) atTop (𝓝 (jf o h f g)) := by
  obtain ⟨⟨p, p1, p2⟩, p3⟩ := a o
  --> p3 : ∀ (x : C5), Tendsto (fun n => (J5 o) (u n) x) atTop (𝓝 ((J5 o) f x));  p : C5 → ℝ;  p1 : Dec p
  --> p2 : ∀ (n : ℕ) (x : C5), |(J5 o) (u n) x| ≤ p x
  obtain ⟨⟨q, q1, q2⟩, q3⟩ := b o
  --> q3 : ∀ (x : C5), Tendsto (fun n => (J5 o) (v n) x) atTop (𝓝 ((J5 o) g x));  q : C5 → ℝ;  q1 : Dec q
  --> q2 : ∀ (n : ℕ) (x : C5), |(J5 o) (v n) x| ≤ q x
  simp only [jf_eq]
  --> ⊢ Tendsto (fun n => ∫ (x : C5), w x * ((J5 o) (u n) x * (J5 o) (v n) x)) atTop (𝓝 (∫ (x : C5), w x * ((J5 o) f x * (J5 o) g x)))
  refine tendsto_integral_of_dominated_convergence _ (fun n => (h _ ((dec5 _ _).mul (dec5 _ _))).1) (h _ (p1.mul q1)).norm (fun n => .of_forall fun x => ?_) (.of_forall fun x => ((p3 x).mul (q3 x)).const_mul _)
  --> n : ℕ;  x : C5  ⊢ ‖w x * ((J5 o) (u n) x * (J5 o) (v n) x)‖ ≤ ‖w x * (p x * q x)‖
  simp only [norm_mul, Real.norm_eq_abs]
  --> ⊢ |w x| * (|(J5 o) (u n) x| * |(J5 o) (v n) x|) ≤ |w x| * (|p x| * |q x|)
  exact mul_le_mul_of_nonneg_left (mul_le_mul ((p2 n x).trans (le_abs_self _)) ((q2 n x).trans (le_abs_self _)) (abs_nonneg _) (abs_nonneg _)) (abs_nonneg _)
theorem Conv.N {u v f g} (a : Conv u f) (b : Conv v g) : Tendsto (fun n => N5 (u n) (v n)) atTop (𝓝 (N5 f g)) := a.jf b _ _
theorem Conv.V {u v f g} (a : Conv u f) (b : Conv v g) : Tendsto (fun n => V5 (u n) (v n)) atTop (𝓝 (V5 f g)) := by
  unfold V5; bil; /-> ⊢ Tendsto (fun n => ∑ d, ((v5 d) (u n)) (v n)) atTop (𝓝 (∑ d, ((v5 d) f) g)) -/ exact tendsto_finset_sum _ fun i _ => a.jf b _ _
theorem Conv.H {u v f g} (a : Conv u f) (b : Conv v g) : Tendsto (fun n => H5 (u n) (v n)) atTop (𝓝 (H5 f g)) := by
  unfold H5 h5; bil
  --> ⊢ Tendsto (fun n => ∑ x, (1 / 2 * ∑ d, ((Numerics.jf (some (x, d)) N5._proof_1) (u n)) (v n) - ∑ x_1 ∈ range 3, ZZ x_1 * ((Numerics.jf none ⋯) (u n)) (v n)) + 1 / 2 * ∑ x, ∑ d, ((w5 x d) (u n)) (v n)) atTop (𝓝 (∑ x, (1 / 2 * ∑ d, ((Numerics.jf (some (x, d)) N5._proof_1) f) g - ∑ x_1 ∈ range 3, ZZ x_1 * ((Numerics.jf none ⋯) f) g) + 1 / 2 * ∑ x, ∑ d, ((w5 x d) f) g))
  exact (tendsto_finset_sum _ fun i _ => ((tendsto_finset_sum _ fun k _ => a.jf b _ _).const_mul _).sub (tendsto_finset_sum _ fun k _ => (a.jf b _ _).const_mul _)).add ((tendsto_finset_sum _ fun i _ => tendsto_finset_sum _ fun j _ => a.jf b _ _).const_mul _)
lemma dec_cs {f : C5 → ℝ} (c : Continuous f) (h : HasCompactSupport f) : Dec f := by
  refine ⟨c.measurable, fun k => ?_⟩
  --> k : ℕ  ⊢ ∃ C, ∀ (x : C5), (1 + ‖x‖) ^ k * |f x| ≤ C
  obtain ⟨C, b⟩ := Continuous.bounded_above_of_compact_support (f := fun x : C5 => (1+‖x‖)^k * |f x|) (by fun_prop) h.abs.mul_left
  --> C : ℝ;  b : ∀ (x : C5), ‖(1 + ‖x‖) ^ k * |f x|‖ ≤ C
  exact ⟨C, fun x => (le_abs_self _).trans (b x)⟩
lemma jet_zero {f x} (h : x ∉ tsupport f) (o) : jet o f x = 0 := by
  cases o
  --> ⊢ jet none f x = 0
  · exact image_eq_zero_of_notMem_tsupport h
  --> val✝ : Fin 5 × Fin 3  ⊢ jet (some val✝) f x = 0
  · simp [jet, fderiv_of_notMem_tsupport ℝ h]
lemma jet_cs {f} (h : HasCompactSupport f) (o) : HasCompactSupport (jet o f) := HasCompactSupport.intro h fun _ k => jet_zero k o
theorem lift5 {f} (s : Smo f) (h : HasCompactSupport f) : ∃ u, ev5 u = f := ⟨⟨f, s, fun o => dec_cs (jet_cont s o) (jet_cs h o)⟩, rfl⟩
theorem cutoff {f} (h : f ∈ PS5) : ∃ u, Conv u f ∧ ∀ n, u n ∈ PS5 ∧ HasCompactSupport (ev5 (u n)) := by
  let b : ContDiffBump (0:Space) := ⟨1, 2, one_pos, one_lt_two⟩
  obtain ⟨X, hX⟩ : ∃ X, ∀ x, ev5 X x = ∏ i, b (x i) := ⟨T5 fun _ => b.hasCompactSupport.toSchwartzMap b.contDiff, fun _ => rfl⟩
  have X0 : ev5 X 0 = 1 := by simp [hX, b.one_of_mem_closedBall (Metric.mem_closedBall_self b.rIn_pos.le)]
  have Xc : HasCompactSupport (ev5 X) := HasCompactSupport.intro (isCompact_univ_pi fun _ => b.hasCompactSupport) fun x k => by
    --> x : C5;  k : x ∉ Set.univ.pi fun x => tsupport ↑b  ⊢ ev5 X x = 0
    simp only [Set.mem_univ_pi, not_forall] at k; obtain ⟨i, k⟩ := k
    --> i : Fin 5;  k : x i ∉ tsupport ↑b
    rw [hX]; /-> ⊢ ∏ i, ↑b (x i) = 0 -/ exact prod_eq_zero (mem_univ i) (image_eq_zero_of_notMem_tsupport k)
  obtain ⟨t, -, t1, t2⟩ := exists_seq_strictAnti_tendsto' (one_pos (α := ℝ))
  --> t : ℕ → ℝ;  t1 : ∀ (n : ℕ), t n ∈ Set.Ioo 0 1;  t2 : Tendsto t atTop (𝓝 0)
  have cs n : HasCompactSupport fun x => ev5 X (t n • x) * ev5 f x := (Xc.comp_smul (t1 n).1.ne').mul_right
  choose u hu using fun n => lift5 (f := fun x => ev5 X (t n • x) * ev5 f x) (((smo5 X).comp (contDiff_const_smul _)).mul (smo5 f)) (cs n)
  --> u : ℕ → W5;  hu : ∀ (n : ℕ), ev5 (u n) = fun x => ev5 X (t n • x) * ev5 f x
  have l (o) (x : C5) : Tendsto (fun n => J5 o X (t n • x)) atTop (𝓝 (J5 o X 0)) := ((jet_cont (smo5 X) o).tendsto 0).comp (by simpa using t2.smul_const x)
  choose C c using fun o => (dec5 o X).bdd
  --> C : JO → ℝ;  c : ∀ (o : JO) (x : C5), |(J5 o) X x| ≤ C o
  have m (o y) (z : ℝ) : |J5 o X y * z| ≤ C o * |z| := by rw [abs_mul]; gcongr; /-> ⊢ |(J5 o) X y| ≤ C o -/ exact c _ _
  refine ⟨u, fun o => ?_, fun n => ⟨fun i j a k x => ?_, hu n ▸ cs n⟩⟩
  --> o : JO
  --> ⊢ (∃ g, Dec g ∧ ∀ (n : ℕ) (x : C5), |(J5 o) (u n) x| ≤ g x) ∧ ∀ (x : C5), Tendsto (fun n => (J5 o) (u n) x) atTop (𝓝 ((J5 o) f x))
  · cases o with
    | none =>
      --> ⊢ (∃ g, Dec g ∧ ∀ (n : ℕ) (x : C5), |(J5 none) (u n) x| ≤ g x) ∧ ∀ (x : C5), Tendsto (fun n => (J5 none) (u n) x) atTop (𝓝 ((J5 none) f x))
      simp only [J5n, hu]
      --> ⊢ (∃ g, Dec g ∧ ∀ (n : ℕ) (x : C5), |ev5 X (t n • x) * ev5 f x| ≤ g x) ∧ ∀ (x : C5), Tendsto (fun n => ev5 X (t n • x) * ev5 f x) atTop (𝓝 (ev5 f x))
      exact ⟨⟨_, (dec5 none f).abs.smul (C none), fun n x => m none _ _⟩, fun x => by simpa [J5n, X0] using (l none x).mul_const (ev5 f x)⟩
    | some p =>
      --> p : Fin 5 × Fin 3
      --> ⊢ (∃ g, Dec g ∧ ∀ (n : ℕ) (x : C5), |(J5 (some p)) (u n) x| ≤ g x) ∧ ∀ (x : C5), Tendsto (fun n => (J5 (some p)) (u n) x) atTop (𝓝 ((J5 (some p)) f x))
      have e (n x) : J5 (some p) (u n) x = J5 none X (t n • x) * J5 (some p) f x + t n * (J5 (some p) X (t n • x) * ev5 f x) := by
        have : HasFDerivAt (fun x => ev5 X (t n • x) * ev5 f x) _ x := ((smoD (smo5 X) (t n • x)).hasFDerivAt.comp x ((hasFDerivAt_id (𝕜 := ℝ) x).const_smul (t n))).mul (smoD (smo5 f) x).hasFDerivAt
        --> this : HasFDerivAt (fun x => ev5 X (t n • x) * ev5 f x) ((ev5 X ∘ HSMul.hSMul (t n)) x • fderiv ℝ (ev5 f) x + ev5 f x • fderiv ℝ (ev5 X) (t n • x) ∘SL (t n • ContinuousLinearMap.id ℝ C5)) x
        simp only [J5s, J5n, hu, this.fderiv]; simp; /-> ⊢ ev5 f x * (t n * (fderiv ℝ (ev5 X) (t n • x)) (Pi.single p.1 (ee p.2))) = t n * ((fderiv ℝ (ev5 X) (t n • x)) (Pi.single p.1 (ee p.2)) * ev5 f x) -/ ring
      simp only [e]
      --> ⊢ (∃ g, Dec g ∧ ∀ (n : ℕ) (x : C5), |(J5 none) X (t n • x) * (J5 (some p)) f x + t n * ((J5 (some p)) X (t n • x) * ev5 f x)| ≤ g x) ∧ ∀ (x : C5), Tendsto (fun n => (J5 none) X (t n • x) * (J5 (some p)) f x + t n * ((J5 (some p)) X (t n • x) * ev5 f x)) atTop (𝓝 ((J5 (some p)) f x))
      refine ⟨⟨_, ((dec5 (some p) f).abs.smul (C none)).add ((dec5 none f).abs.smul (C (some p))), fun n x => (abs_add_le _ _).trans (add_le_add (m _ _ _) ?_)⟩, fun x => by simpa [J5n, X0] using ((l none x).mul_const (J5 (some p) f x)).add (t2.mul ((l (some p) x).mul_const (ev5 f x)))⟩
      --> n : ℕ;  x : C5  ⊢ |t n * ((J5 (some p)) X (t n • x) * ev5 f x)| ≤ C (some p) * |(J5 none) f x|
      rw [abs_mul, abs_of_pos (t1 n).1]; /-> ⊢ t n * |(J5 (some p)) X (t n • x) * ev5 f x| ≤ C (some p) * |(J5 none) f x| -/ exact (mul_le_of_le_one_left (abs_nonneg _) (t1 n).2.le).trans (m _ _ _)
  --> n : ℕ;  i j : Fin 5;  a : i ≠ j;  k : ↑i < 3 ↔ ↑j < 3;  x : Fin 5 → Space
  --> ⊢ ev5 (u n) (x ∘ ⇑(Equiv.swap i j)) = -ev5 (u n) x
  · simp only [hu, hX]; rw [h i j a k x, mul_neg]; congr 2
    --> ⊢ ∏ i_1, ↑b ((t n • x ∘ ⇑(Equiv.swap i j)) i_1) = ∏ i, ↑b ((t n • x) i)
    exact Equiv.prod_comp (Equiv.swap i j) fun i => b (t n • x i)
lemma moll {δ : ℝ} (d : 0 < δ) : ∃ (β : W5) (T : C5 → W5), (∀ y, T y ∈ Alg) ∧ (∀ o y x, J5 o (T y) x = J5 o β (x-y)) ∧ (∀ x, 0 ≤ ev5 β x) ∧ ∫ x, ev5 β x = 1 ∧ Function.support (ev5 β) ⊆ Metric.ball 0 δ := by
  let b : ContDiffBump (0:Space) := ⟨δ/2, δ, by linarith, by linarith⟩
  have this (y : Space) : ∃ g : V, ∀ x, g x = b.normed volume (x-y) := ⟨HasCompactSupport.toSchwartzMap (f := fun x => b.normed volume (x-y)) (b.hasCompactSupport_normed.comp_homeomorph (Homeomorph.subRight y)) (b.contDiff_normed.comp (contDiff_id.sub contDiff_const)), fun _ => rfl⟩
  choose g hg using this
  --> g : Space → V;  hg : ∀ (y x : Space), (g y) x = b.normed volume (x - y)
  refine ⟨T5 fun _ => g 0, fun y => T5 fun i => g (y i), fun y => Submodule.subset_span ⟨_, rfl⟩, fun o y x => ?_, fun x => ?_, ?_, fun x h => ?_⟩
  --> o : JO;  y x : C5  ⊢ (J5 o) ((fun y => T5 fun i => g (y i)) y) x = (J5 o) (T5 fun x => g 0) (x - y)
  · have : ev5 (T5 fun i => g (y i)) = fun x => ev5 (T5 fun _ => g 0) (x-y) := by ext x; /-> ⊢ ev5 (T5 fun i => g (y i)) x = ev5 (T5 fun x => g 0) (x - y) -/ simp [ev_T, hg]
    --> this : ev5 (T5 fun i => g (y i)) = fun x => ev5 (T5 fun x => g 0) (x - y)
    cases o <;> simp only [J5n, J5s, this, fderiv_comp_sub]
  --> x : C5  ⊢ 0 ≤ ev5 (T5 fun x => g 0) x
  · rw [ev_T]; /-> ⊢ 0 ≤ ∏ i, (g 0) (x i) -/ exact prod_nonneg fun i _ => by rw [hg]; /-> i : Fin 5;  x✝ : i ∈ univ  ⊢ 0 ≤ b.normed volume (x i - 0) -/ exact b.nonneg_normed _
  --> ⊢ ∫ (x : C5), ev5 (T5 fun x => g 0) x = 1
  · simp only [ev_T, hg, sub_zero]; rw [integral_fintype_prod_volume_eq_prod (fun _ x => b.normed volume x)]; /-> ⊢ ∏ i, ∫ (x : Space), b.normed volume x = 1 -/ simp [b.integral_normed]
  --> x : C5;  h : x ∈ Function.support (ev5 (T5 fun x => g 0))  ⊢ x ∈ Metric.ball 0 δ
  · rw [Metric.mem_ball, dist_pi_lt_iff d]; intro i
    --> i : Fin 5  ⊢ dist (x i) (0 i) < δ
    have := prod_ne_zero_iff.1 (show ∏ i, g 0 (x i) ≠ 0 from h) i (mem_univ i)
    --> this : (g 0) (x i) ≠ 0
    rw [hg, sub_zero] at this
    --> this : b.normed volume (x i) ≠ 0
    exact (b.support_normed_eq (μ := volume)).subset this
lemma ibp5 (f β) (h : HasCompactSupport (ev5 f)) (o x) : ∫ y, ev5 f y * J5 o β (x-y) = ∫ y, J5 o f y * ev5 β (x-y) := by
  cases o with
  --> ⊢ ∫ (y : C5), ev5 f y * (J5 none) β (x - y) = ∫ (y : C5), (J5 none) f y * ev5 β (x - y)
  | none => rfl
  | some p =>
    --> p : Fin 5 × Fin 3
    --> ⊢ ∫ (y : C5), ev5 f y * (J5 (some p)) β (x - y) = ∫ (y : C5), (J5 (some p)) f y * ev5 β (x - y)
    have s : Smo fun y => ev5 β (x-y) := (smo5 β).comp (contDiff_const.sub contDiff_id)
    have I (o o') : Integrable fun y => jet o (ev5 f) y * jet o' (fun y => ev5 β (x-y)) y := ((jet_cont (smo5 f) o).mul (jet_cont s o')).integrable_of_hasCompactSupport (jet_cs h o).mul_right
    have := integral_mul_fderiv_eq_neg_fderiv_mul_of_integrable (μ := volume) (f := ev5 f) (g := fun y => ev5 β (x-y)) (v := Pi.single p.1 (ee p.2)) (I (some p) none) (I none (some p)) (I none none) (by intro y; intros; exact smoD (smo5 f) _) (by intro y; intros; /-> y : C5;  a✝ : y ∈ tsupport (ev5 f)  ⊢ DifferentiableAt ℝ (fun y => ev5 β (x - y)) y -/ exact smoD s _)
    --> this : ∫ (x_1 : C5), ev5 f x_1 * (fderiv ℝ (fun y => ev5 β (x - y)) x_1) (Pi.single p.1 (ee p.2)) = -∫ (x_1 : C5), (fderiv ℝ (ev5 f) x_1) (Pi.single p.1 (ee p.2)) * ev5 β (x - x_1)
    have e y : HasFDerivAt (fun y => ev5 β (x-y)) _ y := (smoD (smo5 β) (x-y)).hasFDerivAt.comp y ((hasFDerivAt_id (𝕜 := ℝ) y).const_sub x)
    --> e : ∀ (y : C5), HasFDerivAt (fun y => ev5 β (x - y)) (fderiv ℝ (ev5 β) (x - y) ∘SL (-ContinuousLinearMap.id ℝ C5)) y
    simpa [fun y => (e y).fderiv, integral_neg, J5s] using this
lemma int_near {E : Type} [NormedAddCommGroup E] [NormedSpace ℝ E] [CompleteSpace E] (M : Submodule ℝ E) (g : C5 → E) (h : ∀ y, g y ∈ M) {ε : ℝ} (e : 0 < ε) : ∃ b ∈ M, dist (∫ y, g y) b < ε := by
  refine Metric.mem_closure_iff.1 ?_ ε e
  --> ⊢ ∫ (y : C5), g y ∈ closure[PseudoMetricSpace.toUniformSpace.toTopologicalSpace] ↑M
  have : ∫ y, g y = _ := M.topologicalClosure.subtypeₗᵢ.integral_comp_comm (μ := volume) fun y => ⟨g y, M.le_topologicalClosure (h y)⟩
  --> this : ∫ (y : C5), g y = M.topologicalClosure.subtypeₗᵢ (∫ (x : C5), ⟨g x, ⋯⟩)
  rw [this]; /-> ⊢ M.topologicalClosure.subtypeₗᵢ (∫ (x : C5), ⟨g x, ⋯⟩) ∈ … -/ exact Subtype.prop _
lemma near5 (f) (h : HasCompactSupport (ev5 f)) {R : ℝ} (r : ∀ x ∈ tsupport (ev5 f), ‖x‖ ≤ R) {ε : ℝ} (e : 0 < ε) : ∃ u ∈ Alg, ∀ o x, (R+1 < ‖x‖ → J5 o u x = 0) ∧ |J5 o u x - J5 o f x| ≤ 2*ε := by
  have uc : ∀ᶠ p : C5 × C5 in uniformity C5, ∀ o, dist (J5 o f p.1) (J5 o f p.2) < ε := eventually_all.2 fun o => (jet_cs h o).uniformContinuous_of_continuous (jet_cont (smo5 f) o) (Metric.dist_mem_uniformity e)
  obtain ⟨δ, d, hd⟩ := Metric.mem_uniformity_dist.1 uc
  --> δ : ℝ;  d : δ > 0
  --> hd : ∀ ⦃a b : C5⦄, dist a b < δ → (a, b) ∈ {x | (fun p => ∀ (o : JO), dist ((J5 o) f p.1) ((J5 o) f p.2) < ε) x}
  obtain ⟨β, T, t1, t2, b1, b2, b3⟩ := moll (lt_min d one_pos)
  --> β : W5;  T : C5 → W5;  t1 : ∀ (y : C5), T y ∈ Alg
  --> t2 : ∀ (o : JO) (y x : C5), (J5 o) (T y) x = (J5 o) β (x - y);  b1 : ∀ (x : C5), 0 ≤ ev5 β x
  --> b2 : ∫ (x : C5), ev5 β x = 1;  b3 : Function.support (ev5 β) ⊆ Metric.ball 0 (min δ 1)
  let K := Metric.closedBall (0:C5) (R+1)
  have : CompactSpace K := isCompact_iff_compactSpace.1 (isCompact_closedBall _ _)
  obtain ⟨J, hJ⟩ : ∃ J : W5 →ₗ[ℝ] (JO → C(K,ℝ)), ∀ u o x, J u o x = J5 o u x := ⟨⟨⟨fun u o => ⟨fun x => J5 o u x, (jet_cont (smo5 u) o).comp continuous_subtype_val⟩, fun a b => by ext o x; exact congrFun ((J5 o).map_add a b) x.1⟩, fun a b => by ext o x; exact congrFun ((J5 o).map_smul a b) x.1⟩, fun _ _ _ => rfl⟩
  let Z : Submodule ℝ W5 := ⟨⟨⟨{u | ∀ o x, R+1 < ‖x‖ → J5 o u x = 0}, fun a b o x k => by simp [a o x k, b o x k]⟩, fun o x k => by simp⟩, fun c _ a o x k => by simp [a o x k]⟩
  obtain ⟨_, ⟨u, ⟨u1, u2⟩, rfl⟩, u3⟩ := int_near ((Alg ⊓ Z).map J) (fun y => ev5 f y • J (T y)) (fun y => by
    --> y : C5  ⊢ ev5 f y • J (T y) ∈ Submodule.map J (Alg ⊓ Z)
    by_cases z : ev5 f y = 0
    --> z : ev5 f y = 0
    · simp only [z, zero_smul, zero_mem]
    --> z : ¬ev5 f y = 0
    refine Submodule.smul_mem _ _ ⟨T y, ⟨t1 y, fun o x k => ?_⟩, rfl⟩
    --> o : JO;  x : C5;  k : R + 1 < ‖x‖  ⊢ (J5 o) (T y) x = 0
    rw [t2]; refine jet_zero (fun m => ?_) o
    --> m : x - y ∈ tsupport (ev5 β)  ⊢ False
    have := mem_closedBall_zero_iff.1 (Metric.closure_ball_subset_closedBall (closure_mono b3 m))
    --> this : ‖x - y‖ ≤ min δ 1
    linarith [r y (subset_tsupport _ z), norm_sub_norm_le x y, min_le_right δ 1]) e
  --> u : W5;  u1 : u ∈ ↑Alg;  u2 : u ∈ ↑Z;  u3 : dist (∫ (y : C5), ev5 f y • J (T y)) (J u) < ε
  refine ⟨u, u1, fun o x => ⟨u2 o x, ?_⟩⟩
  --> o : JO;  x : C5  ⊢ |(J5 o) u x - (J5 o) f x| ≤ 2 * ε
  by_cases k : R+1 < ‖x‖
  --> k : R + 1 < ‖x‖
  · rw [u2 o x k, show J5 o f x = 0 from jet_zero (fun m => by linarith [r x m]) o]; /-> ⊢ |0 - 0| ≤ 2 * ε -/ simp [e.le]
  --> k : ¬R + 1 < ‖x‖
  let z : K := ⟨x, mem_closedBall_zero_iff.2 (not_lt.1 k)⟩
  have c : Continuous fun y => J (T y) := continuous_pi fun o => ContinuousMap.continuous_of_continuous_uncurry _ (by
    --> ⊢ Continuous (Function.uncurry fun x y => (J (T x) o) y)
    simp only [hJ, t2]; /-> ⊢ Continuous (Function.uncurry fun x y => (J5 o) β (↑y - x)) -/ exact (jet_cont (smo5 β) o).comp ((continuous_subtype_val.comp continuous_snd).sub continuous_fst))
  have I : Integrable fun y => ev5 f y • J (T y) := ((smo5 f).continuous.smul c).integrable_of_hasCompactSupport h.smul_right
  have a : ∫ y, ev5 f y * J (T y) o z = (∫ y, ev5 f y • J (T y)) o z := ((ContinuousMap.evalCLM ℝ z).comp (ContinuousLinearMap.proj (R := ℝ) (φ := fun _ : JO => C(K,ℝ)) o)).integral_comp_comm I
  have b0 (A B : JO → C(K,ℝ)) : dist (A o z) (B o z) ≤ dist A B := (ContinuousMap.dist_apply_le_dist (f := A o) (g := B o) z).trans (dist_le_pi_dist A B o)
  have b := (b0 _ _).trans u3.le
  --> b : dist (((∫ (y : C5), ev5 f y • J (T y)) o) z) ((J u o) z) ≤ ε
  rw [← a] at b; simp only [hJ, t2] at b; rw [ibp5 f β h] at b
  --> b : dist (∫ (y : C5), (J5 o) f y * ev5 β (↑z - y)) ((J5 o) u ↑z) ≤ ε
  have v := dist_convolution_le (μ := volume) (g := J5 o f) (x₀ := x) (z₀ := J5 o f x) e.le b3 b1 b2 (jet_cont (smo5 f) o).aestronglyMeasurable fun y m => (hd (lt_of_lt_of_le m (min_le_left _ _)) o).le
  --> v : dist (MeasureTheory.convolution (ev5 β) ((J5 o) f) (ContinuousLinearMap.lsmul ℝ ℝ) volume x) ((J5 o) f x) ≤ ε
  rw [convolution_lsmul_swap] at v; simp only [smul_eq_mul, mul_comm (ev5 β _)] at v
  --> v : dist (∫ (t : C5), (J5 o) f t * ev5 β (x - t)) ((J5 o) f x) ≤ ε
  rw [two_mul]; /-> ⊢ |(J5 o) u x - (J5 o) f x| ≤ ε + ε -/ exact (dist_triangle_left (J5 o u x) (J5 o f x) _).trans (add_le_add b v)
lemma dens0 (f) (h : HasCompactSupport (ev5 f)) : ∃ u, Conv u f ∧ ∀ n, u n ∈ Alg := by
  obtain ⟨R, r0, r⟩ := h.isCompact.isBounded.exists_pos_norm_le
  --> R : ℝ;  r0 : R > 0;  r : ∀ x ∈ tsupport (ev5 f), ‖x‖ ≤ R
  obtain ⟨t, -, t1, t2⟩ := exists_seq_strictAnti_tendsto' (one_pos (α := ℝ))
  --> t : ℕ → ℝ;  t1 : ∀ (n : ℕ), t n ∈ Set.Ioo 0 1;  t2 : Tendsto t atTop (𝓝 0)
  choose u u1 u2 using fun n => near5 f h r (t1 n).1
  --> u : ℕ → W5;  u1 : ∀ (n : ℕ), u n ∈ Alg
  --> u2 : ∀ (n : ℕ) (o : JO) (x : C5), (R + 1 < ‖x‖ → (J5 o) (u n) x = 0) ∧ |(J5 o) (u n) x - (J5 o) f x| ≤ 2 * t n
  let b : ContDiffBump (0:C5) := ⟨R+1, R+2, by linarith, by linarith⟩
  refine ⟨u, fun o => ⟨⟨_, (dec5 o f).abs.add ((dec_cs b.continuous b.hasCompactSupport).smul 2), fun n x => ?_⟩, fun x => ?_⟩, u1⟩
  --> o : JO;  n : ℕ;  x : C5  ⊢ |(J5 o) (u n) x| ≤ |(J5 o) f x| + 2 * ↑b x
  · by_cases k : R+1 < ‖x‖
    --> k : R + 1 < ‖x‖
    · rw [(u2 n o x).1 k, abs_zero]; have := b.nonneg' x; /-> this : 0 ≤ ↑b x  ⊢ 0 ≤ |(J5 o) f x| + 2 * ↑b x -/ positivity
    --> k : ¬R + 1 < ‖x‖
    · have := b.one_of_mem_closedBall (mem_closedBall_zero_iff.2 (not_lt.1 k))
      --> this : ↑b x = 1
      linarith [(u2 n o x).2, (t1 n).2, abs_sub_abs_le_abs_sub (J5 o (u n) x) (J5 o f x)]
  --> o : JO;  x : C5  ⊢ Tendsto (fun n => (J5 o) (u n) x) atTop (𝓝 ((J5 o) f x))
  · exact tendsto_iff_dist_tendsto_zero.2 (squeeze_zero (fun _ => dist_nonneg) (fun n => (u2 n o x).2) (by simpa using t2.const_mul 2))
theorem dens5 {f} (p : f ∈ PS5) (h : HasCompactSupport (ev5 f)) : ∃ u, Conv u f ∧ ∀ n, u n ∈ PS5 ∧ u n ∈ Alg := by
  obtain ⟨u, a, b⟩ := dens0 ((1/12:ℝ) • f) (h.mul_left (f := fun _ => 1/12))
  --> u : ℕ → W5;  a : Conv u ((1 / 12) • f);  b : ∀ (n : ℕ), u n ∈ Alg
  have q (σ) {u f} (a : Conv u f) := a.sub (a.perm σ)
  --> q : ∀ (σ : Equiv.Perm (Fin 5)) {u : ℕ → W5} {f : W5}, Conv u f → Conv (fun n => u n - (Pm5 σ) (u n)) (f - (Pm5 σ) f)
  have : Conv (fun n => As5 (u n)) (As5 ((1/12:ℝ) • f)) := q _ (q _ ((q _ a).sub (a.perm _)))
  rw [As_fix (PS5.smul_mem _ p), smul_smul, show (12*(1/12):ℝ) = 1 by norm_num, one_smul] at this
  --> this : Conv (fun n => As5 (u n)) f
  exact ⟨_, this, fun n => ⟨As_mem _, As_alg (b n)⟩⟩
end Numerics
end

noncomputable section
namespace Numerics
open MeasureTheory Finset Real
lemma on_ex (F : Facts) (S : Finset V) : ∃ (κ : Type) (_ : Fintype κ) (_ : DecidableEq κ) (e : κ → V), ON e ∧ (∀ c < 2, ∀ s, fS (cr c) (e s) = 0) ∧ ∀ f ∈ S, qq f = ∑ s, fS f (e s) • e s := by
  classical
  induction S using Finset.induction with
  --> ⊢ ∃ κ x x_1 e, ON e ∧ (∀ c < 2, ∀ (s : κ), (fS (cr c)) (e s) = 0) ∧ ∀ f ∈ ∅, qq f = ∑ s, (fS f) (e s) • e s
  | empty => exact ⟨Empty, inferInstance, inferInstance, fun _ => 0, fun s => s.elim, fun _ _ s => s.elim, by simp⟩
  | insert f S _ ih =>
    --> f : V;  a✝ : f ∉ S
    --> ih : ∃ κ x x_1 e, ON e ∧ (∀ c < 2, ∀ (s : κ), (fS (cr c)) (e s) = 0) ∧ ∀ f ∈ S, qq f = ∑ s, (fS f) (e s) • e s
    --> ⊢ ∃ κ x x_1 e, ON e ∧ … ∧ ∀ f_1 ∈ insert f S, qq f_1 = ∑ s, (fS f_1) (e s) • e s
    obtain ⟨κ, i1, i2, e, a, b, c⟩ := ih
    --> κ : Type;  i1 : Fintype κ;  i2 : DecidableEq κ;  e : κ → V;  a : ON e
    --> b : ∀ c < 2, ∀ (s : κ), (fS (cr c)) (e s) = 0;  c : ∀ f ∈ S, qq f = ∑ s, (fS f) (e s) • e s
    obtain ⟨r, hr⟩ : ∃ r, r = qq f - ∑ s, fS f (e s) • e s := ⟨_, rfl⟩
    by_cases z : r = 0
    --> z : r = 0
    · exact ⟨κ, i1, i2, e, a, b, (forall_mem_insert _ _ _).2 ⟨sub_eq_zero.1 (hr ▸ z), c⟩⟩
    --> z : ¬r = 0
    have b0 := b 0 (by omega); have b1 := b 1 (by omega)
    --> b0 : ∀ (s : κ), (fS (cr 0)) (e s) = 0;  b1 : ∀ (s : κ), (fS (cr 1)) (e s) = 0
    have r1 s : fS (e s) r = 0 := by rw [hr, qq_eq]; bil; /-> ⊢ (fS (e s)) f - (fS (cr 0)) f * (fS (e s)) (cr 0) - (fS (cr 1)) f * (fS (e s)) (cr 1) - ∑ x, (fS f) (e x) * (fS (e s)) (e x) = 0 -/ simp [a _ _, fS_symm (e s) (cr _), b0, b1, fS_symm (e s) f]
    have r2 (c) (h : c < 2) : fS (cr c) r = 0 := by
      rw [hr, qq_eq]; bil; rw [cr_on F h (by omega), cr_on F h (by omega)]; /-> ⊢ (((fS (cr c)) f - (fS (cr 0)) f * if c = 0 then 1 else 0) - (fS (cr 1)) f * if c = 1 then 1 else 0) - ∑ x, (fS f) (e x) * (fS (cr c)) (e x) = 0 -/ interval_cases c <;> simp [b0, b1]
    have r3 g : fS (qq g - ∑ s, fS g (e s) • e s) r = fS g r := by rw [qq_eq]; bil; /-> ⊢ (fS g) r - (fS (cr 0)) g * (fS (cr 0)) r - (fS (cr 1)) g * (fS (cr 1)) r - ∑ x, (fS g) (e x) * (fS (e x)) r = (fS g) r -/ simp [r1, r2]
    have p : 0 < fS r r := (fS_pos r).lt_of_ne' fun h => z (fS_def h)
    obtain ⟨t, ht⟩ : ∃ t : ℝ, t * (t * fS r r) = 1 := ⟨(√(fS r r))⁻¹, by rw [← mul_assoc, ← mul_inv, mul_self_sqrt p.le, inv_mul_cancel₀ p.ne']⟩
    refine ⟨Option κ, inferInstance, inferInstance, fun o => o.elim (t • r) e, ?_, ?_, (forall_mem_insert _ _ _).2 ⟨?_, fun g h => ?_⟩⟩
    --> ⊢ ON fun o => o.elim (t • r) e
    · rintro (_ | s) (_ | u) <;> simp [ht, r1, fS_symm r (e _), a _ _]
    --> ⊢ ∀ c < 2, ∀ (s : Option κ), (fS (cr c)) ((fun o => o.elim (t • r) e) s) = 0
    · rintro c h (_ | s) <;> simp [r2 c h, b c h]
    --> ⊢ qq f = ∑ s, (fS f) ((fun o => o.elim (t • r) e) s) • (fun o => o.elim (t • r) e) s
    · simp only [Fintype.sum_option, Option.elim, map_smul, smul_eq_mul, smul_smul]
      --> ⊢ qq f = (t * (fS f) r * t) • r + ∑ x, (fS f) (e x) • e x
      rw [← r3 f, ← hr, mul_comm, ht, one_smul, hr, sub_add_cancel]
    --> g : V;  h : g ∈ S
    --> ⊢ qq g = ∑ s, (fS g) ((fun o => o.elim (t • r) e) s) • (fun o => o.elim (t • r) e) s
    · simp only [Fintype.sum_option, Option.elim, map_smul]
      --> ⊢ qq g = (t • (fS g) r) • t • r + ∑ x, (fS g) (e x) • e x
      rw [← r3 g, ← c g h]; /-> ⊢ qq g = (t • (fS (qq g - qq g)) r) • t • r + qq g -/ simp
lemma sumv {ι : Type} [Fintype ι] {M : Type} [AddCommMonoid M] {n} (f : (Fin (n+1) → ι) → M) : ∑ I, f I = ∑ i, ∑ I, f (Matrix.vecCons i I) := by
  rw [← (Fin.consEquiv fun _ => ι).sum_comp, Fintype.sum_prod_type]; /-> ⊢ ∑ x, ∑ y, f ((Fin.consEquiv fun x => ι) (x, y)) = ∑ i, ∑ I, f (Matrix.vecCons i I) -/ rfl
lemma alg_ex {u} (h : u ∈ Alg) : ∃ S : Finset V, ∀ (ι : Type) [Fintype ι] (b : ι → V), (∀ f ∈ S, f = ∑ i, fS (b i) f • b i) → u = ∑ I : Fin 5 → ι, N5 (T5 (b ∘ I)) u • T5 (b ∘ I) := by
  classical
  induction h using Submodule.span_induction with
  | mem _ h =>
    --> h : x✝ ∈ Set.range T5
    --> ⊢ ∃ S, ∀ (ι : Type) [inst : Fintype ι] (b : ι → V), … → x✝ = ∑ I, (N5 (T5 (b ∘ I))) x✝ • T5 (b ∘ I)
    obtain ⟨f, rfl⟩ := h
    --> f : Fin 5 → V
    --> ⊢ ∃ S, ∀ (ι : Type) [inst : Fintype ι] (b : ι → V), … → T5 f = ∑ I, (N5 (T5 (b ∘ I))) (T5 f) • T5 (b ∘ I)
    refine ⟨univ.image f, fun ι _ b h => ext5 fun x => ?_⟩
    --> ι : Type;  x✝ : Fintype ι;  b : ι → V;  h : ∀ f_1 ∈ image f univ, f_1 = ∑ i, (fS (b i)) f_1 • b i
    --> x : C5  ⊢ ev5 (T5 f) x = ev5 (∑ I, (N5 (T5 (b ∘ I))) (T5 f) • T5 (b ∘ I)) x
    simp only [map_sum, map_smul, Finset.sum_apply, Pi.smul_apply, smul_eq_mul, ev_T, N5_T, ← prod_mul_distrib, Function.comp]
    --> ⊢ ∏ i, (f i) (x i) = ∑ x_1, ∏ x_2, (fS (b (x_1 x_2))) (f x_2) * (b (x_1 x_2)) (x x_2)
    refine .trans (prod_congr rfl fun k _ => ?_) (Fintype.prod_sum fun k i => fS (b i) (f k) * b i (x k))
    --> k : Fin 5;  x✝ : k ∈ univ  ⊢ (f k) (x k) = ∑ j, (fS (b j)) (f k) * (b j) (x k)
    have := congrArg (fun g => evV g (x k)) (h (f k) (by simp))
    --> this : evV (f k) (x k) = evV (∑ i, (fS (b i)) (f k) • b i) (x k)
    simp only [map_sum, map_smul, Finset.sum_apply] at this; /-> this : evV (f k) (x k) = ∑ c, ((fS (b c)) (f k) • evV (b c)) (x k) -/ exact this
  --> ⊢ ∃ S, ∀ (ι : Type) [inst : Fintype ι] (b : ι → V), … → 0 = ∑ I, (N5 (T5 (b ∘ I))) 0 • T5 (b ∘ I)
  | zero => exact ⟨∅, by simp⟩
  | add u v _ _ a b =>
    --> v : W5;  hx✝ : u ∈ Submodule.span ℝ (Set.range T5);  hy✝ : v ∈ Submodule.span ℝ (Set.range T5)
    --> a : ∃ S, ∀ (ι : Type) [inst : Fintype ι] (b : ι → V), (∀ f ∈ S, f = ∑ i, (fS (b i)) f • b i) → u = ∑ I, (N5 (T5 (b ∘ I))) u • T5 (b ∘ I)
    --> b : ∃ S, ∀ (ι : Type) [inst : Fintype ι] (b : ι → V), (∀ f ∈ S, f = ∑ i, (fS (b i)) f • b i) → v = ∑ I, (N5 (T5 (b ∘ I))) v • T5 (b ∘ I)
    --> ⊢ ∃ S, ∀ (ι : Type) [inst : Fintype ι] (b : ι → V), … → u + v = ∑ I, (N5 (T5 (b ∘ I))) (u + v) • T5 (b ∘ I)
    obtain ⟨S, a⟩ := a; obtain ⟨T, b⟩ := b
    --> S : Finset V
    --> a : ∀ (ι : Type) [inst : Fintype ι] (b : ι → V), (∀ f ∈ S, f = ∑ i, (fS (b i)) f • b i) → u = ∑ I, (N5 (T5 (b ∘ I))) u • T5 (b ∘ I)
    --> T : Finset V
    --> b : ∀ (ι : Type) [inst : Fintype ι] (b : ι → V), (∀ f ∈ T, f = ∑ i, (fS (b i)) f • b i) → …
    refine ⟨S ∪ T, fun ι _ e h => ?_⟩
    --> ι : Type;  x✝ : Fintype ι;  e : ι → V;  h : ∀ f ∈ S ∪ T, f = ∑ i, (fS (e i)) f • e i
    --> ⊢ u + v = ∑ I, (N5 (T5 (e ∘ I))) (u + v) • T5 (e ∘ I)
    simp only [map_add, add_smul, sum_add_distrib]
    --> ⊢ u + v = ∑ x, (N5 (T5 (e ∘ x))) u • T5 (e ∘ x) + ∑ x, (N5 (T5 (e ∘ x))) v • T5 (e ∘ x)
    exact congrArg₂ _ (a ι e fun f k => h f (by simp [k])) (b ι e fun f k => h f (by simp [k]))
  | smul c u _ a =>
    --> c : ℝ;  hx✝ : u ∈ Submodule.span ℝ (Set.range T5)
    --> a : ∃ S, ∀ (ι : Type) [inst : Fintype ι] (b : ι → V), (∀ f ∈ S, f = ∑ i, (fS (b i)) f • b i) → u = ∑ I, (N5 (T5 (b ∘ I))) u • T5 (b ∘ I)
    --> ⊢ ∃ S, ∀ (ι : Type) [inst : Fintype ι] (b : ι → V), … → c • u = ∑ I, (N5 (T5 (b ∘ I))) (c • u) • T5 (b ∘ I)
    obtain ⟨S, a⟩ := a
    --> S : Finset V
    --> a : ∀ (ι : Type) [inst : Fintype ι] (b : ι → V), (∀ f ∈ S, f = ∑ i, (fS (b i)) f • b i) → u = ∑ I, (N5 (T5 (b ∘ I))) u • T5 (b ∘ I)
    refine ⟨S, fun ι _ e h => ?_⟩
    --> ι : Type;  x✝ : Fintype ι;  e : ι → V;  h : ∀ f ∈ S, f = ∑ i, (fS (e i)) f • e i
    --> ⊢ c • u = ∑ I, (N5 (T5 (e ∘ I))) (c • u) • T5 (e ∘ I)
    simp only [map_smul, smul_eq_mul, mul_smul, ← smul_sum]; /-> ⊢ c • u = c • ∑ x, (N5 (T5 (e ∘ x))) u • T5 (e ∘ x) -/ exact congrArg _ (a ι e h)
lemma blk5 {α : Type} [Fintype α] [DecidableEq α] {β : Type} [Fintype β] (B : BF W5) (T : α → β → W5) (c : α → β → ℝ) (K : β → β → ℝ) {u} (e : u = ∑ p : α × β, c p.1 p.2 • T p.1 p.2) (h : ∀ a a' b b', B (T a b) (T a' b') = if a = a' then K b b' else 0) : B u u = ∑ a, ∑ b', c a b' * ∑ b, c a b * K b b' := by
  have this (a b') : B u (T a b') = ∑ b, c a b * K b b' := by
    rw [e, Fintype.sum_prod_type_right]; bil; /-> ⊢ ∑ x, ∑ x_1, c x_1 x * (B (T x_1 x)) (T a b') = ∑ b, c a b * K b b' -/ simp [h]
  nth_rw 2 [e]; rw [Fintype.sum_prod_type]; /-> ⊢ (B u) (∑ x, ∑ y, c (x, y).1 (x, y).2 • T (x, y).1 (x, y).2) = ∑ a, ∑ b', c a b' * ∑ b, c a b * K b b' -/ simp only [map_sum, map_smul, this, smul_eq_mul]
lemma red5 {u} (p : u ∈ PS5) : H5 u u - lam * V5 u u = 3 * (h5 0 - lam • v5 0) u u + 2 * (h5 3 - lam • v5 3) u u + 3 * w5 0 1 u u + 6 * w5 0 3 u u + w5 3 4 u u := by
  have a (i j : Fin 5) (k : i ≠ j ∧ (i.val < 3 ↔ j.val < 3)) : h5 j u u = h5 i u u ∧ v5 j u u = v5 i u u := by
    simpa [PS5_iff.1 p i j k.1 k.2] using And.intro (h5_perm (Equiv.swap i j) i u u) (v5_perm (Equiv.swap i j) i u u)
  have b (i j r s r' s' : Fin 5) (k : i ≠ j ∧ (i.val < 3 ↔ j.val < 3) ∧ Equiv.swap i j r = r' ∧ Equiv.swap i j s = s') : w5 r' s' u u = w5 r s u u := by
    simpa [PS5_iff.1 p i j k.1 k.2.1, k.2.2] using w5_perm (Equiv.swap i j) r s u u
  have c (i j : Fin 5) (h : j < i) := w5_comm i j u u
  --> c : ∀ (i j : Fin 5), j < i → ((w5 i j) u) u = ((w5 j i) u) u
  unfold H5 V5; bil
  --> ⊢ ∑ d, ((h5 d) u) u + 1 / 2 * ∑ x, ∑ d, ((w5 x d) u) u - lam * ∑ d, ((v5 d) u) u = 3 * (((h5 0) u) u - lam * ((v5 0) u) u) + 2 * (((h5 3) u) u - lam * ((v5 3) u) u) + 3 * ((w5 0 1) u) u + 6 * ((w5 0 3) u) u + ((w5 3 4) u) u
  simp only [Fin.sum_univ_five, a 0 1 (by decide), a 0 2 (by decide), a 3 4 (by decide), w5_self]
  linarith [b 1 2 0 1 0 2 (by decide), b 0 1 0 2 1 2 (by decide), b 0 1 0 3 1 3 (by decide), b 0 2 0 3 2 3 (by decide), b 3 4 0 3 0 4 (by decide), b 3 4 1 3 1 4 (by decide), b 3 4 2 3 2 4 (by decide), w5_comm 0 1 u u, w5_comm 0 2 u u, w5_comm 0 3 u u, w5_comm 0 4 u u, w5_comm 1 2 u u, w5_comm 1 3 u u, w5_comm 1 4 u u, w5_comm 2 3 u u, w5_comm 2 4 u u, w5_comm 3 4 u u]
lemma sum_re {ι γ : Type} [Fintype ι] [Fintype γ] (g : (Fin 5 → ι) → W5) (φ : γ → Fin 5 → ι) (ψ : (Fin 5 → ι) → γ) (a : ∀ p, ψ (φ p) = p) (b : ∀ I, φ (ψ I) = ![I 0, I 1, I 2, I 3, I 4]) : ∑ I, g I = ∑ p, g (φ p) :=
  (Equiv.sum_comp ⟨φ, ψ, a, fun I => (b I).trans (by funext i; fin_cases i <;> rfl)⟩ g).symm
def Phi5 (l : ℕ) : W5 := det5 ![cr 0, cr 1, chi l, cr 0, cr 1]
def LowP (u : W5) : Prop := qf nK nK MM (fun l => N5 (Phi5 l) u) (fun l => N5 (Phi5 l) u) ≤ H5 u u - lam * V5 u u - E1 * N5 u u
lemma low_alg (F : Facts) {u} (p : u ∈ PS5) (h : u ∈ Alg) : LowP u := by
  obtain ⟨S, hS⟩ := alg_ex h
  --> S : Finset V
  --> hS : ∀ (ι : Type) [inst : Fintype ι] (b : ι → V), (∀ f ∈ S, f = ∑ i, (fS (b i)) f • b i) → u = ∑ I, (N5 (T5 (b ∘ I))) u • T5 (b ∘ I)
  have := Classical.decEq V
  --> this : DecidableEq V
  obtain ⟨κ, _, _, e, e1, e2, e3⟩ := on_ex F (S ∪ (range 6 ×ˢ range nL).image fun p => eta (9+p.1) (2+p.2))
  --> κ : Type;  w✝¹ : Fintype κ;  w✝ : DecidableEq κ;  e : κ → V;  e1 : ON e
  --> e2 : ∀ c < 2, ∀ (s : κ), (fS (cr c)) (e s) = 0
  --> e3 : ∀ f ∈ S ∪ image (fun p => eta (9 + p.1) (2 + p.2)) (range 6 ×ˢ range nL), qq f = ∑ s, (fS f) (e s) • e s
  have fam : Fam e := ⟨e1, e2, fun d a l b => e3 _ (mem_union_right _ (mem_image.2 ⟨(d,l), by simp [a, b], rfl⟩))⟩
  have on (i j : Ix κ) : fS (ext2 e i) (ext2 e j) = if i = j then 1 else 0 := by
    rcases i with i | i <;> rcases j with j | j
    --> i j : Fin 2
    --> ⊢ (fS (ext2 e (Sum.inl i))) (ext2 e (Sum.inl j)) = if Sum.inl i = Sum.inl j then 1 else 0
    · simp [ext2, cr_on F i.2 j.2, Fin.ext_iff]
    --> i : Fin 2;  j : κ
    --> ⊢ (fS (ext2 e (Sum.inl i))) (ext2 e (Sum.inr j)) = if Sum.inl i = Sum.inr j then 1 else 0
    · simp [ext2, e2 _ i.2]
    --> i : κ;  j : Fin 2
    --> ⊢ (fS (ext2 e (Sum.inr i))) (ext2 e (Sum.inl j)) = if Sum.inr i = Sum.inl j then 1 else 0
    · rw [fS_symm]; /-> ⊢ (fS (ext2 e (Sum.inl j))) (ext2 e (Sum.inr i)) = if Sum.inr i = Sum.inl j then 1 else 0 -/ simp [ext2, e2 _ j.2]
    --> i j : κ  ⊢ (fS (ext2 e (Sum.inr i))) (ext2 e (Sum.inr j)) = if Sum.inr i = Sum.inr j then 1 else 0
    · simp [ext2, e1 i j]
  have hu := hS (Ix κ) (ext2 e) fun f h => by
    --> f : V;  h : f ∈ S  ⊢ f = ∑ i, (fS (ext2 e i)) f • ext2 e i
    simp only [Fintype.sum_sum_type, ext2, Sum.elim_inl, Sum.elim_inr, fS_symm (e _) f, ← e3 f (mem_union_left _ h), qq_eq, Fin.sum_univ_two, Fin.val_zero, Fin.val_one]; /-> ⊢ f = (fS (cr 0)) f • cr 0 + (fS (cr 1)) f • cr 1 + (f - (fS (cr 0)) f • cr 0 - (fS (cr 1)) f • cr 1) -/ abel
  --> hu : u = ∑ I, (N5 (T5 (ext2 e ∘ I))) u • T5 (ext2 e ∘ I)
  let T (i j k l m : Ix κ) := T5 (ext2 e ∘ ![i,j,k,l,m])
  let c (i j k l m : Ix κ) := N5 (T i j k l m) u
  have sw (i j k) (I : Fin 5 → Ix κ) := swap_adj N5 N5_perm p i j k (T5 (ext2 e ∘ I))
  --> sw : ∀ (i j : Fin 5), i ≠ j ∧ (↑i < 3 ↔ ↑j < 3) → ∀ (I : Fin 5 → Ix κ), (N5 ((Pm5 (Equiv.swap i j)) (T5 (ext2 e ∘ I)))) u = -(N5 (T5 (ext2 e ∘ I))) u
  simp only [Pm_T, Equiv.symm_swap, Function.comp_assoc] at sw
  --> sw : ∀ (i j : Fin 5), i ≠ j ∧ (↑i < 3 ↔ ↑j < 3) → ∀ (I : Fin 5 → Ix κ), (N5 (T5 (ext2 e ∘ I ∘ ⇑(Equiv.swap i j)))) u = -(N5 (T5 (ext2 e ∘ I))) u
  have A : Anti c := ⟨fun i j k l m => by simpa only [vsw] using sw 0 1 (by decide) ![j,i,k,l,m], fun j k i l m => by simpa only [vsw] using sw 1 2 (by decide) ![i,k,j,l,m], fun l m i j k => by simpa only [vsw] using sw 3 4 (by decide) ![i,j,k,m,l]⟩
  have L := lowT F fam A
  --> L : (12 * qf nK nK MM (fun l => (fS (chi l)) (vv e fun i => c (Sum.inl 0) (Sum.inl 1) i (Sum.inl 0) (Sum.inl 1))) fun l => (fS (chi l)) (vv e fun i => c (Sum.inl 0) (Sum.inl 1) i (Sum.inl 0) (Sum.inl 1))) ≤ HH e c
  have hT (i f g) : (h5 i - lam • v5 i) (T5 f) (T5 g) = fh (f i) (g i) * ∏ j, if j = i then 1 else fS (f j) (g j) := by
    rw [show fh = fh0 - lam • fV from rfl]; bil; rw [h5_T, v5_T]; /-> ⊢ ((fh0 (f i)) (g i) * …) - lam * ((fV (f i)) (g i) * ∏ j, if j = i then 1 else (fS (f j)) (g j)) = ((fh0 (f i)) (g i) - lam * (fV (f i)) (g i)) * ∏ j, if j = i then 1 else (fS (f j)) (g j) -/ ring
  have O1 (x : Ix κ → ℝ) : ∑ j, x j * ∑ i, x i * fh (ext2 e i) (ext2 e j) = o1 e fh x := by unfold o1 vv; /-> ⊢ ∑ j, x j * ∑ i, x i * (fh (ext2 e i)) (ext2 e j) = (fh (∑ i, x i • ext2 e i)) (∑ i, x i • ext2 e i) -/ bil
  have O2 (x : Ix κ × Ix κ → ℝ) : ∑ j, x j * ∑ i, x i * gW (tp (ext2 e i.1) (ext2 e i.2)) (tp (ext2 e j.1) (ext2 e j.2)) = o2 e fun i j => x (i,j) := by unfold o2 xx; bil; /-> ⊢ … = ∑ x_1, ∑ x_2, x (x_1, x_2) * ∑ x_3, ∑ x_4, x (x_3, x_4) * (gW ((tp (ext2 e x_3)) (ext2 e x_4))) ((tp (ext2 e x_1)) (ext2 e x_2)) -/ simp only [Fintype.sum_prod_type]
  have a0 := blk5 (u := u) (α := Ix κ × Ix κ × Ix κ × Ix κ) (h5 0 - lam • v5 0) (fun a b => T b a.1 a.2.1 a.2.2.1 a.2.2.2) (fun a b => c b a.1 a.2.1 a.2.2.1 a.2.2.2) (fun i j => fh (ext2 e i) (ext2 e j)) (by have r := hu.trans (sum_re (γ := (Ix κ × Ix κ × Ix κ × Ix κ) × Ix κ) _ (fun z => ![z.2,z.1.1,z.1.2.1,z.1.2.2.1,z.1.2.2.2]) (fun I => ((I 1,I 2,I 3,I 4),I 0)) (fun _ => rfl) fun _ => rfl); dsimp only [c, T]; with_reducible exact r) (by
    --> ⊢ ∀ (a a' : Ix κ × Ix κ × Ix κ × Ix κ) (b b' : Ix κ), ((h5 0 - lam • v5 0) (T b a.1 a.2.1 a.2.2.1 a.2.2.2)) (T b' a'.1 a'.2.1 a'.2.2.1 a'.2.2.2) = if a = a' then (fh (ext2 e b)) (ext2 e b') else 0
    rintro ⟨_,_,_,_⟩ ⟨_,_,_,_⟩ _ _; dsimp only [T]; rw [hT]; simp only [Fin.prod_univ_five, Function.comp, Matrix.cons_val, Fin.reduceEq, if_true, if_false]; simp only [on, Prod.mk.injEq, mul_one, one_mul, ite_zero_mul_ite_zero]; rw [mul_boole]; /-> fst✝⁵ fst✝⁴ fst✝³ snd✝¹ fst✝² fst✝¹ fst✝ snd✝ b✝ b'✝ : Ix κ  ⊢ (if ((fst✝⁵ = fst✝² ∧ fst✝⁴ = fst✝¹) ∧ fst✝³ = fst✝) ∧ snd✝¹ = snd✝ then (fh (ext2 e b✝)) (ext2 e b'✝) else 0) = if fst✝⁵ = fst✝² ∧ fst✝⁴ = fst✝¹ ∧ fst✝³ = fst✝ ∧ snd✝¹ = snd✝ then (fh (ext2 e b✝)) (ext2 e b'✝) else 0 -/ exact if_congr (by simp only [and_assoc]) rfl rfl)
  --> a0 : ((h5 0 - lam • v5 0) u) u = ∑ a, ∑ b', c b' a.1 a.2.1 a.2.2.1 a.2.2.2 * ∑ b, c b a.1 a.2.1 a.2.2.1 a.2.2.2 * (fh (ext2 e b)) (ext2 e b')
  have a3 := blk5 (u := u) (α := Ix κ × Ix κ × Ix κ × Ix κ) (h5 3 - lam • v5 3) (fun a b => T a.1 a.2.1 a.2.2.1 b a.2.2.2) (fun a b => c a.1 a.2.1 a.2.2.1 b a.2.2.2) (fun i j => fh (ext2 e i) (ext2 e j)) (by have r := hu.trans (sum_re (γ := (Ix κ × Ix κ × Ix κ × Ix κ) × Ix κ) _ (fun z => ![z.1.1,z.1.2.1,z.1.2.2.1,z.2,z.1.2.2.2]) (fun I => ((I 0,I 1,I 2,I 4),I 3)) (fun _ => rfl) fun _ => rfl); dsimp only [c, T]; with_reducible exact r) (by
    --> ⊢ ∀ (a a' : Ix κ × Ix κ × Ix κ × Ix κ) (b b' : Ix κ), ((h5 3 - lam • v5 3) (T a.1 a.2.1 a.2.2.1 b a.2.2.2)) (T a'.1 a'.2.1 a'.2.2.1 b' a'.2.2.2) = if a = a' then (fh (ext2 e b)) (ext2 e b') else 0
    rintro ⟨_,_,_,_⟩ ⟨_,_,_,_⟩ _ _; dsimp only [T]; rw [hT]; simp only [Fin.prod_univ_five, Function.comp, Matrix.cons_val, Fin.reduceEq, if_true, if_false]; simp only [on, Prod.mk.injEq, mul_one, one_mul, ite_zero_mul_ite_zero]; rw [mul_boole]; exact if_congr (by simp only [and_assoc]) rfl rfl)
  --> a3 : ((h5 3 - lam • v5 3) u) u = ∑ a, ∑ b', c a.1 a.2.1 a.2.2.1 b' a.2.2.2 * ∑ b, c a.1 a.2.1 a.2.2.1 b a.2.2.2 * (fh (ext2 e b)) (ext2 e b')
  have b01 := blk5 (u := u) (α := Ix κ × Ix κ × Ix κ) (β := Ix κ × Ix κ) (w5 0 1) (fun a b => T b.1 b.2 a.1 a.2.1 a.2.2) (fun a b => c b.1 b.2 a.1 a.2.1 a.2.2) (fun i j => gW (tp (ext2 e i.1) (ext2 e i.2)) (tp (ext2 e j.1) (ext2 e j.2))) (by have r := hu.trans (sum_re (γ := (Ix κ × Ix κ × Ix κ) × Ix κ × Ix κ) _ (fun z => ![z.2.1,z.2.2,z.1.1,z.1.2.1,z.1.2.2]) (fun I => ((I 2,I 3,I 4),(I 0,I 1))) (fun _ => rfl) fun _ => rfl); dsimp only [c, T]; with_reducible exact r) (by
    --> ⊢ ∀ (a a' : Ix κ × Ix κ × Ix κ) (b b' : Ix κ × Ix κ), ((w5 0 1) (T b.1 b.2 a.1 a.2.1 a.2.2)) (T b'.1 b'.2 a'.1 a'.2.1 a'.2.2) = if a = a' then (gW ((tp (ext2 e b.1)) (ext2 e b.2))) ((tp (ext2 e b'.1)) (ext2 e b'.2)) else 0
    rintro ⟨_,_,_⟩ ⟨_,_,_⟩ _ _; dsimp only [T]; rw [w5_T (by decide)]; simp only [Fin.prod_univ_five, Function.comp, Matrix.cons_val, Fin.reduceEq, or_true, true_or, or_self, if_true, if_false]; simp only [on, Prod.mk.injEq, mul_one, one_mul, ite_zero_mul_ite_zero]; rw [mul_boole]; /-> fst✝³ fst✝² snd✝¹ fst✝¹ fst✝ snd✝ : Ix κ;  b✝ b'✝ : Ix κ × Ix κ  ⊢ (if (fst✝³ = fst✝¹ ∧ fst✝² = fst✝) ∧ snd✝¹ = snd✝ then (gW ((tp (ext2 e b✝.1)) (ext2 e b✝.2))) ((tp (ext2 e b'✝.1)) (ext2 e b'✝.2)) else 0) = if fst✝³ = fst✝¹ ∧ fst✝² = fst✝ ∧ snd✝¹ = snd✝ then (gW ((tp (ext2 e b✝.1)) (ext2 e b✝.2))) ((tp (ext2 e b'✝.1)) (ext2 e b'✝.2)) else 0 -/ exact if_congr (by simp only [and_assoc]) rfl rfl)
  --> b01 : ((w5 0 1) u) u = ∑ a, ∑ b', c b'.1 b'.2 a.1 a.2.1 a.2.2 * ∑ b, c b.1 b.2 a.1 a.2.1 a.2.2 * (gW ((tp (ext2 e b.1)) (ext2 e b.2))) ((tp (ext2 e b'.1)) (ext2 e b'.2))
  have b03 := blk5 (u := u) (α := Ix κ × Ix κ × Ix κ) (β := Ix κ × Ix κ) (w5 0 3) (fun a b => T b.1 a.1 a.2.1 b.2 a.2.2) (fun a b => c b.1 a.1 a.2.1 b.2 a.2.2) (fun i j => gW (tp (ext2 e i.1) (ext2 e i.2)) (tp (ext2 e j.1) (ext2 e j.2))) (by have r := hu.trans (sum_re (γ := (Ix κ × Ix κ × Ix κ) × Ix κ × Ix κ) _ (fun z => ![z.2.1,z.1.1,z.1.2.1,z.2.2,z.1.2.2]) (fun I => ((I 1,I 2,I 4),(I 0,I 3))) (fun _ => rfl) fun _ => rfl); dsimp only [c, T]; with_reducible exact r) (by
    --> ⊢ ∀ (a a' : Ix κ × Ix κ × Ix κ) (b b' : Ix κ × Ix κ), ((w5 0 3) (T b.1 a.1 a.2.1 b.2 a.2.2)) (T b'.1 a'.1 a'.2.1 b'.2 a'.2.2) = if a = a' then (gW ((tp (ext2 e b.1)) (ext2 e b.2))) ((tp (ext2 e b'.1)) (ext2 e b'.2)) else 0
    rintro ⟨_,_,_⟩ ⟨_,_,_⟩ _ _; dsimp only [T]; rw [w5_T (by decide)]; simp only [Fin.prod_univ_five, Function.comp, Matrix.cons_val, Fin.reduceEq, or_true, true_or, or_self, if_true, if_false]; simp only [on, Prod.mk.injEq, mul_one, one_mul, ite_zero_mul_ite_zero]; rw [mul_boole]; exact if_congr (by simp only [and_assoc]) rfl rfl)
  --> b03 : ((w5 0 3) u) u = ∑ a, ∑ b', c b'.1 a.1 a.2.1 b'.2 a.2.2 * ∑ b, c b.1 a.1 a.2.1 b.2 a.2.2 * (gW ((tp (ext2 e b.1)) (ext2 e b.2))) ((tp (ext2 e b'.1)) (ext2 e b'.2))
  have b34 := blk5 (u := u) (α := Ix κ × Ix κ × Ix κ) (β := Ix κ × Ix κ) (w5 3 4) (fun a b => T a.1 a.2.1 a.2.2 b.1 b.2) (fun a b => c a.1 a.2.1 a.2.2 b.1 b.2) (fun i j => gW (tp (ext2 e i.1) (ext2 e i.2)) (tp (ext2 e j.1) (ext2 e j.2))) (by have r := hu.trans (sum_re (γ := (Ix κ × Ix κ × Ix κ) × Ix κ × Ix κ) _ (fun z => ![z.1.1,z.1.2.1,z.1.2.2,z.2.1,z.2.2]) (fun I => ((I 0,I 1,I 2),(I 3,I 4))) (fun _ => rfl) fun _ => rfl); dsimp only [c, T]; with_reducible exact r) (by
    --> ⊢ ∀ (a a' : Ix κ × Ix κ × Ix κ) (b b' : Ix κ × Ix κ), ((w5 3 4) (T a.1 a.2.1 a.2.2 b.1 b.2)) (T a'.1 a'.2.1 a'.2.2 b'.1 b'.2) = if a = a' then (gW ((tp (ext2 e b.1)) (ext2 e b.2))) ((tp (ext2 e b'.1)) (ext2 e b'.2)) else 0
    rintro ⟨_,_,_⟩ ⟨_,_,_⟩ _ _; dsimp only [T]; rw [w5_T (by decide)]; simp only [Fin.prod_univ_five, Function.comp, Matrix.cons_val, Fin.reduceEq, or_true, true_or, or_self, if_true, if_false]; simp only [on, Prod.mk.injEq, mul_one, one_mul, ite_zero_mul_ite_zero]; rw [mul_boole]; exact if_congr (by simp only [and_assoc]) rfl rfl)
  --> b34 : ((w5 3 4) u) u = ∑ a, ∑ b', c a.1 a.2.1 a.2.2 b'.1 b'.2 * ∑ b, c a.1 a.2.1 a.2.2 b.1 b.2 * (gW ((tp (ext2 e b.1)) (ext2 e b.2))) ((tp (ext2 e b'.1)) (ext2 e b'.2))
  have n : N5 u u = ∑ i, ∑ j, ∑ k, ∑ l, ∑ m, c i j k l m^2 := by
    nth_rw 1 [hu.trans (sum_re (γ := Ix κ × Ix κ × Ix κ × Ix κ × Ix κ) _ (fun a => ![a.1,a.2.1,a.2.2.1,a.2.2.2.1,a.2.2.2.2]) (fun I => (I 0,I 1,I 2,I 3,I 4)) (fun _ => rfl) fun _ => rfl)]
    --> ⊢ (N5 (∑ p, (N5 (T5 (ext2 e ∘ ![p.1, p.2.1, p.2.2.1, p.2.2.2.1, p.2.2.2.2]))) u • T5 (ext2 e ∘ ![p.1, p.2.1, p.2.2.1, p.2.2.2.1, p.2.2.2.2]))) u = …
    bil; /-> ⊢ ∑ x, (N5 (T5 (ext2 e ∘ ![x.1, x.2.1, x.2.2.1, x.2.2.2.1, x.2.2.2.2]))) u * (N5 (T5 (ext2 e ∘ ![x.1, x.2.1, x.2.2.1, x.2.2.2.1, x.2.2.2.2]))) u = … -/ simp only [Fintype.sum_prod_type, sq, c, T]
  have s l : N5 (Phi5 l) u = 12*rq * fS (chi l) (vv e fun i => c (.inl 0) (.inl 1) i (.inl 0) (.inl 1)) := by
    rw [Phi5, det5, map_smul, LinearMap.smul_apply, As_adj N5 N5_perm p, smul_eq_mul, mul_left_comm, mul_assoc]; congr 2
    --> ⊢ (N5 (T5 ![cr 0, cr 1, chi l, cr 0, cr 1])) u = …
    have o0 j : fS (cr 0) (ext2 e j) = _ := on (.inl 0) j
    --> o0 : ∀ (j : Fin 2 ⊕ κ), (fS (cr 0)) (ext2 e j) = if Sum.inl 0 = j then 1 else 0
    have o1 j : fS (cr 1) (ext2 e j) = _ := on (.inl 1) j
    --> o1 : ∀ (j : Fin 2 ⊕ κ), (fS (cr 1)) (ext2 e j) = if Sum.inl 1 = j then 1 else 0
    refine (congrArg (N5 _) (hu.trans (sum_re (γ := Ix κ × Ix κ × Ix κ × Ix κ × Ix κ) _ (fun a => ![a.2.1,a.2.2.1,a.1,a.2.2.2.1,a.2.2.2.2]) (fun I => (I 2,I 0,I 1,I 3,I 4)) (fun _ => rfl) fun _ => rfl))).trans ?_
    --> ⊢ … (∑ p, (N5 (T5 (ext2 e ∘ ![p.2.1, p.2.2.1, p.1, p.2.2.2.1, p.2.2.2.2]))) u • T5 (ext2 e ∘ ![p.2.1, p.2.2.1, p.1, p.2.2.2.1, p.2.2.2.2])) = …
    unfold vv; bil
    --> ⊢ ∑ x, (N5 (T5 (ext2 e ∘ ![x.2.1, x.2.2.1, x.1, x.2.2.2.1, x.2.2.2.2]))) u * … (T5 (ext2 e ∘ ![x.2.1, x.2.2.1, x.1, x.2.2.2.1, x.2.2.2.2])) = ∑ x, c (Sum.inl 0) (Sum.inl 1) x (Sum.inl 0) (Sum.inl 1) * (fS (chi l)) (ext2 e x)
    simp only [N5_T, Fin.prod_univ_five, Function.comp_apply, Matrix.cons_val, o0, o1, Fintype.sum_prod_type, mul_boole, mul_ite, mul_zero, mul_one, ite_mul, zero_mul, one_mul, sum_ite_eq, mem_univ, if_true, c, T]
  simp only [O1] at a0 a3; simp only [O2] at b01 b03 b34
  --> a0 : ((h5 0 - lam • v5 0) u) u = ∑ x, o1 e fh fun j => c j x.1 x.2.1 x.2.2.1 x.2.2.2
  --> a3 : ((h5 3 - lam • v5 3) u) u = ∑ x, o1 e fh fun j => c x.1 x.2.1 x.2.2.1 j x.2.2.2
  --> b01 : ((w5 0 1) u) u = ∑ x, o2 e fun i j => c i j x.1 x.2.1 x.2.2
  --> b03 : ((w5 0 3) u) u = ∑ x, o2 e fun i j => c i x.1 x.2.1 j x.2.2
  --> b34 : ((w5 3 4) u) u = ∑ x, o2 e fun i j => c x.1 x.2.1 x.2.2 i j
  rw [LowP, red5 p, a0, a3, b01, b03, b34, n]; simp only [Fintype.sum_prod_type]
  unfold HH at L
  --> L : … ≤ (((((3 * ∑ j, ∑ k, ∑ l, ∑ m, o1 e fh fun i => c i j k l m) + 2 * ∑ i, ∑ j, ∑ k, ∑ m, o1 e fh fun l => c i j k l m) + 3 * ∑ k, ∑ l, ∑ m, o2 e fun i j => c i j k l m) + 6 * ∑ j, ∑ k, ∑ m, o2 e fun i l => c i j k l m) + ∑ i, ∑ j, ∑ k, o2 e fun l m => c i j k l m) - E1 * ∑ i, ∑ j, ∑ k, ∑ l, ∑ m, c i j k l m ^ 2
  --> ⊢ (long)
  with_reducible refine le_trans (le_of_eq ?_) L
  --> ⊢ (qf nK nK MM (fun l => (N5 (Phi5 l)) u) fun l => (N5 (Phi5 l)) u) = 12 * qf nK nK MM (fun l => (fS (chi l)) (vv e fun i => c (Sum.inl 0) (Sum.inl 1) i (Sum.inl 0) (Sum.inl 1))) fun l => (fS (chi l)) (vv e fun i => c (Sum.inl 0) (Sum.inl 1) i (Sum.inl 0) (Sum.inl 1))
  simp only [s, qf, mul_sum]; refine sumc fun i _ => sumc fun j _ => ?_
  --> i : ℕ;  x✝¹ : i < nK;  j : ℕ;  x✝ : j < nK
  --> ⊢ 12 * rq * (fS (chi i)) … * MM i j * (12 * rq * (fS (chi j)) …) = 12 * ((fS (chi i)) (vv e fun i => c (Sum.inl 0) (Sum.inl 1) i (Sum.inl 0) (Sum.inl 1)) * MM i j * (fS (chi j)) (vv e fun i => c (Sum.inl 0) (Sum.inl 1) i (Sum.inl 0) (Sum.inl 1)))
  exact (fun a m b : ℝ => show 12*rq*a*m*(12*rq*b) = 12*(a*m*b) by linear_combination 144*a*m*b*rq_sq) _ _ _
lemma low_lim {u f} (c : Conv u f) (h : ∀ n, LowP (u n)) : LowP f :=
  le_of_tendsto_of_tendsto' (tendsto_finset_sum _ fun _ _ => tendsto_finset_sum _ fun _ _ => (((Conv.const _).N c).mul_const _).mul ((Conv.const _).N c)) (((c.H c).sub ((c.V c).const_mul _)).sub ((c.N c).const_mul _)) h
theorem lowA (F : Facts) {u} (p : u ∈ PS5) : LowP u := by
  obtain ⟨v, c, h⟩ := cutoff p
  --> v : ℕ → W5;  c : Conv v u;  h : ∀ (n : ℕ), v n ∈ PS5 ∧ HasCompactSupport (ev5 (v n))
  refine low_lim c fun n => ?_
  --> n : ℕ  ⊢ LowP (v n)
  obtain ⟨w, d, k⟩ := dens5 (h n).1 (h n).2
  --> w : ℕ → W5;  d : Conv w (v n);  k : ∀ (n : ℕ), w n ∈ PS5 ∧ w n ∈ Alg
  exact low_lim d fun n => low_alg F (k n).1 (k n).2
end Numerics
end

noncomputable section
namespace Numerics
open MeasureTheory Finset Real
open Filter Topology
variable {M : Type} [AddCommGroup M] [Module ℝ M]
structure Pos (B : BF M) : Prop where
  sy : ∀ f g, B f g = B g f
  po : ∀ f, 0 ≤ B f f
lemma disc {a b c : ℝ} (h : ∀ t : ℝ, 0 ≤ a*(t*t) - 2*b*t + c) : b^2 ≤ c*a := by
  have := discrim_le_zero (a := a) (b := -2*b) (c := c) fun t => by linarith [h t]
  --> this : discrim a (-2 * b) c ≤ 0
  unfold discrim at this; /-> this : (-2 * b) ^ 2 - 4 * a * c ≤ 0 -/ linarith
lemma ex2 {B : BF M} (p : Pos B) (f g) (t : ℝ) : B (f-t•g) (f-t•g) = B f f - 2*t*B f g + t^2*B g g := by bil; rw [p.sy g f]; /-> ⊢ (B f) f - t * (B f) g - t * ((B f) g - t * (B g) g) = (B f) f - 2 * t * (B f) g + t ^ 2 * (B g) g -/ ring
lemma Pos.cs {B : BF M} (p : Pos B) (f g) : B f g^2 ≤ B f f * B g g := disc fun t => by have := p.po (f-t•g); rw [ex2 p] at this; /-> this : 0 ≤ (B f) f - 2 * t * (B f) g + t ^ 2 * (B g) g  ⊢ 0 ≤ (B g) g * (t * t) - 2 * (B f) g * t + (B f) f -/ linarith
lemma sq0 {α} {l : Filter α} {f g : α → ℝ} (C : ℝ) (t : Tendsto g l (𝓝 0)) (h : ∀ x, f x^2 ≤ C*g x) : Tendsto f l (𝓝 0) :=
  squeeze_zero_norm (fun x => abs_le_sqrt (h x)) (by simpa using (t.const_mul C).sqrt)
lemma ulim {α} (U : Ultrafilter α) {f : α → ℝ} (C : ℝ) (h : ∀ᶠ x in U, f x^2 ≤ C) : ∃ a, Tendsto f U (𝓝 a) := by
  obtain ⟨a, -, k⟩ := (isCompact_Icc (a := -√C) (b := √C)).ultrafilter_le_nhds (U.map f) (le_principal_iff.2 (h.mono fun x k => abs_le.1 (abs_le_sqrt k)))
  --> a : ℝ;  k : ↑(Ultrafilter.map f U) ≤ 𝓝 a
  exact ⟨a, k⟩
lemma ulin (U : Ultrafilter M) {B : BF M} (p : Pos B) (C : ℝ) (h : ∀ᶠ x in U, B x x ≤ C) : ∃ n : M →ₗ[ℝ] ℝ, ∀ f, Tendsto (fun x => B f x) U (𝓝 (n f)) := by
  choose n hn using fun f => ulim U (f := fun x => B f x) (B f f * C) (h.mono fun x k => (p.cs f x).trans (mul_le_mul_of_nonneg_left k (p.po f)))
  --> n : M → ℝ;  hn : ∀ (f : M), Tendsto (fun x => (B f) x) (↑U) (𝓝 (n f))
  exact ⟨⟨⟨n, fun a b => tendsto_nhds_unique (hn _) (by simpa using (hn a).add (hn b))⟩, fun a b => tendsto_nhds_unique (hn _) (by simpa using (hn b).const_mul a)⟩, hn⟩
structure Lim (N W B : BF M) (U : Ultrafilter M) (n w : M →ₗ[ℝ] ℝ) (v : ℝ) : Prop where
  n1 : ∀ f, Tendsto (fun x => N f x) U (𝓝 (n f))
  w1 : ∀ f, Tendsto (fun x => W f x) U (𝓝 (w f))
  b1 : ∀ f, Tendsto (fun x => B f x) U (𝓝 0)
  n2 : Tendsto (fun x => N x x) U (𝓝 1)
  w2 : Tendsto (fun x => W x x) U (𝓝 v)
  b2 : Tendsto (fun x => B x x) U (𝓝 0)
variable {N W B : BF M} {U : Ultrafilter M} {n w l : M →ₗ[ℝ] ℝ} {v g : ℝ} {G : Filter M}
theorem lim_ex (pN : Pos N) (pW : Pos W) (pB : Pos B) (le : ∀ f, W f f ≤ 5 * N f f) (a : ∀ᶠ x in U, N x x = 1) (b : Tendsto (fun x => B x x) U (𝓝 0)) : ∃ n w v, 0 ≤ v ∧ v ≤ 5 ∧ Lim N W B U n w v := by
  have k : ∀ᶠ x in U, W x x ≤ 5 := a.mono fun x h => by linarith [le x]
  obtain ⟨n, hn⟩ := ulin U pN 1 (a.mono fun _ h => h.le)
  --> n : M →ₗ[ℝ] ℝ;  hn : ∀ (f : M), Tendsto (fun x => (N f) x) (↑U) (𝓝 (n f))
  obtain ⟨w, hw⟩ := ulin U pW 5 k
  --> w : M →ₗ[ℝ] ℝ;  hw : ∀ (f : M), Tendsto (fun x => (W f) x) (↑U) (𝓝 (w f))
  obtain ⟨v, hv⟩ := ulim U (f := fun x => W x x) 25 (k.mono fun x h => by nlinarith [pW.po x])
  --> v : ℝ;  hv : Tendsto (fun x => (W x) x) (↑U) (𝓝 v)
  exact ⟨n, w, v, ge_of_tendsto' hv pW.po, le_of_tendsto hv k, hn, hw, fun f => sq0 _ b (pB.cs f), tendsto_const_nhds.congr' (a.mono fun _ h => h.symm), hv, b⟩
theorem Lim.gap (L : Lim N W B U n w v) (pN : Pos N) (pB : Pos B) (g0 : 0 < g) (h : ∀ f, g * N f f ≤ B f f + 1000 * l f^2) : (∃ a ≠ 0, Tendsto l U (𝓝 a)) ∨ ¬ ∃ a, Tendsto l U (𝓝 a) := by
  rw [or_iff_not_imp_right, not_not]; rintro ⟨a, t⟩
  --> a : ℝ;  t : Tendsto (⇑l) (↑U) (𝓝 a)  ⊢ ∃ a, a ≠ 0 ∧ Tendsto (⇑l) (↑U) (𝓝 a)
  refine ⟨a, ?_, t⟩; rintro rfl
  --> t : Tendsto (⇑l) (↑U) (𝓝 0)  ⊢ False
  have := le_of_tendsto_of_tendsto' (L.n2.const_mul g) (L.b2.add ((t.pow 2).const_mul 1000)) h
  --> this : g * 1 ≤ 0 + 1000 * 0 ^ 2
  linarith
theorem Lim.gap2 (L : Lim N W B U n w v) (pN : Pos N) (pB : Pos B) (g0 : 0 < g) (h : ∀ f, g * N f f ≤ B f f + 1000 * l f^2) {a} (a0 : a ≠ 0) (t : Tendsto l U (𝓝 a)) (f) : g * (N f f - n f^2) ≤ B f f := by
  obtain ⟨c, e⟩ : ∃ c, l f - c * a = 0 := ⟨l f/a, by field_simp; /-> ⊢ l f * (1 - 1) = 0 -/ ring⟩
  have k x := h (f - c • x)
  --> k : ∀ (x : M), g * (N (f - c • x)) (f - c • x) ≤ (B (f - c • x)) (f - c • x) + 1000 * l (f - c • x) ^ 2
  simp only [ex2 pN, ex2 pB] at k; simp only [map_sub, map_smul, smul_eq_mul] at k
  --> k : ∀ (x : M), g * ((N f) f - 2 * c * (N f) x + c ^ 2 * (N x) x) ≤ (B f) f - 2 * c * (B f) x + c ^ 2 * (B x) x + 1000 * (l f - c * l x) ^ 2
  have := le_of_tendsto_of_tendsto' (((((L.n1 f).const_mul _).const_sub _).add (L.n2.const_mul _)).const_mul g) (((((L.b1 f).const_mul _).const_sub _).add (L.b2.const_mul _)).add ((((t.const_mul _).const_sub _).pow 2).const_mul 1000)) k
  --> this : g * ((N f) f - 2 * c * n f + c ^ 2 * 1) ≤ (B f) f - 2 * c * 0 + c ^ 2 * 0 + 1000 * (l f - c * a) ^ 2
  rw [e] at this; /-> this : g * ((N f) f - 2 * c * n f + c ^ 2 * 1) ≤ (B f) f - 2 * c * 0 + c ^ 2 * 0 + 1000 * 0 ^ 2 -/ nlinarith [mul_nonneg g0.le (sq_nonneg (c - n f))]
lemma Lim.bd (L : Lim N W B U n w v) (pN : Pos N) {C a} (h : ∀ f, l f^2 ≤ C * N f f) (t : Tendsto l U (𝓝 a)) (f) : (l f - n f * a)^2 ≤ C * (N f f - n f^2) := by
  have k x := h (f - n f • x)
  --> k : ∀ (x : M), l (f - n f • x) ^ 2 ≤ C * (N (f - n f • x)) (f - n f • x)
  simp only [ex2 pN] at k; simp only [map_sub, map_smul, smul_eq_mul] at k
  --> k : ∀ (x : M), (l f - n f * l x) ^ 2 ≤ C * ((N f) f - 2 * n f * (N f) x + n f ^ 2 * (N x) x)
  have := le_of_tendsto_of_tendsto' (((t.const_mul _).const_sub _).pow 2) (((((L.n1 f).const_mul _).const_sub _).add (L.n2.const_mul _)).const_mul C) k
  --> this : (l f - n f * a) ^ 2 ≤ C * ((N f) f - 2 * n f * n f + n f ^ 2 * 1)
  linarith
theorem Lim.uniq (L : Lim N W B U n w v) (pN : Pos N) (g0 : 0 < g) (h : ∀ f, g * (N f f - n f^2) ≤ B f f) (a : ∀ᶠ x in G, N x x = 1) (b : Tendsto (fun x => B x x) G (𝓝 0)) : Tendsto (fun x => n x^2) G (𝓝 1) ∧ ∀ (l : M →ₗ[ℝ] ℝ) (C a : ℝ), (∀ f, l f^2 ≤ C * N f f) → Tendsto l U (𝓝 a) → Tendsto (fun x => l x^2) G (𝓝 (a^2)) := by
  have p f : 0 ≤ N f f - n f^2 := by simpa using L.bd (l := 0) (C := 1) (a := 0) pN (by simpa using pN.po) tendsto_const_nhds f
  have z : Tendsto (fun f => N f f - n f^2) G (𝓝 0) := squeeze_zero p (fun f => (le_div_iff₀' g0).2 (h f)) (by simpa using b.div_const g)
  have o : Tendsto (fun x => n x^2) G (𝓝 1) := by
    have := z.const_sub 1; rw [sub_zero] at this
    --> this : Tendsto (fun x => 1 - ((N x) x - n x ^ 2)) G (𝓝 1)
    exact this.congr' (a.mono fun x h => by simp [h])
  refine ⟨o, fun l C c k t => ?_⟩
  --> l : M →ₗ[ℝ] ℝ;  C c : ℝ;  k : ∀ (f : M), l f ^ 2 ≤ C * (N f) f;  t : Tendsto (⇑l) (↑U) (𝓝 c)
  --> ⊢ Tendsto (fun x => l x ^ 2) G (𝓝 (c ^ 2))
  have e := sq0 C z (L.bd pN k t)
  --> e : Tendsto (fun x => l x - n x * c) G (𝓝 0)
  have m := sq0 (f := fun x => (l x - n x*c) * n x) (g := fun x => (l x - n x*c)^2 * n x^2) (l := G) 1 (by simpa using (e.pow 2).mul o) fun x => by linarith
  --> m : Tendsto (fun x => (l x - n x * c) * n x) G (𝓝 0)
  convert ((e.pow 2).add (m.const_mul (2*c))).add (o.const_mul (c^2)) using 2 <;> ring
theorem Lim.up (L : Lim N W B U n w v) (pB : Pos B) {a} (a0 : a ≠ 0) (t : Tendsto l U (𝓝 a)) {R : M → ℝ} {p u : ℝ} (r : Tendsto R U (𝓝 u)) (h : ∀ f x, 0 ≤ B f f + 1000 * l f^2 + 2*(p * B f x + v * N f x - W f x) + R x) (f) : (w f - v * n f)^2 ≤ u * B f f := by
  have q f : 0 ≤ B f f - 2*(w f - v * n f) + u := by
    obtain ⟨c, e⟩ : ∃ c, l f - c * a = 0 := ⟨l f/a, by field_simp; ring⟩
    have k x := h (f - c • x) x
    --> k : ∀ (x : M), 0 ≤ (B (f - c • x)) (f - c • x) + 1000 * l (f - c • x) ^ 2 + 2 * (p * (B (f - c • x)) x + v * (N (f - c • x)) x - (W (f - c • x)) x) + R x
    simp only [ex2 pB] at k; bil at k
    --> k : ∀ (x : M), 0 ≤ (B f) f - 2 * c * (B f) x + c ^ 2 * (B x) x + 1000 * (l f - c * l x) ^ 2 + 2 * (p * ((B f) x - c * (B x) x) + v * ((N f) x - c * (N x) x) - ((W f) x - c * (W x) x)) + R x
    have := ge_of_tendsto' (((((((L.b1 f).const_mul _).const_sub _).add (L.b2.const_mul _)).add ((((t.const_mul _).const_sub _).pow 2).const_mul 1000)).add ((((((L.b1 f).sub (L.b2.const_mul c)).const_mul p).add (((L.n1 f).sub (L.n2.const_mul c)).const_mul v)).sub ((L.w1 f).sub (L.w2.const_mul c))).const_mul 2)).add r) k
    --> this : 0 ≤ (B f) f - 2 * c * 0 + c ^ 2 * 0 + 1000 * (l f - c * a) ^ 2 + 2 * (p * (0 - c * 0) + v * (n f - c * 1) - (w f - c * v)) + u
    rw [e] at this; /-> this : 0 ≤ (B f) f - 2 * c * 0 + c ^ 2 * 0 + 1000 * 0 ^ 2 + … + u -/ linarith
  exact disc fun s => by have := q (s • f); bil at this; /-> s : ℝ;  this : 0 ≤ s * (s * (B f) f) - 2 * (s * w f - v * (s * n f)) + u  ⊢ 0 ≤ (B f) f * (s * s) - 2 * (w f - v * n f) * s + u -/ linarith
theorem Lim.orth (L : Lim N W B U n w v) (pB : Pos B) {u S : ℝ} (hu : ∀ f, (w f - v * n f)^2 ≤ u * B f f) (o : Tendsto (fun x => n x^2) U (𝓝 1)) (f) (h : ∀ᶠ x in U, ∀ c : ℝ, n (f-c•x) = 0 → w (f-c•x)^2 ≤ S * B (f-c•x) (f-c•x)) : (w f - v * n f)^2 ≤ S * B f f := by
  obtain ⟨m, t⟩ := ulim U (f := fun x => n x) 2 (o.eventually (eventually_le_nhds one_lt_two))
  --> m : ℝ;  t : Tendsto (fun x => n x) (↑U) (𝓝 m)
  have m0 : m ≠ 0 := by rintro rfl; /-> t : Tendsto (fun x => n x) (↑U) (𝓝 0)  ⊢ False -/ simpa using tendsto_nhds_unique o (t.pow 2)
  have c : Tendsto (fun x => n f / n x) U (𝓝 (n f/m)) := tendsto_const_nhds.div t m0
  have := le_of_tendsto_of_tendsto (((c.mul (sq0 u L.b2 hu)).const_sub (w f - v * n f)).pow 2) (((((c.const_mul 2).mul (L.b1 f)).const_sub (B f f)).add ((c.pow 2).mul L.b2)).const_mul S) (by
    --> ⊢ (fun x => (w f - v * n f - n f / n x * (w x - v * n x)) ^ 2) ≤ᶠ[↑U] fun x => S * ((B f) f - 2 * (n f / n x) * (B f) x + (n f / n x) ^ 2 * (B x) x)
    filter_upwards [h, t.eventually_ne m0] with x h z
    --> x : M;  h : ∀ (c : ℝ), n (f - c • x) = 0 → w (f - c • x) ^ 2 ≤ S * (B (f - c • x)) (f - c • x)
    --> z : n x ≠ 0
    --> ⊢ (w f - v * n f - n f / n x * (w x - v * n x)) ^ 2 ≤ S * ((B f) f - 2 * (n f / n x) * (B f) x + (n f / n x) ^ 2 * (B x) x)
    have e : n f / n x * n x = n f := div_mul_cancel₀ _ z
    have := h (n f/n x) (by bil; /-> ⊢ n f - n f / n x * n x = 0 -/ linarith)
    --> this : w (f - (n f / n x) • x) ^ 2 ≤ S * (B (f - (n f / n x) • x)) (f - (n f / n x) • x)
    rw [ex2 pB] at this; refine le_trans (le_of_eq ?_) this
    --> this : w (f - (n f / n x) • x) ^ 2 ≤ S * ((B f) f - 2 * (n f / n x) * (B f) x + (n f / n x) ^ 2 * (B x) x)
    --> ⊢ (w f - v * n f - n f / n x * (w x - v * n x)) ^ 2 = w (f - (n f / n x) • x) ^ 2
    congr 1; bil; /-> ⊢ w f - v * n f - n f / n x * (w x - v * n x) = w f - n f / n x * w x -/ linear_combination v*e)
  --> this : (w f - v * n f - n f / m * 0) ^ 2 ≤ S * ((B f) f - 2 * (n f / m) * 0 + (n f / m) ^ 2 * 0)
  simpa using this
end Numerics
end

noncomputable section
namespace Numerics
open MeasureTheory Finset Real
open Filter Topology
lemma cover (c : ℕ → ℝ) {n} (h : 0 < n) {x} (a : c 0 ≤ x) (b : x ≤ c n) : ∃ e < n, c e ≤ x ∧ x ≤ c (e+1) := by
  induction n, h using Nat.le_induction with
  | base => exact ⟨0, by omega, a, b⟩
  | succ n _ ih =>
    rcases le_total x (c n) with k | k
    · obtain ⟨e, p, q⟩ := ih k; exact ⟨e, by omega, q⟩
    · exact ⟨n, by omega, k, b⟩
lemma aff1 (f : ℝ → ℝ) (a : ∀ x, f x = f 0 + x * (f 1 - f 0)) {c : ℕ → ℝ} {e x} (m : c e ≤ x ∧ x ≤ c (e+1)) (h : ∀ s < 2, 0 ≤ f (c (e+s))) : 0 ≤ f x := by
  have p := h 0 (by omega); have q := h 1 (by omega)
  --> p : 0 ≤ f (c (e + 0));  q : 0 ≤ f (c (e + 1))
  rw [a] at p q ⊢; rw [add_zero] at p
  --> p : 0 ≤ f 0 + c e * (f 1 - f 0);  q : 0 ≤ f 0 + c (e + 1) * (f 1 - f 0)  ⊢ 0 ≤ f 0 + x * (f 1 - f 0)
  rcases le_total 0 (f 1 - f 0) with k | k <;> nlinarith [m.1, m.2]
lemma aff2 (f : ℝ → ℝ → ℝ) {c k : ℕ → ℝ} {e b x y} (m : c e ≤ x ∧ x ≤ c (e+1)) (m' : k b ≤ y ∧ y ≤ k (b+1)) (a : ∀ x y, f x y = f 0 0 + x * (f 1 0 - f 0 0) + y * (f 0 1 - f 0 0)) (h : ∀ s < 2, ∀ t < 2, 0 ≤ f (c (e+s)) (k (b+t))) : 0 ≤ f x y :=
  aff1 (f · y) (fun x => by beta_reduce; rw [a x y, a 0 y, a 1 y]; ring) m fun s p => aff1 (f _) (fun y => by rw [a (c _) y, a (c _) 0, a (c _) 1]; ring) m' (h s p)
lemma de_sum {k n} (h : k < n) (x : ℕ → ℝ) : ∑ i ∈ range n, x i * de k i = x k := by simp [de, h]
lemma qf_sy (n A x y) : qf n n (fun i j => (A i j + A j i)/2) x y = (qf n n A x y + qf n n A y x)/2 := by
  rw [qf_tr (x := y), ← qf_add]; simp only [qf, sum_div]; /-> ⊢ ∑ x_1 ∈ range n, ∑ x_2 ∈ range n, x x_1 * ((A x_1 x_2 + A x_2 x_1) / 2) * y x_2 = ∑ x_1 ∈ range n, ∑ i ∈ range n, x x_1 * (A x_1 i + A i x_1) * y i / 2 -/ exact sumc fun _ _ => sumc fun _ _ => by ring
variable {M : Type} [AddCommGroup M] [Module ℝ M]
structure Dat (M : Type) [AddCommGroup M] [Module ℝ M] where
  (N W Q H : BF M)
  s : ℕ → M
  pN : Pos N
  pW : Pos W
  sH : ∀ f g, H f g = H g f
  x0 : ∀ t < nm+nK, ∀ u < nm+nK, XM 0 t u = N (s t) (s u)
  x1 : ∀ t < nm+nK, ∀ u < nm+nK, XM 1 t u = W (s t) (s u)
  x2 : ∀ t < nm, ∀ u < nm, XM 2 t u = Q (s t) (s u)
  x3 : ∀ t < nm, ∀ u < nm, XM 3 t u = H (s t) (s u)
  bes : ∀ a b u, 2 * N a u + 2 * W b u ≤ N u u + N a a + 2 * W a b + Q b b
  low : ∀ u, qf nK nK MM (fun l => N (s (nm+l)) u) (fun l => N (s (nm+l)) u) ≤ H u u - lam * W u u - E1 * N u u
def qB (n : ℕ) (A : ℕ → ℕ → ℝ) (q : ℕ → M →ₗ[ℝ] ℝ) : BF M := ∑ i ∈ range n, ∑ j ∈ range n, A i j • (q i).smulRight (q j)
lemma qB_eq (n A q) (f g : M) : qB n A q f g = qf n n A (q · f) (q · g) := by
  unfold qB qf; bil; /-> ⊢ ∑ x ∈ range n, ∑ x_1 ∈ range n, A x x_1 * (((q x).smulRight (q x_1)) f) g = ∑ x ∈ range n, ∑ x_1 ∈ range n, (q x) f * A x x_1 * (q x_1) g -/ exact sumc fun _ _ => sumc fun _ _ => by simp only [LinearMap.smulRight_apply]; bil; /-> x✝² : x✝³ < n;  x✝ : x✝¹ < n  ⊢ A x✝³ x✝¹ * ((q x✝³) f * (q x✝¹) g) = (q x✝³) f * A x✝³ x✝¹ * (q x✝¹) g -/ ring
lemma pos2 {R : BF M} (p : Pos R) {a b c} (h : psd 2 fun i j => m2 a b c i j) (f g) : 0 ≤ a * R f f + 2*b * R f g + c * R g g := by
  have k (x y : ℝ) : 0 ≤ a*x^2+2*b*x*y+c*y^2 := by
    have := h.qf fun i => if i = 0 then x else y
    --> this : 0 ≤ qf 2 2 (fun i j => m2 a b c i j) (fun i => if i = 0 then x else y) fun i => if i = 0 then x else y
    simp [qf, sum_range_succ, m2] at this; /-> this : 0 ≤ x * a * x + x * b * y + (y * b * x + y * c * y) -/ linarith
  have a0 : 0 ≤ a := by linarith [k 1 0]
  have c0 : 0 ≤ c := by linarith [k 0 1]
  have d : b^2 ≤ c*a := disc fun t => by linarith [k t (-1)]
  have := mul_le_mul d (p.cs f g) (sq_nonneg _) (by positivity)
  --> this : b ^ 2 * (R f) g ^ 2 ≤ c * a * ((R f) f * (R g) g)
  have := abs_le_of_sq_le_sq' (a := 2*b*R f g) (b := a * R f f + c * R g g) (by nlinarith [sq_nonneg (a * R f f - c * R g g)]) (add_nonneg (mul_nonneg a0 (p.po f)) (mul_nonneg c0 (p.po g)))
  --> this : -(a * (R f) f + c * (R g) g) ≤ 2 * b * (R f) g ∧ 2 * b * (R f) g ≤ a * (R f) f + c * (R g) g
  linarith [this.1]
variable (D : Dat M)
def Dat.S : BF M := qB nK (fun i j => (MM i j + MM j i)/2) fun l => D.N (D.s (nm+l))
def Dat.A : BF M := D.H - lam • D.W - E1 • D.N - D.S
def Dat.B (d : ℝ) : BF M := D.H + (d-E1) • D.N
def Dat.q (i : ℕ) : M →ₗ[ℝ] ℝ := if i < nS then D.N (D.s i) else if i < nS+nm then D.W (D.s (i-nS)) else D.A (D.s (i-(nS+nm)))
def Dat.R (k : ℕ) : BF M := qB nq (Ff k) D.q
lemma nSq : nS = nm+nK ∧ nq = nS+nm+nm := ⟨rfl, rfl⟩
lemma Dat.q0 {i} (h : i < nm+nK) : D.q i = D.N (D.s i) := if_pos h
lemma Dat.q1 {i} (h : i < nm) : D.q (nS+i) = D.W (D.s i) := by simp [Dat.q, h]
lemma Dat.q2 (i) : D.q (nS+nm+i) = D.A (D.s i) := by rw [Dat.q, if_neg (by omega), if_neg (by omega), Nat.add_sub_cancel_left]
lemma Dat.pA : Pos D.A := by
  constructor <;> intros <;> unfold Dat.A Dat.S <;> bil <;> simp only [qB_eq, qf_sy]
  --> f✝ g✝ : M  ⊢ (long)
  · rw [D.sH, D.pN.sy, D.pW.sy]; ring
  --> f✝ : M
  --> ⊢ 0 ≤ (D.H f✝) f✝ - lam * (D.W f✝) f✝ - E1 * (D.N f✝) f✝ - ((qf nK nK MM (fun x => (D.N (D.s (nm + x))) f✝) fun x => (D.N (D.s (nm + x))) f✝) + qf nK nK MM (fun x => (D.N (D.s (nm + x))) f✝) fun x => (D.N (D.s (nm + x))) f✝) / 2
  · rename_i f; /-> f : M  ⊢ 0 ≤ (D.H f) f - lam * (D.W f) f - E1 * (D.N f) f - ((qf nK nK MM (fun x => (D.N (D.s (nm + x))) f) fun x => (D.N (D.s (nm + x))) f) + qf nK nK MM (fun x => (D.N (D.s (nm + x))) f) fun x => (D.N (D.s (nm + x))) f) / 2 -/ linarith [D.low f]
lemma Dat.sM_eq {j} (h : j < nm) (u) : ∑ k ∈ range nK, sM j k * D.N (D.s (nm+k)) u = D.S (D.s j) u := by
  rw [Dat.S, qB_eq, qf_vm]; refine sumc fun i _ => congrArg (· * _) (sumc fun k hk => ?_)
  --> i : ℕ;  x✝ : i < nK;  k : ℕ;  hk : k < nK
  --> ⊢ XM 0 (nm + k) j * (MM k i + MM i k) / 2 = (fun x => (D.N (D.s (nm + x))) (D.s j)) k * (fun i j => (MM i j + MM j i) / 2) k i
  rw [D.x0 _ (by omega) _ (by omega)]; /-> ⊢ (D.N (D.s (nm + k))) (D.s j) * (MM k i + MM i k) / 2 = … -/ ring
lemma Ff_eq (k x y) : qf nq nq (Ff k) x y = (qf nq nq (Fg k) x y + qf nq nq (Fg k) y x)/2 := qf_sy nq (Fg k) x y
lemma Ff_ex (f x) : ∃ y, qf nq nq (Ff f) x x = 2 * ∑ k ∈ range (fn0 f), y k * x (fo f+k) - qf (fn0 f) (fn0 f) (Gr f) y y := by
  refine ⟨fun k => ∑ i ∈ range nq, x i * Wd f k i, ?_⟩
  --> ⊢ qf nq nq (Ff f) x x = 2 * ∑ k ∈ range (fn0 f), (fun k => ∑ i ∈ range nq, x i * Wd f k i) k * x (fo f + k) - qf (fn0 f) (fn0 f) (Gr f) (fun k => ∑ i ∈ range nq, x i * Wd f k i) fun k => ∑ i ∈ range nq, x i * Wd f k i
  have : Fg f = fun i j => ∑ k ∈ range (fn0 f), (2 * (Wd f k i * de (fo f+k) j) - ∑ l ∈ range (fn0 f), Gr f k l * (Wd f k i * Wd f l j)) := by
    ext i j; refine sumc fun k _ => ?_; rw [mul_sub, mul_sum]; congr 1
    --> i j k : ℕ;  x✝ : k < fn0 f
    --> ⊢ Wd f k i * ↑(if j = fo f + k then 2 else 0) = 2 * (Wd f k i * de (fo f + k) j)
    · unfold de; /-> ⊢ Wd f k i * ↑(if j = fo f + k then 2 else 0) = 2 * (Wd f k i * ↑(if j = fo f + k then 1 else 0)) -/ split_ifs <;> first | omega | (push_cast; ring)
    --> i j k : ℕ;  x✝ : k < fn0 f  ⊢ ∑ i_1 ∈ range (fn0 f), Wd f k i * (Gr f k i_1 * Wd f i_1 j) = …
    · exact sumc fun _ _ => by ring
  rw [Ff_eq, add_self_div_two, this]; simp only [qf_sum, qf_sub, qf_mul, qf_one]
  --> ⊢ ∑ x_1 ∈ range (fn0 f), (2 * ((∑ i ∈ range nq, x i * Wd f x_1 i) * ∑ j ∈ range nq, x j * de (fo f + x_1) j) - ∑ x_2 ∈ range (fn0 f), Gr f x_1 x_2 * ((∑ i ∈ range nq, x i * Wd f x_1 i) * ∑ j ∈ range nq, x j * Wd f x_2 j)) = 2 * ∑ x_1 ∈ range (fn0 f), (∑ i ∈ range nq, x i * Wd f x_1 i) * x (fo f + x_1) - …
  rw [qf, mul_sum, ← sum_sub_distrib]; refine sumc fun k h => ?_
  --> k : ℕ;  h : k < fn0 f
  --> ⊢ 2 * ((∑ i ∈ range nq, x i * Wd f k i) * ∑ j ∈ range nq, x j * de (fo f + k) j) - ∑ x_1 ∈ range (fn0 f), Gr f k x_1 * ((∑ i ∈ range nq, x i * Wd f k i) * ∑ j ∈ range nq, x j * Wd f x_1 j) = 2 * ((∑ i ∈ range nq, x i * Wd f k i) * x (fo f + k)) - ∑ j ∈ range (fn0 f), (∑ i ∈ range nq, x i * Wd f k i) * Gr f k j * ∑ i ∈ range nq, x i * Wd f j i
  rw [de_sum (by have := nSq; unfold fn0 at h; unfold fo; /-> h : k < if f = 0 then nS + nm else nm;  this : nS = nm + nK ∧ nq = nS + nm + nm  ⊢ (if f = 0 then 0 else if f = 1 then nS else nS + nm) + k < nq -/ split_ifs at h ⊢ <;> omega)]
  --> ⊢ … - ∑ x_1 ∈ range (fn0 f), Gr f k x_1 * ((∑ i ∈ range nq, x i * Wd f k i) * ∑ j ∈ range nq, x j * Wd f x_1 j) = 2 * ((∑ i ∈ range nq, x i * Wd f k i) * x (fo f + k)) - …
  exact congrArg _ (sumc fun _ _ => by ring)
lemma Dat.pR {K : BF M} (p : Pos K) (f) (h : ∀ u y, 2 * ∑ k ∈ range (fn0 f), y k * D.q (fo f+k) u - qf (fn0 f) (fn0 f) (Gr f) y y ≤ K u u) : Pos (K - D.R f) := by
  refine ⟨fun a b => ?_, fun u => ?_⟩ <;> bil <;> simp only [Dat.R, qB_eq]
  --> a b : M
  --> ⊢ ((K a) b - qf nq nq (Ff f) (fun x => (D.q x) a) fun x => (D.q x) b) = (K b) a - qf nq nq (Ff f) (fun x => (D.q x) b) fun x => (D.q x) a
  · rw [p.sy, Ff_eq, Ff_eq]; /-> ⊢ (K b) a - ((qf nq nq (Fg f) (fun x => (D.q x) a) fun x => (D.q x) b) + qf nq nq (Fg f) (fun x => (D.q x) b) fun x => (D.q x) a) / 2 = (K b) a - ((qf nq nq (Fg f) (fun x => (D.q x) b) fun x => (D.q x) a) + qf nq nq (Fg f) (fun x => (D.q x) a) fun x => (D.q x) b) / 2 -/ ring
  --> u : M  ⊢ 0 ≤ (K u) u - qf nq nq (Ff f) (fun x => (D.q x) u) fun x => (D.q x) u
  · obtain ⟨y, e⟩ := Ff_ex f (D.q · u); /-> y : ℕ → ℝ;  e : (qf nq nq (Ff f) (fun x => (D.q x) u) fun x => (D.q x) u) = 2 * ∑ k ∈ range (fn0 f), y k * (D.q (fo f + k)) u - qf (fn0 f) (fn0 f) (Gr f) y y -/ linarith [h u y]
lemma Dat.pR' {K : BF M} (p : Pos K) (f) (a : fn0 f = nm) (b : ∀ k < nm, D.q (fo f+k) = K (D.s k)) (c : ∀ i < nm, ∀ j < nm, Gr f i j = K (D.s i) (D.s j)) : Pos (K - D.R f) := D.pR p f fun u y => by
  --> ⊢ 2 * ∑ k ∈ range (fn0 f), y k * (D.q (fo f + k)) u - qf (fn0 f) (fn0 f) (Gr f) y y ≤ (K u) u
  rw [a, gram K c, sumc fun k h => congrArg (fun l : M →ₗ[ℝ] ℝ => y k * l u) (b k h), ← lc_l]
  --> ⊢ 2 * (K (lc nm D.s y)) u - (K (lc nm D.s y)) (lc nm D.s y) ≤ (K u) u
  have := p.po (lc nm D.s y - (1:ℝ) • u); rw [ex2 p] at this; /-> this : 0 ≤ (K (lc nm D.s y)) (lc nm D.s y) - 2 * 1 * (K (lc nm D.s y)) u + 1 ^ 2 * (K u) u -/ linarith
lemma Dat.p1 : Pos (D.W - D.R 1) := D.pR' D.pW 1 rfl (fun _ => D.q1) fun i _ j _ => D.x1 i (by omega) j (by omega)
lemma Dat.p2 : Pos (D.A - D.R 2) := D.pR' D.pA 2 rfl (fun k _ => D.q2 k) fun i a j b => by
  --> ⊢ Gr 2 i j = (D.A (D.s i)) (D.s j)
  rw [Gr, if_neg (by omega), if_neg (by omega), Dat.A]; bil
  --> ⊢ XM 3 i j - lam * XM 1 i j - E1 * XM 0 i j - ∑ k ∈ range nK, sM i k * XM 0 (nm + k) j = (D.H (D.s i)) (D.s j) - lam * (D.W (D.s i)) (D.s j) - E1 * (D.N (D.s i)) (D.s j) - (D.S (D.s i)) (D.s j)
  rw [← D.sM_eq a, D.x3 i a j b, D.x1 i (by omega) j (by omega), D.x0 i (by omega) j (by omega)]
  --> ⊢ … - ∑ k ∈ range nK, sM i k * XM 0 (nm + k) j = (D.H (D.s i)) (D.s j) - lam * (D.W (D.s i)) (D.s j) - E1 * (D.N (D.s i)) (D.s j) - ∑ k ∈ range nK, sM i k * (D.N (D.s (nm + k))) (D.s j)
  exact congrArg _ (sumc fun k _ => by rw [D.x0 _ (by omega) _ (by omega)])
lemma Dat.p0 : Pos (D.N - D.R 0) := D.pR D.pN 0 fun u y => by
  --> ⊢ 2 * ∑ k ∈ range (fn0 0), y k * (D.q (fo 0 + k)) u - qf (fn0 0) (fn0 0) (Gr 0) y y ≤ (D.N u) u
  have := nSq
  --> this : nS = nm + nK ∧ nq = nS + nm + nm
  rw [show fn0 0 = nS+nm from rfl, show fo 0 = 0 from rfl, qf_split, sum_range_add]; simp only [zero_add]
  --> ⊢ 2 * (∑ x ∈ range nS, y x * (D.q x) u + ∑ x ∈ range nm, y (nS + x) * (D.q (nS + x)) u) - ((qf nS nS (Gr 0) y y + qf nS nm (fun i j => Gr 0 i (nS + j)) y fun j => y (nS + j)) + qf nm nS (fun i j => Gr 0 (nS + i) j) (fun j => y (nS + j)) y + qf nm nm (fun i j => Gr 0 (nS + i) (nS + j)) (fun j => y (nS + j)) fun j => y (nS + j)) ≤ (D.N u) u
  rw [gram (n := nS) (m := nS) D.N (φ := D.s) (ψ := D.s), gram (n := nS) (m := nm) D.W (φ := D.s) (ψ := D.s), gram (n := nm) (m := nS) D.W (φ := D.s) (ψ := D.s), gram (n := nm) (m := nm) D.Q (φ := D.s) (ψ := D.s), sumc (n := nS) fun k h => congrArg (fun l : M →ₗ[ℝ] ℝ => y k * l u) (D.q0 h), sumc (n := nm) fun k h => congrArg (fun l : M →ₗ[ℝ] ℝ => y (nS+k) * l u) (D.q1 h), ← lc_l, ← lc_l]
  --> ⊢ 2 * ((D.N (lc nS D.s y)) u + (D.W (lc nm D.s fun i => y (nS + i))) u) - ((D.N (lc nS D.s y)) (lc nS D.s y) + (D.W (lc nS D.s y)) (lc nm D.s fun j => y (nS + j)) + (D.W (lc nm D.s fun j => y (nS + j))) (lc nS D.s y) + (D.Q (lc nm D.s fun j => y (nS + j))) (lc nm D.s fun j => y (nS + j))) ≤ (D.N u) u
  · linarith [D.bes (lc nS D.s y) (lc nm D.s fun j => y (nS+j)) u, D.pW.sy (lc nS D.s y) (lc nm D.s fun j => y (nS+j))]
  --> ⊢ ∀ i < nm, ∀ j < nm, Gr 0 (nS + i) (nS + j) = (D.Q (D.s i)) (D.s j)
  all_goals intro i a j b; simp [Gr, a, b]; first | with_reducible apply D.x0 | with_reducible apply D.x1 | with_reducible apply D.x2
  --> i : ℕ;  a : i < nm;  j : ℕ;  b : j < nm  ⊢ i < nm
  all_goals omega
def Dat.Z (n v a : ℝ) (f g : M) : ℝ := n * D.R 0 f g + v * D.R 1 f g + a * (D.R 2 f g + D.S f g)
lemma Dat.FF_eq (n v a f g) : qf nq nq (fun i j => FF n v a i j) (D.q · f) (D.q · g) = D.Z n v a f g := by
  have := nSq
  --> this : nS = nm + nK ∧ nq = nS + nm + nm
  have m : qf nq nq Mf (D.q · f) (D.q · g) = D.S f g := by
    have : Mf = fun i j => ∑ k ∈ range nK, ∑ l ∈ range nK, (MM k l + MM l k)/2 * (de (nm+k) i * de (nm+l) j) := by ext i j; /-> i j : ℕ  ⊢ Mf i j = ∑ k ∈ range nK, ∑ l ∈ range nK, (MM k l + MM l k) / 2 * (de (nm + k) i * de (nm + l) j) -/ exact sumc fun _ _ => sumc fun _ _ => by ring
    rw [this, Dat.S, qB_eq]; simp only [qf_sum, qf_mul, qf_one]; refine sumc fun k _ => sumc fun l _ => ?_
    --> k : ℕ;  x✝¹ : k < nK;  l : ℕ;  x✝ : l < nK
    --> ⊢ (MM k l + MM l k) / 2 * ((∑ i ∈ range nq, (D.q i) f * de (nm + k) i) * ∑ j ∈ range nq, (D.q j) g * de (nm + l) j) = (fun x => (D.N (D.s (nm + x))) f) k * (fun i j => (MM i j + MM j i) / 2) k l * (fun x => (D.N (D.s (nm + x))) g) l
    rw [de_sum (by omega), de_sum (by omega), D.q0 (by omega), D.q0 (by omega)]; /-> ⊢ (MM k l + MM l k) / 2 * ((D.N (D.s (nm + k))) f * (D.N (D.s (nm + l))) g) = … -/ ring
  simp only [FF, qf_add, qf_mul, Dat.Z, Dat.R, qB_eq, ← m]
lemma Dat.Z_le {n v a} (n0 : 0 ≤ n) (v0 : 0 ≤ v) (a0 : 0 ≤ a) (f) : D.Z n v a f f ≤ n * D.N f f + v * D.W f f + a * (D.H f f - lam * D.W f f - E1 * D.N f f) := by
  have := add_nonneg (add_nonneg (mul_nonneg n0 (D.p0.po f)) (mul_nonneg v0 (D.p1.po f))) (mul_nonneg a0 (D.p2.po f))
  --> this : 0 ≤ n * ((D.N - D.R 0) f) f + v * ((D.W - D.R 1) f) f + a * ((D.A - D.R 2) f) f
  unfold Dat.A at this; bil at this; unfold Dat.Z; /-> this : 0 ≤ n * ((D.N f) f - ((D.R 0) f) f) + v * ((D.W f) f - ((D.R 1) f) f) + a * ((D.H f) f - lam * (D.W f) f - E1 * (D.N f) f - (D.S f) f - ((D.R 2) f) f)  ⊢ n * ((D.R 0) f) f + v * ((D.R 1) f) f + a * (((D.R 2) f) f + (D.S f) f) ≤ … -/ linarith
lemma Dat.d0 {k} (h : k < nm+nK) (u) : ∑ i ∈ range nq, D.q i u * de k i = D.N (D.s k) u := by rw [de_sum (by have := nSq; omega), D.q0 h]
lemma Dat.d1 {k} (h : k < nm) (u) : ∑ i ∈ range nq, D.q i u * de (nS+k) i = D.W (D.s k) u := by rw [de_sum (by have := nSq; omega), D.q1 h]
lemma Dat.bq_eq {k} (h : k < nm) (d u) : ∑ i ∈ range nq, D.q i u * (bq k i + d * de k i) = D.B d (D.s k) u := by
  have : ∑ i ∈ range nq, D.q i u * ∑ l ∈ range nK, sM k l * de (nm+l) i = D.S (D.s k) u := by
    rw [← D.sM_eq h]; simp only [mul_sum]; rw [sum_comm]; refine sumc fun l _ => ?_
    --> l : ℕ;  x✝ : l < nK
    --> ⊢ ∑ x ∈ range nq, (D.q x) u * (sM k l * de (nm + l) x) = sM k l * (D.N (D.s (nm + l))) u
    rw [← D.d0 (by omega), mul_sum]; /-> ⊢ ∑ x ∈ range nq, (D.q x) u * (sM k l * de (nm + l) x) = ∑ i ∈ range nq, sM k l * ((D.q i) u * de (nm + l) i) -/ exact sumc fun _ _ => by ring
  simp only [bq, mul_add, sum_add_distrib, this, mul_left_comm _ lam, mul_left_comm _ d, ← mul_sum]
  --> ⊢ ∑ x ∈ range nq, (D.q x) u * de (nS + nm + k) x + lam * ∑ i ∈ range nq, (D.q i) u * de (nS + k) i + (D.S (D.s k)) u + d * ∑ i ∈ range nq, (D.q i) u * de k i = ((D.B d) (D.s k)) u
  rw [D.d1 h, D.d0 (k := k) (by omega), de_sum (by have := nSq; omega), D.q2, Dat.A, Dat.B]; bil; /-> ⊢ (D.H (D.s k)) u - lam * (D.W (D.s k)) u - E1 * (D.N (D.s k)) u - (D.S (D.s k)) u + lam * (D.W (D.s k)) u + (D.S (D.s k)) u + d * (D.N (D.s k)) u = (D.H (D.s k)) u + (d - E1) * (D.N (D.s k)) u -/ ring
def Dat.P (dm d : ℝ) (u : M) : ℝ := D.B d (lc nm D.s fun k => D.B dm (D.s k) u) u
lemma Dat.PS_eq (w e b d v u) : qf nq nq (fun i j => PS w e b d v i j) (D.q · u) (D.q · u) = D.Z (cN w e b d v) (cV w e b) (Mu w e b 0) u u + Mu w e b 2 * D.P ((Ec w e + Ec w (e+1))/2) d u := by
  simp only [PS, qf_add, qf_mul, D.FF_eq, PN, qf_sum, qf_one, Dat.P, lc_l]
  --> ⊢ … + Mu w e b 2 * ∑ x ∈ range nm, (∑ i ∈ range nq, (D.q i) u * (bq x i + (Ec w e + Ec w (e + 1)) / 2 * de x i)) * ∑ j ∈ range nq, (D.q j) u * (bq x j + d * de x j) = D.Z (cN w e b d v) (cV w e b) (Mu w e b 0) u u + Mu w e b 2 * ∑ i ∈ range nm, ((D.B ((Ec w e + Ec w (e + 1)) / 2)) (D.s i)) u * ((D.B d) (D.s i)) u
  exact congrArg _ (congrArg _ (sumc fun k h => by rw [D.bq_eq h, D.bq_eq h]))
def Dat.a (dm m : ℝ) (u : M) (k : ℕ) : ℝ := (D.W (D.s k) u - m * D.N (D.s k) u)/(XM 3 k k - E1 + dm)
lemma Dat.GN_eq (dm m d v u) : qf nq nq (fun i j => GN dm m d v i j) (D.q · u) (D.q · u) = 2 * (D.W - v • D.N) (lc nm D.s (D.a dm m u)) u - D.B d (lc nm D.s (D.a dm m u)) (lc nm D.s (D.a dm m u)) := by
  have x {k} (h : k < nm) (v : ℝ) : ∑ i ∈ range nq, D.q i u * (de (nS+k) i - v * de k i) = D.W (D.s k) u - v * D.N (D.s k) u := by
    rw [← D.d1 h, ← D.d0 (by omega), mul_sum, ← sum_sub_distrib]; /-> ⊢ … = ∑ x ∈ range nq, ((D.q x) u * de (nS + k) x - v * ((D.q x) u * de k x)) -/ exact sumc fun _ _ => by ring
  obtain ⟨α, hα⟩ : ∃ α : ℕ → ℕ → ℝ, ∀ k i, (de (nS+k) i - m * de k i)/(XM 3 k k - E1 + dm) = α k i := ⟨_, fun _ _ => rfl⟩
  have y {k} (h : k < nm) : ∑ i ∈ range nq, D.q i u * α k i = D.a dm m u k := by simp only [Dat.a, ← hα, ← x h, sum_div, mul_div_assoc]
  have this (i j) : GN dm m d v i j = ∑ k ∈ range nm, (2 * (α k i * (de (nS+k) j - v * de k j)) - ∑ l ∈ range nm, D.B d (D.s k) (D.s l) * (α k i * α l j)) := by
    simp only [GN, hα]; refine sumc fun k a => ?_; rw [mul_sub, mul_sum]; refine congrArg₂ _ (by ring) (sumc fun l b => ?_)
    --> k : ℕ;  a : k < nm;  l : ℕ;  b : l < nm
    --> ⊢ α k i * ((XM 3 k l + (d - E1) * XM 0 k l) * α l j) = ((D.B d) (D.s k)) (D.s l) * (α k i * α l j)
    rw [D.x3 k a l b, D.x0 k (by omega) l (by omega), Dat.B]; bil; /-> ⊢ α k i * (((D.H (D.s k)) (D.s l) + (d - E1) * (D.N (D.s k)) (D.s l)) * α l j) = ((D.H (D.s k)) (D.s l) + (d - E1) * (D.N (D.s k)) (D.s l)) * (α k i * α l j) -/ ring
  simp only [this, qf_sum, qf_sub, qf_mul, qf_one]
  --> ⊢ ∑ x ∈ range nm, (2 * ((∑ i ∈ range nq, (D.q i) u * α x i) * ∑ j ∈ range nq, (D.q j) u * (de (nS + x) j - v * de x j)) - ∑ x_1 ∈ range nm, ((D.B d) (D.s x)) (D.s x_1) * ((∑ i ∈ range nq, (D.q i) u * α x i) * ∑ j ∈ range nq, (D.q j) u * α x_1 j)) = …
  rw [← gram (D.B d) (A := fun k l => D.B d (D.s k) (D.s l)) fun _ _ _ _ => rfl, lc_l, qf, mul_sum, ← sum_sub_distrib]
  --> ⊢ … = ∑ x ∈ range nm, (2 * (D.a dm m u x * ((D.W - v • D.N) (D.s x)) u) - ∑ j ∈ range nm, D.a dm m u x * ((D.B d) (D.s x)) (D.s j) * D.a dm m u j)
  exact sumc fun k h => congrArg₂ _ (by rw [y h, x h]; bil) (sumc fun l b => by rw [y h, y b]; /-> k : ℕ;  h : k < nm;  l : ℕ;  b : l < nm  ⊢ ((D.B d) (D.s k)) (D.s l) * (D.a dm m u k * D.a dm m u l) = D.a dm m u k * ((D.B d) (D.s k)) (D.s l) * D.a dm m u l -/ ring)
lemma Dat.P_lim {d U n w v} (L : Lim D.N D.W (D.B d) U n w v) (dm) : Tendsto (D.P dm d) U (𝓝 0) := by
  have e u : D.P dm d u = ∑ k ∈ range nm, (D.B d (D.s k) u + (dm-d) * D.N (D.s k) u) * D.B d (D.s k) u := by
    rw [Dat.P, lc_l]; /-> ⊢ ∑ i ∈ range nm, ((D.B dm) (D.s i)) u * ((D.B d) (D.s i)) u = … -/ exact sumc fun _ _ => by unfold Dat.B; bil; /-> x✝¹ : ℕ;  x✝ : x✝¹ < nm  ⊢ ((D.H (D.s x✝¹)) u + (dm - E1) * (D.N (D.s x✝¹)) u) * ((D.H (D.s x✝¹)) u + (d - E1) * (D.N (D.s x✝¹)) u) = ((D.H (D.s x✝¹)) u + (d - E1) * (D.N (D.s x✝¹)) u + (dm - d) * (D.N (D.s x✝¹)) u) * ((D.H (D.s x✝¹)) u + (d - E1) * (D.N (D.s x✝¹)) u) -/ ring
  rw [funext e]; /-> ⊢ Tendsto (fun x => ∑ k ∈ range nm, (((D.B d) (D.s k)) x + (dm - d) * (D.N (D.s k)) x) * ((D.B d) (D.s k)) x) (↑U) (𝓝 0) -/ simpa using tendsto_finset_sum (range nm) fun k _ => ((L.b1 (D.s k)).add ((L.n1 (D.s k)).const_mul (dm-d))).mul (L.b1 (D.s k))
def Dat.Y (c : ℝ) (w e b : ℕ) (d v : ℝ) (u : M) : ℝ := c * D.N u u + Mu w e b 0 * D.B d u u + Mu w e b 1 * (D.W u u - v * D.N u u) + Mu w e b 2 * D.P ((Ec w e + Ec w (e+1))/2) d u
lemma Dat.Y_lim {d U n w v} (L : Lim D.N D.W (D.B d) U n w v) (c z e b) : Tendsto (fun u => D.Y c z e b d v u) U (𝓝 c) := by
  simpa [Dat.Y] using (((L.n2.const_mul c).add (L.b2.const_mul (Mu z e b 0))).add ((L.w2.sub (L.n2.const_mul v)).const_mul (Mu z e b 1))).add ((D.P_lim L ((Ec z e + Ec z (e+1))/2)).const_mul (Mu z e b 2))
variable (F : Facts) (l0 : 0 ≤ lam)
include F l0
theorem Dat.bdd (u) : 0 ≤ D.B (fin 0) u u := by
  obtain ⟨a, b, -⟩ := F.2.2.2.2.2.2.2.2.2.2.2.2.2.2.1
  --> a : 0 ≤ fin 0;  b : psd nq fun i j => FF (fin 0) lam 1 i j
  have := b.qf (D.q · u); rw [D.FF_eq] at this
  --> this : 0 ≤ D.Z (fin 0) lam 1 u u
  unfold Dat.B; bil; /-> ⊢ 0 ≤ (D.H u) u + (fin 0 - E1) * (D.N u) u -/ linarith [D.Z_le a l0 zero_le_one u]
lemma Dat.dlo {d} (p : Pos (D.B d)) {w} (h : w < 2) : Ec w 0 ≤ d := by
  have m := F.2.2.2.2.2.2.2.2.2.2.2.2.1.1
  --> m : 0 < nm
  have a := (F.2.2.2.2.2.2.2.2.2.2.2.2.2.1 w h).2.1
  --> a : XM 3 0 0 < (E1 - Ec w 0) * XM 0 0 0
  rw [D.x3 0 m 0 m, D.x0 0 (by omega) 0 (by omega)] at a
  --> a : (D.H (D.s 0)) (D.s 0) < (E1 - Ec w 0) * (D.N (D.s 0)) (D.s 0)
  have := p.po (D.s 0); unfold Dat.B at this; bil at this
  --> this : 0 ≤ (D.H (D.s 0)) (D.s 0) + (d - E1) * (D.N (D.s 0)) (D.s 0)
  by_contra k; /-> k : ¬Ec w 0 ≤ d  ⊢ False -/ nlinarith [mul_nonneg (D.pN.po (D.s 0)) (sub_nonneg.2 (not_le.1 k).le)]
theorem Dat.gap {d} (p : Pos (D.B d)) : ∃ g > 0, ∀ u, g * D.N u u ≤ D.B d u u + 1000 * D.N (D.s 0) u^2 := by
  have m := F.2.2.2.2.2.2.2.2.2.2.2.2.1.1
  --> m : 0 < nm
  obtain ⟨-, -, a, c, b⟩ := F.2.2.2.2.2.2.2.2.2.2.2.2.2.2.1
  --> a : 0 ≤ fin 1;  c : fin 1 < Ec 0 0
  --> b : psd nq fun i j => FF (fin 1) lam 1 i j + 1000 * (de 0 i * de 0 j)
  refine ⟨d - fin 1, by linarith [D.dlo F l0 p two_pos], fun u => ?_⟩
  --> u : M  ⊢ (d - fin 1) * (D.N u) u ≤ ((D.B d) u) u + 1000 * (D.N (D.s 0)) u ^ 2
  have := b.qf (D.q · u); rw [qf_add, D.FF_eq, qf_mul, qf_one, D.d0 (by omega)] at this
  --> this : 0 ≤ D.Z (fin 1) lam 1 u u + 1000 * ((D.N (D.s 0)) u * (D.N (D.s 0)) u)
  unfold Dat.B; bil; /-> ⊢ (d - fin 1) * (D.N u) u ≤ (D.H u) u + (d - E1) * (D.N u) u + 1000 * (D.N (D.s 0)) u ^ 2 -/ linarith [D.Z_le a l0 zero_le_one u]
lemma Dat.box {d v} (p : Pos (D.B d)) (d1 : d ≤ fin 0) (v0 : 0 ≤ v) (v1 : v ≤ 5) {w} (h : w < 2) : ∃ e < nE w, ∃ b < nV w e, (Ec w e ≤ d ∧ d ≤ Ec w (e+1)) ∧ Vc w e b ≤ v ∧ v ≤ Vc w e (b+1) := by
  obtain ⟨a, -, b, c⟩ := F.2.2.2.2.2.2.2.2.2.2.2.2.2.1 w h
  --> a : 0 < nE w;  b : fin 0 ≤ Ec w (nE w)
  --> c : ∀ e < nE w, 0 < nV w e ∧ Vc w e 0 ≤ 0 ∧ 5 ≤ Vc w e (nV w e)
  obtain ⟨e, e1, e2⟩ := cover (Ec w) a (D.dlo F l0 p h) (d1.trans b)
  --> e : ℕ;  e1 : e < nE w;  e2 : Ec w e ≤ d ∧ d ≤ Ec w (e + 1)
  obtain ⟨k, k1, k2⟩ := cover (Vc w e) (c e e1).1 ((c e e1).2.1.trans v0) (v1.trans (c e e1).2.2)
  --> k : ℕ;  k1 : k < nV w e;  k2 : Vc w e k ≤ v ∧ v ≤ Vc w e (k + 1)
  exact ⟨e, e1, k, k1, e2, k2⟩
theorem Dat.lower {d U n w v} (L : Lim D.N D.W (D.B d) U n w v) (p : Pos (D.B d)) (d1 : d ≤ fin 0) (v0 : 0 ≤ v) (v1 : v ≤ 5) : ∃ f, LO ≤ 2*(w f - v * n f) - D.B d f f := by
  obtain ⟨e, he, b, hb, m1, m2⟩ := D.box F l0 p d1 v0 v1 two_pos
  --> e : ℕ;  he : e < nE 0;  b : ℕ;  hb : b < nV 0 e;  m1 : Ec 0 e ≤ d ∧ d ≤ Ec 0 (e + 1)
  --> m2 : Vc 0 e b ≤ v ∧ v ≤ Vc 0 e (b + 1)
  obtain ⟨a, ha⟩ : ∃ a, a = D.a ((Ec 0 e + Ec 0 (e+1))/2) (Mu 0 e b 3) := ⟨_, rfl⟩
  have k u := aff2 (fun d v => D.Y (-LO) 0 e b d v u + (2 * (D.W - v • D.N) (lc nm D.s (a u)) u - D.B d (lc nm D.s (a u)) (lc nm D.s (a u)))) m1 m2 (fun x y => by simp only [Dat.Y, Dat.P, Dat.B]; bil; ring) fun s hs t ht => by
    --> u : M;  s : ℕ;  hs : s < 2;  t : ℕ;  ht : t < 2
    --> ⊢ 0 ≤ D.Y (-LO) 0 e b (Ec 0 (e + s)) (Vc 0 e (b + t)) u + (2 * ((D.W - Vc 0 e (b + t) • D.N) (lc nm D.s (a u))) u - ((D.B (Ec 0 (e + s))) (lc nm D.s (a u))) (lc nm D.s (a u)))
    obtain ⟨c1, c2, c3, c4⟩ := F.2.2.2.2.2.2.2.2.2.2.2.2.2.2.2.1 e he b hb s hs t ht
    --> c1 : 0 ≤ cN 0 e b (Ec 0 (e + s)) (Vc 0 e (b + t));  c2 : 0 ≤ cV 0 e b;  c3 : 0 ≤ Mu 0 e b 0
    --> c4 : psd nq fun i j => PS 0 e b (Ec 0 (e + s)) (Vc 0 e (b + t)) i j + GN ((Ec 0 e + Ec 0 (e + 1)) / 2) (Mu 0 e b 3) (Ec 0 (e + s)) (Vc 0 e (b + t)) i j
    have := c4.qf (D.q · u); rw [qf_add, D.PS_eq, D.GN_eq, ← ha] at this
    --> this : 0 ≤ D.Z (cN 0 e b (Ec 0 (e + s)) (Vc 0 e (b + t))) (cV 0 e b) (Mu 0 e b 0) u u + Mu 0 e b 2 * D.P ((Ec 0 e + Ec 0 (e + 1)) / 2) (Ec 0 (e + s)) u + (2 * ((D.W - Vc 0 e (b + t) • D.N) (lc nm D.s (a u))) u - ((D.B (Ec 0 (e + s))) (lc nm D.s (a u))) (lc nm D.s (a u)))
    have z := D.Z_le c1 c2 c3 u
    --> z : D.Z (cN 0 e b (Ec 0 (e + s)) (Vc 0 e (b + t))) (cV 0 e b) (Mu 0 e b 0) u u ≤ cN 0 e b (Ec 0 (e + s)) (Vc 0 e (b + t)) * (D.N u) u + cV 0 e b * (D.W u) u + Mu 0 e b 0 * ((D.H u) u - lam * (D.W u) u - E1 * (D.N u) u)
    generalize D.Z _ _ _ u u = Z at this z
    --> Z : ℝ
    --> this : 0 ≤ Z + Mu 0 e b 2 * D.P ((Ec 0 e + Ec 0 (e + 1)) / 2) (Ec 0 (e + s)) u + (2 * ((D.W - Vc 0 e (b + t) • D.N) (lc nm D.s (a u))) u - ((D.B (Ec 0 (e + s))) (lc nm D.s (a u))) (lc nm D.s (a u)))
    --> z : Z ≤ cN 0 e b (Ec 0 (e + s)) (Vc 0 e (b + t)) * (D.N u) u + cV 0 e b * (D.W u) u + Mu 0 e b 0 * ((D.H u) u - lam * (D.W u) u - E1 * (D.N u) u)
    simp only [cN, cV, if_true] at z
    --> z : Z ≤ (-LO + Ec 0 (e + s) * Mu 0 e b 0 - Vc 0 e (b + t) * Mu 0 e b 1) * (D.N u) u + (lam * Mu 0 e b 0 + Mu 0 e b 1) * (D.W u) u + …
    have : D.B (Ec 0 (e+s)) u u = D.H u u + (Ec 0 (e+s)-E1) * D.N u u := rfl
    simp only [Dat.Y, this]; /-> ⊢ 0 ≤ -LO * (D.N u) u + Mu 0 e b 0 * ((D.H u) u + (Ec 0 (e + s) - E1) * (D.N u) u) + Mu 0 e b 1 * ((D.W u) u - Vc 0 e (b + t) * (D.N u) u) + Mu 0 e b 2 * D.P ((Ec 0 e + Ec 0 (e + 1)) / 2) (Ec 0 (e + s)) u + … -/ linarith
  --> k : ∀ (u : M), 0 ≤ D.Y (-LO) 0 e b d v u + (2 * ((D.W - v • D.N) (lc nm D.s (a u))) u - ((D.B d) (lc nm D.s (a u))) (lc nm D.s (a u)))
  have : ∀ k, ∃ c, Tendsto (fun u => a u k) U (𝓝 c) := fun k => ha ▸ ⟨_, ((L.w1 _).sub ((L.n1 _).const_mul _)).div_const _⟩
  choose c t using this
  --> c : ℕ → ℝ;  t : ∀ (k : ℕ), Tendsto (fun u => a u k) (↑U) (𝓝 (c k))
  refine ⟨lc nm D.s c, ?_⟩
  --> ⊢ LO ≤ 2 * (w (lc nm D.s c) - v * n (lc nm D.s c)) - ((D.B d) (lc nm D.s c)) (lc nm D.s c)
  have g x := gram (n := nm) (m := nm) (x := x) (y := x) (D.B d) (A := fun k l => D.B d (D.s k) (D.s l)) fun _ _ _ _ => rfl
  --> g : ∀ (x : ℕ → ℝ), qf nm nm (fun k l => ((D.B d) (D.s k)) (D.s l)) x x = ((D.B d) (lc nm D.s x)) (lc nm D.s x)
  simp only [← g] at k ⊢; bil at k; simp only [lc_l] at k
  --> k : ∀ (u : M), 0 ≤ D.Y (-LO) 0 e b d v u + (2 * (∑ i ∈ range nm, a u i * (D.W (D.s i)) u - v * ∑ i ∈ range nm, a u i * (D.N (D.s i)) u) - qf nm nm (fun k l => ((D.B d) (D.s k)) (D.s l)) (a u) (a u))
  --> ⊢ LO ≤ 2 * (w (lc nm D.s c) - v * n (lc nm D.s c)) - qf nm nm (fun k l => ((D.B d) (D.s k)) (D.s l)) c c
  have := ge_of_tendsto' ((D.Y_lim L _ _ _ _).add ((((tendsto_finset_sum _ fun k _ => (t k).mul (L.w1 _)).sub ((tendsto_finset_sum _ fun k _ => (t k).mul (L.n1 _)).const_mul v)).const_mul 2).sub (tendsto_finset_sum _ fun k _ => tendsto_finset_sum _ fun l _ => ((t k).mul_const _).mul (t l)))) k
  --> this : 0 ≤ -LO + (2 * (∑ c_1 ∈ range nm, c c_1 * w (D.s c_1) - v * ∑ c_1 ∈ range nm, c c_1 * n (D.s c_1)) - ∑ c_1 ∈ range nm, ∑ c_2 ∈ range nm, c c_1 * ((D.B d) (D.s c_1)) (D.s c_2) * c c_2)
  rw [lc_r, lc_r, qf]; /-> ⊢ LO ≤ 2 * (∑ i ∈ range nm, c i * w (D.s i) - v * ∑ i ∈ range nm, c i * n (D.s i)) - ∑ i ∈ range nm, ∑ j ∈ range nm, c i * ((D.B d) (D.s i)) (D.s j) * c j -/ linarith
theorem Dat.upper {d U n w v} (L : Lim D.N D.W (D.B d) U n w v) (p : Pos (D.B d)) (d1 : d ≤ fin 0) (v0 : 0 ≤ v) (v1 : v ≤ 5) {a} (a0 : a ≠ 0) (t : Tendsto (D.N (D.s 0)) U (𝓝 a)) : ∀ f, (w f - v * n f)^2 ≤ UP * D.B d f f := by
  have m := F.2.2.2.2.2.2.2.2.2.2.2.2.1.1
  --> m : 0 < nm
  obtain ⟨e, he, b, hb, m1, m2⟩ := D.box F l0 p d1 v0 v1 one_lt_two
  --> e : ℕ;  he : e < nE 1;  b : ℕ;  hb : b < nV 1 e;  m1 : Ec 1 e ≤ d ∧ d ≤ Ec 1 (e + 1)
  --> m2 : Vc 1 e b ≤ v ∧ v ≤ Vc 1 e (b + 1)
  refine L.up p a0 t (p := Mu 1 e b 3) (D.Y_lim L UP 1 e b) fun f x => ?_
  --> f x : M
  --> ⊢ 0 ≤ ((D.B d) f) f + 1000 * (D.N (D.s 0)) f ^ 2 + 2 * (Mu 1 e b 3 * ((D.B d) f) x + v * (D.N f) x - (D.W f) x) + D.Y UP 1 e b d v x
  refine aff2 (fun d v => D.B d f f + 1000 * D.N (D.s 0) f^2 + 2*(Mu 1 e b 3 * D.B d f x + v * D.N f x - D.W f x) + D.Y UP 1 e b d v x) m1 m2 (fun x y => by simp only [Dat.Y, Dat.P, Dat.B]; bil; ring) fun s hs t ht => ?_
  --> s : ℕ;  hs : s < 2;  t : ℕ;  ht : t < 2
  --> ⊢ 0 ≤ ((D.B (Ec 1 (e + s))) f) f + 1000 * (D.N (D.s 0)) f ^ 2 + 2 * (Mu 1 e b 3 * ((D.B (Ec 1 (e + s))) f) x + Vc 1 e (b + t) * (D.N f) x - (D.W f) x) + D.Y UP 1 e b (Ec 1 (e + s)) (Vc 1 e (b + t)) x
  obtain ⟨c1, c2, c3, c4⟩ := F.2.2.2.2.2.2.2.2.2.2.2.2.2.2.2.2.1 e he b hb s hs t ht
  --> c1 : psd 2 fun i j => Numerics.m2 (Ec 1 (e + s)) (Ec 1 (e + s) * Mu 1 e b 3 + Vc 1 e (b + t)) (cN 1 e b (Ec 1 (e + s)) (Vc 1 e (b + t))) i j
  --> c2 : psd 2 fun i j => Numerics.m2 lam (lam * Mu 1 e b 3 - 1) (cV 1 e b) i j
  --> c3 : psd 2 fun i j => Numerics.m2 1 (Mu 1 e b 3) (Mu 1 e b 0) i j
  --> c4 : psd (nq + nq) fun i j => UM e b (Ec 1 (e + s)) (Vc 1 e (b + t)) i j
  generalize Ec 1 (e+s) = d at c1 c4 ⊢; generalize Vc 1 e (b+t) = v at c1 c4 ⊢
  --> L : Lim D.N D.W (D.B d✝) U n w v✝;  p : Pos (D.B d✝);  d1 : d✝ ≤ fin 0;  v0 : 0 ≤ v✝;  v1 : v✝ ≤ 5
  --> m1 : Ec 1 e ≤ d✝ ∧ d✝ ≤ Ec 1 (e + 1);  m2 : Vc 1 e b ≤ v✝ ∧ v✝ ≤ Vc 1 e (b + 1)
  --> c1 : psd 2 fun i j => Numerics.m2 d (d * Mu 1 e b 3 + v) (cN 1 e b d v) i j
  --> c4 : psd (nq + nq) fun i j => UM e b d v i j
  --> ⊢ 0 ≤ ((D.B d) f) f + 1000 * (D.N (D.s 0)) f ^ 2 + 2 * (Mu 1 e b 3 * ((D.B d) f) x + v * (D.N f) x - (D.W f) x) + D.Y UP 1 e b d v x
  have z := add_nonneg (add_nonneg (pos2 D.p0 c1 f x) (pos2 D.p1 c2 f x)) (pos2 D.p2 c3 f x)
  --> z : 0 ≤ d * ((D.N - D.R 0) f) f + 2 * (d * Mu 1 e b 3 + v) * ((D.N - D.R 0) f) x + cN 1 e b d v * ((D.N - D.R 0) x) x + (lam * ((D.W - D.R 1) f) f + 2 * (lam * Mu 1 e b 3 - 1) * ((D.W - D.R 1) f) x + cV 1 e b * ((D.W - D.R 1) x) x) + (1 * ((D.A - D.R 2) f) f + 2 * Mu 1 e b 3 * ((D.A - D.R 2) f) x + Mu 1 e b 0 * ((D.A - D.R 2) x) x)
  have := c4.qf fun i => if i < nq then D.q i f else D.q (i-nq) x
  --> this : 0 ≤ qf (nq + nq) (nq + nq) (fun i j => UM e b d v i j) (fun i => if i < nq then (D.q i) f else (D.q (i - nq)) x) fun i => if i < nq then (D.q i) f else (D.q (i - nq)) x
  have q1 (A y) : qf nq nq A (fun i => if i < nq then D.q i f else D.q (i-nq) x) y = qf nq nq A (D.q · f) y := sumc fun i h => by simp only [h, if_true]
  have q2 (A y) : qf nq nq A y (fun i => if i < nq then D.q i f else D.q (i-nq) x) = qf nq nq A y (D.q · f) := sumc fun _ _ => sumc fun i h => by simp only [h, if_true]
  simp only [UM, Nat.cast_zero] at this; rw [qf_blk] at this
  simp only [q1, q2, Nat.add_sub_cancel_left, add_lt_iff_neg_left, Nat.not_lt_zero, if_false, qf_add, qf_mul, D.FF_eq, D.PS_eq, qf_one, D.d0 (k := 0) (by omega)] at this
  --> this : 0 ≤ D.Z d lam 1 f f + 1000 * ((D.N (D.s 0)) f * (D.N (D.s 0)) f) + 2 * D.Z (d * Mu 1 e b 3 + v) (lam * Mu 1 e b 3 - 1) (Mu 1 e b 3) f x + (D.Z (cN 1 e b d v) (cV 1 e b) (Mu 1 e b 0) x x + Mu 1 e b 2 * D.P ((Ec 1 e + Ec 1 (e + 1)) / 2) d x)
  simp only [Dat.Z, cN, cV, one_ne_zero, if_false, Dat.A] at this z; bil at z
  --> this : 0 ≤ d * ((D.R 0) f) f + lam * ((D.R 1) f) f + 1 * (((D.R 2) f) f + (D.S f) f) + … + 2 * ((d * Mu 1 e b 3 + v) * ((D.R 0) f) x + (lam * Mu 1 e b 3 - 1) * ((D.R 1) f) x + Mu 1 e b 3 * (((D.R 2) f) x + (D.S f) x)) + ((UP + d * Mu 1 e b 0 - v * Mu 1 e b 1) * ((D.R 0) x) x + (lam * Mu 1 e b 0 + Mu 1 e b 1) * ((D.R 1) x) x + Mu 1 e b 0 * (((D.R 2) x) x + (D.S x) x) + …)
  simp only [Dat.Y, Dat.B]; bil; /-> ⊢ 0 ≤ (D.H f) f + (d - E1) * (D.N f) f + 1000 * (D.N (D.s 0)) f ^ 2 + 2 * (Mu 1 e b 3 * ((D.H f) x + (d - E1) * (D.N f) x) + v * (D.N f) x - (D.W f) x) + (UP * (D.N x) x + Mu 1 e b 0 * ((D.H x) x + (d - E1) * (D.N x) x) + Mu 1 e b 1 * ((D.W x) x - v * (D.N x) x) + Mu 1 e b 2 * D.P ((Ec 1 e + Ec 1 (e + 1)) / 2) d x) -/ linarith
end Numerics
end

noncomputable section
namespace Numerics
open MeasureTheory Finset Real
open Filter Topology
def MP : Type := PS5
instance : AddCommGroup MP := inferInstanceAs (AddCommGroup PS5)
instance : Module ℝ MP := inferInstanceAs (Module ℝ PS5)
def io5 : MP →ₗ[ℝ] W5 := PS5.subtype
theorem final (F : Facts) (D : Dat MP) (hN : ∀ f g, D.N f g = N5 (io5 f) (io5 g)) (hW : ∀ f g, D.W f g = V5 (io5 f) (io5 g)) (hH : ∀ f g, D.H f g = H5 (io5 f) (io5 g)) (u0 : 0 ≤ UP) : LO ≤ (molecule 5 3 nuclei).sumOverStates probe 0 ∧ (molecule 5 3 nuclei).sumOverStates probe 0 ≤ UP := by
  have l0 : 0 ≤ lam := F.2.1.2.2.2.2.2.2.1.le
  have en := energy5
  --> en : ∀ (f : W5), (molecule 5 3 nuclei).energy (ev5 f) = (H5 f) f + nuclearRepulsion nuclei * (N5 f) f
  have st (ψ) : (molecule 5 3 nuclei).IsState ψ ↔ ∃ f : MP, ev5 (io5 f) = ψ ∧ HasCompactSupport (ev5 (io5 f)) ∧ D.N f f = 1 := by
    constructor
    --> ⊢ (molecule 5 3 nuclei).IsState ψ → ∃ f, ev5 (io5 f) = ψ ∧ HasCompactSupport (ev5 (io5 f)) ∧ (D.N f) f = 1
    · rintro ⟨a, b, c, d⟩
      --> a : ContDiff ℝ (↑⊤) ψ;  b : HasCompactSupport ψ;  c : (molecule 5 3 nuclei).Allowed ψ
      --> d : ∫ (x : Fin 5 → Space), ψ x ^ 2 = 1
      obtain ⟨u, rfl⟩ := lift5 a b
      --> u : W5;  a : ContDiff ℝ (↑⊤) (ev5 u);  b : HasCompactSupport (ev5 u)
      --> c : (molecule 5 3 nuclei).Allowed (ev5 u);  d : ∫ (x : Fin 5 → Space), ev5 u x ^ 2 = 1
      --> ⊢ ∃ f, ev5 (io5 f) = ev5 u ∧ HasCompactSupport (ev5 (io5 f)) ∧ (D.N f) f = 1
      refine ⟨⟨u, c⟩, rfl, b, (hN _ _).trans ((N5_eq u u).trans ?_)⟩; /-> ⊢ ∫ (x : C5), ev5 u x * ev5 u x = 1 -/ simpa only [sq] using d
    --> ⊢ (∃ f, ev5 (io5 f) = ψ ∧ HasCompactSupport (ev5 (io5 f)) ∧ (D.N f) f = 1) → (molecule 5 3 nuclei).IsState ψ
    · rintro ⟨f, rfl, a, b⟩
      --> f : MP;  a : HasCompactSupport (ev5 (io5 f));  b : (D.N f) f = 1
      --> ⊢ (molecule 5 3 nuclei).IsState (ev5 (io5 f))
      exact ⟨smo5 _, a, f.2, by simpa only [hN, N5_eq, sq] using b⟩
  generalize molecule 5 3 nuclei = S at *
  --> S : Particles 5;  en : ∀ (f : W5), S.energy (ev5 f) = (H5 f) f + nuclearRepulsion nuclei * (N5 f) f
  --> st : ∀ (ψ : (Fin 5 → Space) → ℝ), S.IsState ψ ↔ …
  --> ⊢ LO ≤ S.sumOverStates probe 0 ∧ S.sumOverStates probe 0 ≤ UP
  generalize nuclearRepulsion nuclei = R at en
  --> R : ℝ;  en : ∀ (f : W5), S.energy (ev5 f) = (H5 f) f + R * (N5 f) f
  let St (f : MP) := HasCompactSupport (ev5 (io5 f)) ∧ D.N f f = 1
  have st' {f} (h : St f) := (st _).2 ⟨f, rfl, h⟩
  --> st' : ∀ {f : MP}, St f → S.IsState (ev5 (io5 f))
  have Be (d f g) : D.B d f g = D.H f g + (d-E1) * D.N f g := rfl
  obtain ⟨d, hd⟩ : ∃ d, S.groundEnergy = E1 + R - d := ⟨E1+R-S.groundEnergy, by ring⟩
  have eB {f} (h : St f) : S.energy (ev5 (io5 f)) = S.groundEnergy + D.B d f f := by rw [en, hd, Be, ← hH, ← hN, h.2]; /-> ⊢ (D.H f) f + R * 1 = E1 + R - d + ((D.H f) f + (d - E1) * 1) -/ ring
  have cut (f : MP) : ∃ u : ℕ → MP, Conv (fun n => io5 (u n)) (io5 f) ∧ ∀ n, HasCompactSupport (ev5 (io5 (u n))) := by
    obtain ⟨u, a, b⟩ := cutoff f.2
    --> u : ℕ → W5;  a : Conv u ↑f;  b : ∀ (n : ℕ), u n ∈ PS5 ∧ HasCompactSupport (ev5 (u n))
    exact ⟨fun n => ⟨u n, (b n).1⟩, a, fun n => (b n).2⟩
  have cB {u : ℕ → MP} {f} (c : Conv (fun n => io5 (u n)) (io5 f)) : Tendsto (fun n => D.B d (u n) (u n)) atTop (𝓝 (D.B d f f)) := by
    simp only [Be, hH, hN]; /-> ⊢ Tendsto (fun n => (H5 (io5 (u n))) (io5 (u n)) + (d - E1) * (N5 (io5 (u n))) (io5 (u n))) atTop (𝓝 ((H5 (io5 f)) (io5 f) + (d - E1) * (N5 (io5 f)) (io5 f))) -/ exact (c.H c).add ((c.N c).const_mul _)
  have nrm (f) (c : HasCompactSupport (ev5 (io5 f))) : D.N f f = 0 ∨ ∃ (t : ℝ) (g : MP), St g ∧ f = t • g := by
    refine (D.pN.po f).eq_or_lt'.imp id fun h => ?_
    --> h : 0 < (D.N f) f  ⊢ ∃ t g, St g ∧ f = t • g
    have := sqrt_pos.2 h
    --> this : 0 < √((D.N f) f)
    refine ⟨√(D.N f f), (√(D.N f f))⁻¹ • f, ⟨c.mul_left (f := fun _ => (√(D.N f f))⁻¹), ?_⟩, (smul_inv_smul₀ this.ne' f).symm⟩
    --> ⊢ (D.N ((√((D.N f) f))⁻¹ • f)) ((√((D.N f) f))⁻¹ • f) = 1
    bil; /-> ⊢ (√((D.N f) f))⁻¹ * ((√((D.N f) f))⁻¹ * (D.N f) f) = 1 -/ rw [← mul_assoc, ← mul_inv, mul_self_sqrt h.le, inv_mul_cancel₀ h.ne']
  have ne : (S.energy '' {ψ | S.IsState ψ}).Nonempty := by
    obtain ⟨u, a, b⟩ := cut (D.s 0)
    --> u : ℕ → MP;  a : Conv (fun n => io5 (u n)) (io5 (D.s 0))
    --> b : ∀ (n : ℕ), HasCompactSupport (ev5 (io5 (u n)))
    by_contra k
    --> k : ¬(S.energy '' {ψ | S.IsState ψ}).Nonempty  ⊢ False
    have z n : D.N (u n) (u n) = 0 := (nrm _ (b n)).resolve_right fun ⟨t, g, h, _⟩ => k ⟨_, _, st' h, rfl⟩
    have := a.N a; simp only [← hN, z, tendsto_const_nhds_iff] at this
    --> this : 0 = (D.N (D.s 0)) (D.s 0)
    have m := F.2.2.2.2.2.2.2.2.2.2.2.2.1.1
    --> m : 0 < nm
    have a := (F.2.2.2.2.2.2.2.2.2.2.2.2.2.1 0 two_pos).2.1
    --> a : XM 3 0 0 < (E1 - Ec 0 0) * XM 0 0 0
    rw [D.x3 0 m 0 m, D.x0 0 (by omega) 0 (by omega), ← this] at a
    --> a : (D.H (D.s 0)) (D.s 0) < (E1 - Ec 0 0) * 0
    have c := D.bdd F l0 (D.s 0); rw [Be, ← this] at c; /-> c : 0 ≤ (D.H (D.s 0)) (D.s 0) + (fin 0 - E1) * 0 -/ linarith
  have lb : E1 + R - fin 0 ∈ lowerBounds (S.energy '' {ψ | S.IsState ψ}) := by
    rintro _ ⟨ψ, h, rfl⟩
    --> ψ : (Fin 5 → Space) → ℝ;  h : ψ ∈ {ψ | S.IsState ψ}  ⊢ E1 + R - fin 0 ≤ S.energy ψ
    obtain ⟨f, rfl, a, b⟩ := (st ψ).1 h
    --> f : MP;  h : ev5 (io5 f) ∈ {ψ | S.IsState ψ};  a : HasCompactSupport (ev5 (io5 f));  b : (D.N f) f = 1
    --> ⊢ E1 + R - fin 0 ≤ S.energy (ev5 (io5 f))
    have c := D.bdd F l0 f; rw [Be, b] at c; rw [en, ← hH, ← hN, b]; /-> c : 0 ≤ (D.H f) f + (fin 0 - E1) * 1  ⊢ E1 + R - fin 0 ≤ (D.H f) f + R * 1 -/ linarith
  have d1 : d ≤ fin 0 := by have : _ ≤ S.groundEnergy := le_csInf ne lb; /-> this : E1 + R - fin 0 ≤ S.groundEnergy -/ linarith
  have pB : Pos (D.B d) := ⟨fun f g => by rw [Be, Be, D.sH, D.pN.sy], fun f => by
    --> f : MP  ⊢ 0 ≤ ((D.B d) f) f
    obtain ⟨u, a, b⟩ := cut f
    --> u : ℕ → MP;  a : Conv (fun n => io5 (u n)) (io5 f)
    --> b : ∀ (n : ℕ), HasCompactSupport (ev5 (io5 (u n)))
    refine ge_of_tendsto' (cB a) fun n => ?_
    --> n : ℕ  ⊢ 0 ≤ ((D.B d) (u n)) (u n)
    rcases nrm _ (b n) with z | ⟨t, g, h, e⟩
    --> z : (D.N (u n)) (u n) = 0
    · have c := D.bdd F l0 (u n); rw [Be, z] at c ⊢; /-> c : 0 ≤ (D.H (u n)) (u n) + (fin 0 - E1) * 0  ⊢ 0 ≤ (D.H (u n)) (u n) + (d - E1) * 0 -/ linarith
    --> t : ℝ;  g : MP;  h : St g;  e : u n = t • g
    · have : S.groundEnergy ≤ _ := csInf_le ⟨_, lb⟩ ⟨_, st' h, rfl⟩
      --> this : S.groundEnergy ≤ S.energy (ev5 (io5 g))
      rw [eB h] at this; rw [e]; bil; rw [← mul_assoc]; /-> this : S.groundEnergy ≤ S.groundEnergy + ((D.B d) g) g  ⊢ 0 ≤ t * t * ((D.B d) g) g -/ exact mul_nonneg (mul_self_nonneg t) (by linarith)⟩
  let G : Filter MP := comap (fun f => D.B d f f) (𝓝 0) ⊓ 𝓟 {f | St f}
  have Gb (P : MP → Prop) : (∀ᶠ f in G, P f) ↔ ∃ ε > 0, ∀ f, St f → D.B d f f ≤ ε → P f := by
    rw [((Metric.nhds_basis_closedBall.comap _).inf_principal _).eventually_iff]
    --> ⊢ (∃ i, 0 < i ∧ ∀ ⦃x : MP⦄, x ∈ (fun f => ((D.B d) f) f) ⁻¹' Metric.closedBall 0 i ∩ {f | St f} → P x) ↔ …
    simp only [Set.mem_inter_iff, Set.mem_preimage, mem_closedBall_zero_iff, Real.norm_of_nonneg (pB.po _)]
    --> ⊢ (∃ i, 0 < i ∧ ∀ ⦃x : MP⦄, ((D.B d) x) x ≤ i ∧ x ∈ {f | St f} → P x) ↔ …
    exact ⟨fun ⟨e, a, b⟩ => ⟨e, a, fun f p q => b ⟨q, p⟩⟩, fun ⟨e, a, b⟩ => ⟨e, a, fun f p => b f p.2 p.1⟩⟩
  have : G.NeBot := ⟨fun h => by
    --> h : G = ⊥  ⊢ False
    obtain ⟨e, a, b⟩ := (Gb fun _ => False).1 (eventually_false_iff_eq_bot.2 h)
    --> e : ℝ;  a : e > 0;  b : ∀ (f : MP), St f → ((D.B d) f) f ≤ e → False
    obtain ⟨_, ⟨ψ, h, rfl⟩, k⟩ := Real.lt_sInf_add_pos ne a
    --> ψ : (Fin 5 → Space) → ℝ;  h : ψ ∈ {ψ | S.IsState ψ}
    --> k : S.energy ψ < sInf (S.energy '' {ψ | S.IsState ψ}) + e
    obtain ⟨f, rfl, c⟩ := (st ψ).1 h
    --> f : MP;  c : HasCompactSupport (ev5 (io5 f)) ∧ (D.N f) f = 1;  h : ev5 (io5 f) ∈ {ψ | S.IsState ψ}
    --> k : S.energy (ev5 (io5 f)) < sInf (S.energy '' {ψ | S.IsState ψ}) + e
    rw [eB c] at k; /-> k : S.groundEnergy + ((D.B d) f) f < sInf (S.energy '' {ψ | S.IsState ψ}) + e -/ exact b f c (lt_of_add_lt_add_left k).le⟩
  have G1 : ∀ᶠ f in G, St f := (Gb _).2 ⟨1, one_pos, fun _ h _ => h⟩
  have G2 : Tendsto (fun f => D.B d f f) G (𝓝 0) := tendsto_comap.mono_left inf_le_left
  have gv (A : (C5 → ℝ) → ℝ) {a} (t : Tendsto (fun f => A (ev5 (io5 f))) G (𝓝 a)) : S.groundValue A = a := by
    rw [← t.liminf_eq, liminf_eq, Particles.groundValue]; congr 1; ext c
    --> c : ℝ
    --> ⊢ c ∈ {a | ∃ ε > 0, ∀ (ψ : (Fin 5 → Space) → ℝ), S.IsState ψ → S.energy ψ ≤ S.groundEnergy + ε → a ≤ A ψ} ↔ c ∈ {a | ∀ᶠ (n : MP) in G, a ≤ A (ev5 (io5 n))}
    refine .trans (exists_congr fun e => and_congr_right fun _ => ⟨fun h f a b => h _ (st' a) (by linarith [eB a]), fun h ψ a b => ?_⟩) (Gb _).symm
    --> t : Tendsto (fun f => A (ev5 (io5 f))) G (𝓝 a✝);  e : ℝ;  x✝ : e > 0
    --> h : ∀ (f : MP), St f → ((D.B d) f) f ≤ e → c ≤ A (ev5 (io5 f));  ψ : (Fin 5 → Space) → ℝ
    --> a : S.IsState ψ;  b : S.energy ψ ≤ S.groundEnergy + e  ⊢ c ≤ A ψ
    obtain ⟨f, rfl, c⟩ := (st ψ).1 a
    --> h : ∀ (f : MP), St f → ((D.B d) f) f ≤ e → c✝ ≤ A (ev5 (io5 f));  f : MP
    --> c : HasCompactSupport (ev5 (io5 f)) ∧ (D.N f) f = 1;  a : S.IsState (ev5 (io5 f))
    --> b : S.energy (ev5 (io5 f)) ≤ S.groundEnergy + e  ⊢ c✝ ≤ A (ev5 (io5 f))
    exact h f c (by linarith [eB c])
  obtain ⟨U, hU⟩ := Ultrafilter.exists_le G
  --> U : Ultrafilter MP;  hU : ↑U ≤ G
  have le f : D.W f f ≤ 5 * D.N f f := by rw [hW, hN]; /-> ⊢ (V5 (io5 f)) (io5 f) ≤ 5 * (N5 (io5 f)) (io5 f) -/ exact (pos5 _).2.2
  obtain ⟨n, w, v, v0, v1, L⟩ := lim_ex (U := U) D.pN D.pW pB le ((G1.filter_mono hU).mono fun _ h => h.2) (G2.mono_left hU)
  --> n w : MP →ₗ[ℝ] ℝ;  v : ℝ;  v0 : 0 ≤ v;  v1 : v ≤ 5;  L : Lim D.N D.W (D.B d) U n w v
  obtain ⟨g, g0, hg⟩ := D.gap F l0 pB
  --> g : ℝ;  g0 : g > 0;  hg : ∀ (u : MP), g * (D.N u) u ≤ ((D.B d) u) u + 1000 * (D.N (D.s 0)) u ^ 2
  obtain ⟨a, a0, t⟩ := (L.gap D.pN pB g0 hg).resolve_right (not_not.2 ⟨_, L.n1 _⟩)
  --> a : ℝ;  a0 : a ≠ 0;  t : Tendsto (⇑(D.N (D.s 0))) (↑U) (𝓝 a)
  have gp := L.gap2 D.pN pB g0 hg a0 t
  --> gp : ∀ (f : MP), g * ((D.N f) f - n f ^ 2) ≤ ((D.B d) f) f
  obtain ⟨o, un⟩ := L.uniq D.pN g0 gp (G1.mono fun _ h => h.2) G2
  --> o : Tendsto (fun x => n x ^ 2) G (𝓝 1)
  --> un : ∀ (l : MP →ₗ[ℝ] ℝ) (C a : ℝ), (∀ (f : MP), l f ^ 2 ≤ C * (D.N f) f) → Tendsto (⇑l) (↑U) (𝓝 a) → Tendsto (fun x => l x ^ 2) G (𝓝 (a ^ 2))
  have w1 f : S.groundWeight (ev5 (io5 f)) = n f^2 := gv _ (by simpa only [hN, N5_eq] using un (D.N f) _ _ (D.pN.cs f) (L.n1 f))
  have w2 f : S.groundWeight (probe * ev5 (io5 f)) = w f^2 := gv _ (by simpa only [hW, V5_eq, Pi.mul_apply, mul_assoc] using un (D.W f) (D.W f f * 5) _ (fun x => by linarith [D.pW.cs f x, mul_le_mul_of_nonneg_left (le x) (D.pW.po f)]) (L.w1 f))
  have up := D.upper F l0 L pB d1 v0 v1 a0 t
  --> up : ∀ (f : MP), (w f - v * n f) ^ 2 ≤ UP * ((D.B d) f) f
  unfold Particles.sumOverStates
  --> ⊢ LO ≤ sSup ((fun φ => S.groundWeight (probe * φ) / (S.energy φ - S.groundEnergy + 0)) '' {φ | S.IsState φ ∧ S.groundWeight φ = 0}) ∧ sSup ((fun φ => S.groundWeight (probe * φ) / (S.energy φ - S.groundEnergy + 0)) '' {φ | S.IsState φ ∧ S.groundWeight φ = 0}) ≤ UP
  generalize hX : (fun φ => S.groundWeight (probe * φ) / (S.energy φ - S.groundEnergy + 0)) '' _ = X
  --> X : Set ℝ
  --> hX : (fun φ => S.groundWeight (probe * φ) / (S.energy φ - S.groundEnergy + 0)) '' {φ | S.IsState φ ∧ S.groundWeight φ = 0} = X
  --> ⊢ LO ≤ sSup X ∧ sSup X ≤ UP
  have mX x : x ∈ X ↔ ∃ f, St f ∧ n f = 0 ∧ w f^2 / D.B d f f = x := by
    rw [← hX]; constructor
    --> ⊢ x ∈ (fun φ => S.groundWeight (probe * φ) / (S.energy φ - S.groundEnergy + 0)) '' {φ | S.IsState φ ∧ S.groundWeight φ = 0} → …
    · rintro ⟨ψ, ⟨a, b⟩, rfl⟩
      --> a0 : a✝ ≠ 0;  t : Tendsto (⇑(D.N (D.s 0))) (↑U) (𝓝 a✝);  ψ : (Fin 5 → Space) → ℝ;  a : S.IsState ψ
      --> b : S.groundWeight ψ = 0  ⊢ ∃ f, St f ∧ n f = 0 ∧ w f ^ 2 / ((D.B d) f) f = … ψ
      obtain ⟨f, rfl, c⟩ := (st ψ).1 a
      --> f : MP;  c : HasCompactSupport (ev5 (io5 f)) ∧ (D.N f) f = 1;  a : S.IsState (ev5 (io5 f))
      --> b : S.groundWeight (ev5 (io5 f)) = 0
      --> ⊢ ∃ f_1, St f_1 ∧ n f_1 = 0 ∧ w f_1 ^ 2 / ((D.B d) f_1) f_1 = … (ev5 (io5 f))
      exact ⟨f, c, by simpa [w1] using b, by simp [w2, eB c]⟩
    --> ⊢ (∃ f, …) → x ∈ (fun φ => S.groundWeight (probe * φ) / (S.energy φ - S.groundEnergy + 0)) '' {φ | S.IsState φ ∧ S.groundWeight φ = 0}
    · rintro ⟨f, a, b, rfl⟩
      --> a0 : a✝ ≠ 0;  t : Tendsto (⇑(D.N (D.s 0))) (↑U) (𝓝 a✝);  f : MP;  a : St f;  b : n f = 0
      --> ⊢ w f ^ 2 / ((D.B d) f) f ∈ …
      exact ⟨_, ⟨st' a, by simp [w1, b]⟩, by simp [w2, eB a]⟩
  have ub (x) (h : x ∈ X) : x ≤ UP := by
    obtain ⟨f, a, b, rfl⟩ := (mX x).1 h
    --> a0 : a✝ ≠ 0;  t : Tendsto (⇑(D.N (D.s 0))) (↑U) (𝓝 a✝);  f : MP;  a : St f;  b : n f = 0
    --> h : w f ^ 2 / ((D.B d) f) f ∈ X  ⊢ w f ^ 2 / ((D.B d) f) f ≤ UP
    exact div_le_of_le_mul₀ (pB.po f) u0 (by simpa [b] using up f)
  refine ⟨?_, Real.sSup_le ub u0⟩
  --> ⊢ LO ≤ sSup X
  have s0 : 0 ≤ sSup X := Real.sSup_nonneg fun x h => by obtain ⟨f, a, b, rfl⟩ := (mX x).1 h; /-> a0 : a✝ ≠ 0;  t : Tendsto (⇑(D.N (D.s 0))) (↑U) (𝓝 a✝);  f : MP;  a : St f;  b : n f = 0;  h : w f ^ 2 / ((D.B d) f) f ∈ X  ⊢ 0 ≤ w f ^ 2 / ((D.B d) f) f -/ exact div_nonneg (sq_nonneg _) (pB.po f)
  have k1 (f) (c : HasCompactSupport (ev5 (io5 f))) (z : n f = 0) : w f^2 ≤ sSup X * D.B d f f := by
    rcases nrm f c with h | ⟨t, f, h, rfl⟩
    --> h : (D.N f) f = 0
    · have e : D.W f f = 0 := by linarith [le f, D.pW.po f]
      exact (le_of_tendsto' ((L.w1 f).pow 2) fun x => by have := D.pW.cs f x; rwa [e, zero_mul] at this).trans (mul_nonneg s0 (pB.po f))
    --> t : ℝ;  h : St f;  c : HasCompactSupport (ev5 (io5 (t • f)));  z : n (t • f) = 0
    --> ⊢ w (t • f) ^ 2 ≤ sSup X * ((D.B d) (t • f)) (t • f)
    bil at z ⊢
    --> z : t * n f = 0  ⊢ (t * w f) ^ 2 ≤ sSup X * (t * (t * ((D.B d) f) f))
    rcases mul_eq_zero.1 z with rfl | z
    --> t : Tendsto (⇑(D.N (D.s 0))) (↑U) (𝓝 a);  c : HasCompactSupport (ev5 (io5 (0 • f)));  z : 0 * n f = 0
    --> ⊢ (0 * w f) ^ 2 ≤ sSup X * (0 * (0 * ((D.B d) f) f))
    · simp
    --> z : n f = 0
    have p := gp f; rw [h.2, z] at p
    --> p : g * (1 - 0 ^ 2) ≤ ((D.B d) f) f
    have := (div_le_iff₀ (by linarith)).1 (le_csSup ⟨_, ub⟩ ((mX _).2 ⟨f, h, z, rfl⟩))
    --> this : w f ^ 2 ≤ sSup X * ((D.B d) f) f
    linarith [mul_le_mul_of_nonneg_left this (sq_nonneg t)]
  have k2 (f) (c : HasCompactSupport (ev5 (io5 f))) := L.orth (S := sSup X) pB up (o.mono_left hU) f ((G1.filter_mono hU).mono fun x h t => k1 _ (c.sub (h.1.mul_left (f := fun _ => t))))
  --> k2 : ∀ (f : MP), HasCompactSupport (ev5 (io5 f)) → (w f - v * n f) ^ 2 ≤ sSup X * ((D.B d) f) f
  obtain ⟨f, hf⟩ := D.lower F l0 L pB d1 v0 v1
  --> f : MP;  hf : LO ≤ 2 * (w f - v * n f) - ((D.B d) f) f
  obtain ⟨u, a, b⟩ := cut f
  --> a0 : a✝ ≠ 0;  t : Tendsto (⇑(D.N (D.s 0))) (↑U) (𝓝 a✝);  u : ℕ → MP
  --> a : Conv (fun n => io5 (u n)) (io5 f);  b : ∀ (n : ℕ), HasCompactSupport (ev5 (io5 (u n)))
  have z := cB (u := fun n => u n - f) (f := f-f) (a.sub (Conv.const _))
  --> z : Tendsto (fun n => ((D.B d) (u n - f)) (u n - f)) atTop (𝓝 (((D.B d) (f - f)) (f - f)))
  rw [sub_self, map_zero] at z
  --> z : Tendsto (fun n => ((D.B d) (u n - f)) (u n - f)) atTop (𝓝 0)
  have y := (sq0 UP z fun n => up _).add_const (w f - v * n f)
  --> y : Tendsto (fun x => w (u x - f) - v * n (u x - f) + (w f - v * n f)) atTop (𝓝 (0 + (w f - v * n f)))
  have k3 := le_of_tendsto_of_tendsto' (y.pow 2) ((cB a).const_mul (sSup X)) fun k => le_trans (le_of_eq (by bil; ring)) (k2 _ (b k))
  --> k3 : (0 + (w f - v * n f)) ^ 2 ≤ sSup X * ((D.B d) f) f
  have := (abs_le_of_sq_le_sq' (a := 2*(w f - v * n f)) (b := sSup X + D.B d f f) (by linarith [sq_nonneg (sSup X - D.B d f f)]) (add_nonneg s0 (pB.po f))).2
  --> this : 2 * (w f - v * n f) ≤ sSup X + ((D.B d) f) f
  linarith
end Numerics
end

noncomputable section
namespace Numerics
open MeasureTheory Finset Real
def gA (p : ℕ) : Gs := .of (AP p)
def gT (p : ℕ) : Gs := .of (TP p)
def orb (o : ℕ) : V := lc (nT+nb) (fun p => (gA p).v) (oc o)
def K1 (k : ℕ) : BF V := if k = 0 then fS else if k = 1 then fV else if k = 2 then fVV else fh0
def K5 (k : ℕ) : BF W5 := if k = 0 then N5 else if k = 1 then V5 else if k = 2 then Q5 else H5
lemma gA_T {p} (h : p < nT) : gA p = gT p := by simp only [gA, gT, Gs.of, AP, h, if_true]
lemma gA_b (p) : gA (nT+p) = gb 2 p := by simp [gA, gb, Gs.of, AP]
lemma K1_symm (k f g) : K1 k f g = K1 k g f := by
  unfold K1; split_ifs
  --> h✝ : k = 0  ⊢ (fS f) g = (fS g) f
  · exact fS_symm _ _
  --> h✝¹ : ¬k = 0;  h✝ : k = 1  ⊢ (fV f) g = (fV g) f
  · exact fM_symm _ _ _
  --> h✝² : ¬k = 0;  h✝¹ : ¬k = 1;  h✝ : k = 2  ⊢ (fVV f) g = (fVV g) f
  · simp only [fVV_eq, mul_comm]
  --> h✝² : ¬k = 0;  h✝¹ : ¬k = 1;  h✝ : ¬k = 2  ⊢ (fh0 f) g = (fh0 g) f
  · unfold fh0; bil; /-> ⊢ (fT f) g - ∑ x ∈ range 3, ZZ x * ((fU (nuc x)) f) g = (fT g) f - ∑ x ∈ range 3, ZZ x * ((fU (nuc x)) g) f -/ simp only [fT_symm f g, fU_symm _ f g]
lemma K5_symm (k f g) : K5 k f g = K5 k g f := by
  obtain ⟨a, b, c, d⟩ := symm5 f g
  --> a : (N5 f) g = (N5 g) f;  b : (V5 f) g = (V5 g) f;  c : (Q5 f) g = (Q5 g) f;  d : (H5 f) g = (H5 g) f
  unfold K5; split_ifs; /-> h✝ : k = 0  ⊢ (N5 f) g = (N5 g) f -/ exacts [a, b, c, d]
lemma K5_perm (k σ f g) : K5 k (Pm5 σ f) (Pm5 σ g) = K5 k f g := by
  obtain ⟨b, c, d⟩ := perm5 σ f g
  --> b : (V5 ((Pm5 σ) f)) ((Pm5 σ) g) = (V5 f) g;  c : (Q5 ((Pm5 σ) f)) ((Pm5 σ) g) = (Q5 f) g
  --> d : (H5 ((Pm5 σ) f)) ((Pm5 σ) g) = (H5 f) g
  unfold K5; split_ifs; /-> h✝ : k = 0  ⊢ (N5 ((Pm5 σ) f)) ((Pm5 σ) g) = (N5 f) g -/ exacts [N5_perm σ f g, b, c, d]
def eri5 (a b c d : V) : ℝ := gW (tp a c) (tp b d)
lemma eri_eq (a b c d : V) : eri5 a b c d = ∫ p : Space × Space, ‖p.1-p.2‖⁻¹ * (a p.1 * c p.2 * (b p.1 * d p.2)) := rfl
lemma eri1 (a b c d) : eri5 a b c d = eri5 b a c d := by simp only [eri_eq]; congr 1; ext p; /-> p : Space × Space  ⊢ ‖p.1 - p.2‖⁻¹ * (a p.1 * c p.2 * (b p.1 * d p.2)) = ‖p.1 - p.2‖⁻¹ * (b p.1 * c p.2 * (a p.1 * d p.2)) -/ ring
lemma eri2 (a b c d) : eri5 a b c d = eri5 a b d c := by simp only [eri_eq]; congr 1; ext p; /-> p : Space × Space  ⊢ ‖p.1 - p.2‖⁻¹ * (a p.1 * c p.2 * (b p.1 * d p.2)) = ‖p.1 - p.2‖⁻¹ * (a p.1 * d p.2 * (b p.1 * c p.2)) -/ ring
lemma eri3 (a b c d) : eri5 a b c d = eri5 c d a b := by
  simp only [eri_eq]; refine .trans ?_ (integral_prod_swap _)
  --> ⊢ ∫ (p : Space × Space), ‖p.1 - p.2‖⁻¹ * (a p.1 * c p.2 * (b p.1 * d p.2)) = ∫ (z : Space × Space), ‖z.swap.1 - z.swap.2‖⁻¹ * (c z.swap.1 * a z.swap.2 * (d z.swap.1 * b z.swap.2)) ∂volume.prod volume
  exact integral_congr_ae (.of_forall fun p => by simp only [Prod.fst_swap, Prod.snd_swap]; rw [norm_sub_rev]; /-> p : Space × Space  ⊢ ‖p.2 - p.1‖⁻¹ * (a p.1 * c p.2 * (b p.1 * d p.2)) = ‖p.2 - p.1‖⁻¹ * (c p.2 * a p.1 * (d p.2 * b p.1)) -/ ring)
def dt5 (d : ℕ) : W5 := det5 ![orb (od d 0), orb (od d 1), orb (od d 2), orb (od d 3), orb (od d 4)]
lemma det_mem (f) : det5 f ∈ PS5 := PS5.smul_mem _ (As_mem _)
def st5 (t : ℕ) : W5 := lc (nD+nK) dt5 (CS t)
variable (F : Facts)
include F
lemma gA_pos {p} (h : p < nT+nb) : 0 < (gA p).a := by
  by_cases k : p < nT
  --> k : p < nT
  · rw [gA_T k]; /-> ⊢ 0 < (gT p).a -/ exact F.2.2.2.2.2.2.2.2.2.2.2.2.1.2.2.1 p k
  --> k : ¬p < nT
  · obtain ⟨q, rfl⟩ := Nat.exists_eq_add_of_le (not_lt.1 k)
    --> q : ℕ;  h : nT + q < nT + nb;  k : ¬nT + q < nT  ⊢ 0 < (gA (nT + q)).a
    rw [gA_b]; /-> ⊢ 0 < (gb 2 q).a -/ exact gb_pos F (by omega) (by omega)
lemma P1_eq (k) (p) (a : p < nT+nb) (q) (b : q < nT+nb) : P1 k p q = K1 k (gA p).v (gA q).v := by
  have a := gA_pos F a; have b := gA_pos F b
  --> a : 0 < (gA p).a;  b : 0 < (gA q).a
  have c : 0 < gP.a := by norm_num [gP]
  have m {g : Gs} (h : 0 < g.a) : 0 < (g.mul gP).a := add_pos h c
  have e {g : Gs} (h : 0 < g.a) (x) : (g.mul gP).v x = g.v x * gP.v x := by rw [Gs.vv h c, Gs.v_eq (m h)]
  unfold P1 K1; split_ifs
  --> h✝ : k = 0
  --> ⊢ ov (AP p 0) (AP p 1) (AP p 2) (AP p 3) (AP p 4) (AP q 0) (AP q 1) (AP q 2) (AP q 3) (AP q 4) = (fS (gA p).v) (gA q).v
  · exact (Gs.S a b).symm
  --> h✝¹ : ¬k = 0;  h✝ : k = 1
  --> ⊢ ov (AV p 0) (AV p 1) (AV p 2) (AV p 3) (AV p 4) (AP q 0) (AP q 1) (AP q 2) (AP q 3) (AP q 4) = (fV (gA p).v) (gA q).v
  · refine .trans (b := fS ((gA p).mul gP).v (gA q).v) (Gs.S (m a) b).symm ?_
    --> ⊢ (fS ((gA p).mul gP).v) (gA q).v = (fV (gA p).v) (gA q).v
    rw [fS_eq, fV, fM_eq]; congr 1; ext x; rw [e a]; /-> x : Space  ⊢ (gA p).v x * gP.v x * (gA q).v x = gP.v x * ((gA p).v x * (gA q).v x) -/ ring
  --> h✝² : ¬k = 0;  h✝¹ : ¬k = 1;  h✝ : k = 2
  --> ⊢ ov (AV p 0) (AV p 1) (AV p 2) (AV p 3) (AV p 4) (AV q 0) (AV q 1) (AV q 2) (AV q 3) (AV q 4) = (fVV (gA p).v) (gA q).v
  · refine .trans (b := fS ((gA p).mul gP).v ((gA q).mul gP).v) (Gs.S (m a) (m b)).symm ?_
    --> ⊢ (fS ((gA p).mul gP).v) ((gA q).mul gP).v = (fVV (gA p).v) (gA q).v
    rw [fS_eq, fVV_eq]; congr 1; ext x; rw [e a, e b]; /-> x : Space  ⊢ (gA p).v x * gP.v x * ((gA q).v x * gP.v x) = gP.v x * gP.v x * ((gA p).v x * (gA q).v x) -/ ring
  --> h✝² : ¬k = 0;  h✝¹ : ¬k = 1;  h✝ : ¬k = 2
  --> ⊢ kin (AP p 0) (AP p 1) (AP p 2) (AP p 3) (AP p 4) (AP q 0) (AP q 1) (AP q 2) (AP q 3) (AP q 4) - ∑ c ∈ range 3, ZZ c * coul (AP p 0 + AP q 0) (cen (AP p 0) (AP p 1) (AP q 0) (AP q 1)) (cen (AP p 0) (AP p 2) (AP q 0) (AP q 2)) (cen (AP p 0) (AP p 3) (AP q 0) (AP q 3)) (mw (AP p 0) (AP p 1) (AP p 2) (AP p 3) (AP p 4) (AP q 0) (AP q 1) (AP q 2) (AP q 3) (AP q 4)) (nx c) (ny c) 0 = (fh0 (gA p).v) (gA q).v
  · unfold fh0 nuc; bil; simp only [Gs.T a b, Gs.U a b]; /-> ⊢ … = kin (gA p).a (gA p).x (gA p).y (gA p).z (gA p).w (gA q).a (gA q).x (gA q).y (gA q).z (gA q).w - ∑ x ∈ range 3, ZZ x * coul ((gA p).mul (gA q)).a ((gA p).mul (gA q)).x ((gA p).mul (gA q)).y ((gA p).mul (gA q)).z ((gA p).mul (gA q)).w (nx x) (ny x) 0 -/ rfl
lemma O1_eq (k i j) : O1 k i j = K1 k (orb i) (orb j) := by
  rw [orb, orb, ← gram (K1 k) (P1_eq F k)]; simp only [O1, P2, qf, mul_sum]; /-> ⊢ ∑ p ∈ range (nT + nb), ∑ i_1 ∈ range (nT + nb), oc i p * (oc j i_1 * P1 k p i_1) = ∑ i_1 ∈ range (nT + nb), ∑ j_1 ∈ range (nT + nb), oc i i_1 * P1 k i_1 j_1 * oc j j_1 -/ exact sumc fun _ _ => sumc fun _ _ => by ring
lemma orb_lo {o} (h : o < nO) : orb o = ∑ k ∈ range (ol o), Ow o (os o+k) • (gT (os o+k)).v := by
  have a := F.2.2.2.2.2.2.2.2.2.2.2.2.1.2.2.2.1 o h
  --> a : os o + ol o ≤ nT
  rw [orb, lc, ← sum_subset (s₁ := Ico (os o) (os o+ol o)) (fun x k => by simp at k ⊢; omega) fun x _ k => by rw [oc, if_pos h, if_neg (by simpa using k)]; simp, sum_Ico_eq_sum_range, Nat.add_sub_cancel_left]
  --> ⊢ ∑ k ∈ range (ol o), oc o (os o + k) • (gA (os o + k)).v = …
  exact sumc fun k b => by rw [oc, if_pos h, if_pos (by omega), gA_T (by omega)]
lemma orb_hi (l) : orb (nO+l) = eta 8 l := by
  rw [orb, lc, sum_range_add, sum_eq_zero fun x h => by simp [oc, mem_range.1 h], zero_add]
  --> ⊢ ∑ x ∈ range nb, oc (nO + l) (nT + x) • (gA (nT + x)).v = eta 8 l
  exact sumc fun p _ => by simp [oc, gA_b, ph, show zs 8 = 2 from rfl]
lemma W4_eq {i j p q} (hi : i < nO) (hj : j < nO) (hp : p < nO) (hq : q < nO) : W4 (pidx p q) (pidx i j) = gW (tp (orb i) (orb p)) (tp (orb j) (orb q)) := by
  obtain ⟨-, le, po, wi, P, -⟩ := F.2.2.2.2.2.2.2.2.2.2.2.2.1
  --> le : nO ≤ nT;  po : ∀ i < nT, 0 < TP i 0;  wi : ∀ o < nO, os o + ol o ≤ nT
  --> P : ∀ i < nT, ∀ j < nT, pq (pidx i j) 0 = i ∧ pq (pidx i j) 1 = j ∨ pq (pidx i j) 0 = j ∧ pq (pidx i j) 1 = i
  have tr {o} (h : o < nO) (a b c) (f : ℕ → ℝ) (e : ∀ p < nT, f p = eri5 a b c (gT p).v) : ∑ k ∈ range (ol o), Ow o (os o+k) * f (os o+k) = eri5 a b (orb o) c := by
    rw [eri2, orb_lo F h, eri5]; bil; /-> ⊢ … = ∑ x ∈ range (ol o), Ow o (os o + x) * (gW ((tp a) c)) ((tp b) (gT (os o + x)).v) -/ exact sumc fun k _ => congrArg _ (e _ (by have := wi o h; /-> k : ℕ;  x✝ : k < ol o;  this : os o + ol o ≤ nT  ⊢ os o + k < nT -/ omega))
  have z {i j p q} (hi : i < nT) (hj : j < nT) (hp : p < nT) (hq : q < nT) : (fun u : Gs => coul u.a u.x u.y u.z u.w 0 0 0) (((gT (pq (pidx i j) 0)).mul (gT (pq (pidx i j) 1))).cor ((gT (pq (pidx p q) 0)).mul (gT (pq (pidx p q) 1)))) = eri5 (gT i).v (gT j).v (gT p).v (gT q).v := by
    have w {i j p q} (hi : i < nT) (hj : j < nT) (hp : p < nT) (hq : q < nT) : eri5 (gT i).v (gT j).v (gT p).v (gT q).v = (fun u : Gs => coul u.a u.x u.y u.z u.w 0 0 0) (((gT i).mul (gT j)).cor ((gT p).mul (gT q))) := by
      apply Gs.W <;> apply po <;> assumption
    rcases P i hi j hj with ⟨a, b⟩ | ⟨a, b⟩ <;> rcases P p hp q hq with ⟨c, d⟩ | ⟨c, d⟩ <;> rw [a, b, c, d]
    --> a : pq (pidx i j) 0 = i;  b : pq (pidx i j) 1 = j;  c : pq (pidx p q) 0 = p;  d : pq (pidx p q) 1 = q
    --> ⊢ … (((gT i).mul (gT j)).cor ((gT p).mul (gT q))) = …
    · exact (w hi hj hp hq).symm
    --> a : pq (pidx i j) 0 = i;  b : pq (pidx i j) 1 = j;  c : pq (pidx p q) 0 = q;  d : pq (pidx p q) 1 = p
    --> ⊢ … (((gT i).mul (gT j)).cor ((gT q).mul (gT p))) = …
    · rw [eri2]; /-> ⊢ … = eri5 (gT i).v (gT j).v (gT q).v (gT p).v -/ exact (w hi hj hq hp).symm
    --> a : pq (pidx i j) 0 = j;  b : pq (pidx i j) 1 = i;  c : pq (pidx p q) 0 = p;  d : pq (pidx p q) 1 = q
    --> ⊢ … (((gT j).mul (gT i)).cor ((gT p).mul (gT q))) = …
    · rw [eri1]; /-> ⊢ … = eri5 (gT j).v (gT i).v (gT p).v (gT q).v -/ exact (w hj hi hp hq).symm
    --> a : pq (pidx i j) 0 = j;  b : pq (pidx i j) 1 = i;  c : pq (pidx p q) 0 = q;  d : pq (pidx p q) 1 = p
    --> ⊢ … (((gT j).mul (gT i)).cor ((gT q).mul (gT p))) = …
    · rw [eri1, eri2]; /-> ⊢ … = eri5 (gT j).v (gT i).v (gT q).v (gT p).v -/ exact (w hj hi hq hp).symm
  have w0 {i j p q} (hi : i < nT) (hj : j < nT) (hp : p < nT) (hq : q < nT) : W0 (pidx i j) (pidx p q) = eri5 (gT i).v (gT j).v (gT p).v (gT q).v := symt (z hi hj hp hq) ((z hp hq hi hj).trans (eri3 ..))
  have w1 {i j o p} (hi : i < nT) (hj : j < nT) (ho : o < nO) (hp : p < nT) : W1 (pidx i j) o p = eri5 (gT i).v (gT j).v (orb o) (gT p).v := tr ho _ _ _ (fun q => W0 (pidx i j) (pidx p q)) fun q h => w0 hi hj hp h
  have w2 {i j} (hi : i < nT) (hj : j < nT) : W2 (pidx p q) (pidx i j) = eri5 (orb p) (orb q) (gT i).v (gT j).v := by
    rw [eri3]; rcases P p (by omega) q (by omega) with ⟨a, b⟩ | ⟨a, b⟩ <;> simp only [W2, a, b]
    --> a : pq (pidx p q) 0 = p;  b : pq (pidx p q) 1 = q
    --> ⊢ ∑ x ∈ range (ol p), Ow p (os p + x) * W1 (pidx i j) q (os p + x) = eri5 (gT i).v (gT j).v (orb p) (orb q)
    · exact tr hp _ _ _ _ fun r h => w1 hi hj hq h
    --> a : pq (pidx p q) 0 = q;  b : pq (pidx p q) 1 = p
    --> ⊢ ∑ x ∈ range (ol q), Ow q (os q + x) * W1 (pidx i j) p (os q + x) = eri5 (gT i).v (gT j).v (orb p) (orb q)
    · rw [eri2]; /-> ⊢ ∑ x ∈ range (ol q), Ow q (os q + x) * W1 (pidx i j) p (os q + x) = eri5 (gT i).v (gT j).v (orb q) (orb p) -/ exact tr hq _ _ _ _ fun r h => w1 hi hj hp h
  have w3 {o r} (ho : o < nO) (hr : r < nT) : W3 (pidx p q) o r = eri5 (orb p) (orb q) (orb o) (gT r).v := tr ho _ _ _ (fun s => W2 (pidx p q) (pidx r s)) fun s h => w2 hr h
  show _ = eri5 _ _ _ _
  --> ⊢ W4 (pidx p q) (pidx i j) = eri5 (orb i) (orb j) (orb p) (orb q)
  rw [eri3]; rcases P i (by omega) j (by omega) with ⟨a, b⟩ | ⟨a, b⟩ <;> simp only [W4, a, b]
  --> a : pq (pidx i j) 0 = i;  b : pq (pidx i j) 1 = j
  --> ⊢ ∑ x ∈ range (ol i), Ow i (os i + x) * W3 (pidx p q) j (os i + x) = eri5 (orb p) (orb q) (orb i) (orb j)
  · exact tr hi _ _ _ _ fun r h => w3 hj h
  --> a : pq (pidx i j) 0 = j;  b : pq (pidx i j) 1 = i
  --> ⊢ ∑ x ∈ range (ol j), Ow j (os j + x) * W3 (pidx p q) i (os j + x) = eri5 (orb p) (orb q) (orb i) (orb j)
  · rw [eri2]; /-> ⊢ ∑ x ∈ range (ol j), Ow j (os j + x) * W3 (pidx p q) i (os j + x) = eri5 (orb p) (orb q) (orb j) (orb i) -/ exact tr hj _ _ _ _ fun r h => w3 hi h
lemma el_eq {k a b c d e p q r s t} (hk : k < 4) (h : k = 3 → a < nO ∧ b < nO ∧ c < nO ∧ d < nO ∧ e < nO ∧ p < nO ∧ q < nO ∧ r < nO ∧ s < nO ∧ t < nO) : el k a b c d e p q r s t = K5 k (T5 ![orb a, orb b, orb c, orb d, orb e]) (T5 ![orb p, orb q, orb r, orb s, orb t]) := by
  have ss (x : Fin 5 → Fin 5 → ℝ) (h : ∀ i j, x i j = x j i) : ∑ i, ∑ j, x i j = ∑ i, x i i + 2*(x 0 1+x 0 2+x 0 3+x 0 4+x 1 2+x 1 3+x 1 4+x 2 3+x 2 4+x 3 4) := by
    simp only [Fin.sum_univ_five]; /-> ⊢ x 0 0 + x 0 1 + x 0 2 + x 0 3 + x 0 4 + (x 1 0 + x 1 1 + x 1 2 + x 1 3 + x 1 4) + (x 2 0 + x 2 1 + x 2 2 + x 2 3 + x 2 4) + (x 3 0 + x 3 1 + x 3 2 + x 3 3 + x 3 4) + (x 4 0 + x 4 1 + x 4 2 + x 4 3 + x 4 4) = x 0 0 + x 1 1 + x 2 2 + x 3 3 + x 4 4 + … -/ linarith [h 0 1, h 0 2, h 0 3, h 0 4, h 1 2, h 1 3, h 1 4, h 2 3, h 2 4, h 3 4]
  interval_cases k <;> simp only [el, O2, O1_eq F, K1, K5, Nat.reduceEqDiff, one_ne_zero, OfNat.ofNat_ne_zero, OfNat.ofNat_ne_one, if_true, if_false]
  --> hk : 0 < 4
  --> h : 0 = 3 → a < nO ∧ b < nO ∧ c < nO ∧ d < nO ∧ e < nO ∧ p < nO ∧ q < nO ∧ r < nO ∧ s < nO ∧ t < nO
  --> ⊢ (fS (orb a)) (orb p) * (fS (orb b)) (orb q) * (fS (orb c)) (orb r) * (fS (orb d)) (orb s) * (fS (orb e)) (orb t) = (N5 …) …
  · simp only [N5_T, Fin.prod_univ_five, Matrix.cons_val]
  --> hk : 1 < 4
  --> h : 1 = 3 → a < nO ∧ b < nO ∧ c < nO ∧ d < nO ∧ e < nO ∧ p < nO ∧ q < nO ∧ r < nO ∧ s < nO ∧ t < nO
  --> ⊢ ((fV (orb a)) (orb p) * (fS (orb b)) (orb q) + (fS (orb a)) (orb p) * (fV (orb b)) (orb q)) * (fS (orb c)) (orb r) * (fS (orb d)) (orb s) * (fS (orb e)) (orb t) + (fS (orb a)) (orb p) * (fS (orb b)) (orb q) * ((fV (orb c)) (orb r) * (fS (orb d)) (orb s) * (fS (orb e)) (orb t) + (fS (orb c)) (orb r) * ((fV (orb d)) (orb s) * (fS (orb e)) (orb t) + (fS (orb d)) (orb s) * (fV (orb e)) (orb t))) + 0 = (V5 …) …
  · unfold V5; bil; simp only [v5_T, Fin.sum_univ_five, Fin.prod_univ_five, Matrix.cons_val, Fin.reduceEq, if_true, if_false]; push_cast; ring
  --> hk : 2 < 4
  --> h : 2 = 3 → a < nO ∧ b < nO ∧ c < nO ∧ d < nO ∧ e < nO ∧ p < nO ∧ q < nO ∧ r < nO ∧ s < nO ∧ t < nO
  --> ⊢ (long)
  · unfold Q5; bil; rw [ss _ fun i j => q5_comm i j _ _]
    simp only [q5_T1]; simp only [q5_T, Fin.reduceLT, Fin.sum_univ_five, Fin.prod_univ_five, Matrix.cons_val, Fin.reduceEq, if_true, if_false, or_true, true_or, or_self]; ring
  --> hk : 3 < 4
  --> h : 3 = 3 → a < nO ∧ b < nO ∧ c < nO ∧ d < nO ∧ e < nO ∧ p < nO ∧ q < nO ∧ r < nO ∧ s < nO ∧ t < nO
  --> ⊢ (long)
  · obtain ⟨h0, h1, h2, h3, h4, k0, k1, k2, k3, k4⟩ := h rfl
    --> h0 : a < nO;  h1 : b < nO;  h2 : c < nO;  h3 : d < nO;  h4 : e < nO;  k0 : p < nO;  k1 : q < nO
    --> k2 : r < nO;  k3 : s < nO;  k4 : t < nO  ⊢ (long)
    unfold H5; bil; rw [ss _ fun i j => w5_comm i j _ _]
    simp only [w5_self]; simp only [W4_eq F, h0, h1, h2, h3, h4, k0, k1, k2, k3, k4, h5_T, w5_T, Fin.reduceLT, Fin.sum_univ_five, Fin.prod_univ_five, Matrix.cons_val, Fin.reduceEq, if_true, if_false, or_true, true_or, or_self]; ring
lemma DM_eq {k d f} (hk : k < 4) (h : k = 3 → d < nD ∧ f < nD) : DM k d f = K5 k (dt5 d) (dt5 f) := by
  have o {d} (h : d < nD) (e) (k : e < 5) : od d e < nO := by rw [od, if_pos h]; /-> ⊢ odd d e < nO -/ exact F.2.2.2.2.2.2.2.2.2.2.2.2.1.2.2.2.2.2 d h e k
  have z {d f} (h : k = 3 → d < nD ∧ f < nD) : (if k = 3 ∧ nD ≤ d then 0 else el2 k d f 0 1 2 - el2 k d f 1 0 2 + el2 k d f 1 2 0 - el2 k d f 2 1 0 + el2 k d f 2 0 1 - el2 k d f 0 2 1) = K5 k (dt5 d) (dt5 f) := by
    have e (p q r s t) (_ : p < 5) (_ : q < 5) (_ : r < 5) (_ : s < 5) (_ : t < 5) := @el_eq F k (od d 0) (od d 1) (od d 2) (od d 3) (od d 4) (od f p) (od f q) (od f r) (od f s) (od f t) hk fun z => by
      --> p q r s t : ℕ;  x✝⁴ : p < 5;  x✝³ : q < 5;  x✝² : r < 5;  x✝¹ : s < 5;  x✝ : t < 5;  z : k = 3
      --> ⊢ od d 0 < nO ∧ od d 1 < nO ∧ od d 2 < nO ∧ od d 3 < nO ∧ od d 4 < nO ∧ od f p < nO ∧ od f q < nO ∧ od f r < nO ∧ od f s < nO ∧ od f t < nO
      obtain ⟨_, _⟩ := h z; /-> left✝ : d < nD;  right✝ : f < nD -/ refine ⟨?_, ?_, ?_, ?_, ?_, ?_, ?_, ?_, ?_, ?_⟩ <;> apply o <;> omega
    --> e : ∀ (p q r s t : ℕ), p < 5 → q < 5 → r < 5 → s < 5 → t < 5 → el k (od d 0) (od d 1) (od d 2) (od d 3) (od d 4) (od f p) (od f q) (od f r) (od f s) (od f t) = ((K5 k) (T5 ![orb (od d 0), orb (od d 1), orb (od d 2), orb (od d 3), orb (od d 4)])) (T5 ![orb (od f p), orb (od f q), orb (od f r), orb (od f s), orb (od f t)])
    rw [if_neg (by omega)]; unfold dt5 det5; bil; rw [As_adj _ (K5_perm k) (As_mem _), ← mul_assoc, rq_sq]
    --> ⊢ … = 1 / 12 * (12 * ((K5 k) (T5 ![orb (od d 0), orb (od d 1), orb (od d 2), orb (od d 3), orb (od d 4)])) (As5 (T5 ![orb (od f 0), orb (od f 1), orb (od f 2), orb (od f 3), orb (od f 4)])))
    simp only [el2, e, Nat.reduceLT, Nat.ofNat_pos, Nat.one_lt_ofNat, As5, As2, LinearMap.comp_apply, LinearMap.sub_apply, LinearMap.id_apply, map_sub, Pm_T, Equiv.symm_swap, vsw]; ring
  exact symt (z h) ((z fun e => (h e).symm).trans (K5_symm ..))
lemma XM_eq {k t u} (hk : k < 4) (h : k = 3 → t < nm ∧ u < nm) : XM k t u = K5 k (st5 t) (st5 u) := by
  rw [st5, lc_l]; simp only [XM, DC, st5, lc_r, mul_sum]; refine sumc fun d _ => sumc fun f _ => ?_
  --> d : ℕ;  x✝¹ : d < nD + nK;  f : ℕ;  x✝ : f < nD + nK
  --> ⊢ CS t d * (CS u f * DM k d f) = CS t d * (CS u f * ((K5 k) (dt5 d)) (dt5 f))
  by_cases z : k = 3 → d < nD ∧ f < nD
  --> z : k = 3 → d < nD ∧ f < nD
  · rw [DM_eq F hk z]
  --> z : ¬(k = 3 → d < nD ∧ f < nD)
  · obtain ⟨a, b⟩ := h (by omega)
    --> a : t < nm;  b : u < nm
    rcases (by omega : ¬ d < nD ∨ ¬ f < nD) with c | c <;> simp [CS, a, b, c]
lemma st_Phi {l} (h : l < nK) : st5 (nm+l) = Phi5 l := by
  have c (l) (h : l < 2) : orb (nO+l) = cr l := (orb_hi F l).trans (show eta 8 l = cr l ∧ zeta 8 l = cr l by apply eta_cr <;> assumption).1
  have c0 : orb nO = cr 0 := c 0 (by omega)
  have : st5 (nm+l) = dt5 (nD+l) := by simp [st5, lc, CS, h]
  rw [this, dt5, Phi5, chi, ← orb_hi F, ← c0, ← c 1 (by omega)]; /-> ⊢ det5 ![orb (od (nD + l) 0), orb (od (nD + l) 1), orb (od (nD + l) 2), orb (od (nD + l) 3), orb (od (nD + l) 4)] = det5 ![orb nO, orb (nO + 1), orb (nO + (2 + l)), orb nO, orb (nO + 1)] -/ simp [od]
theorem result (u0 : 0 ≤ UP) : LO ≤ (molecule 5 3 nuclei).sumOverStates probe 0 ∧ (molecule 5 3 nuclei).sumOverStates probe 0 ≤ UP := by
  have : ∀ t, ∃ s : MP, io5 s = st5 t := fun t => ⟨⟨st5 t, Submodule.sum_mem _ fun d _ => PS5.smul_mem _ (det_mem _)⟩, rfl⟩
  choose s hs using this
  --> s : ℕ → MP;  hs : ∀ (t : ℕ), io5 (s t) = st5 t
  have x (k t u) (hk : k < 4) (h : k = 3 → t < nm ∧ u < nm) : XM k t u = K5 k (io5 (s t)) (io5 (s u)) := by rw [hs, hs, XM_eq F hk h]
  have x0 := x 0; have x1 := x 1; have x2 := x 2; have x3 := x 3
  --> x0 : ∀ (t u : ℕ), 0 < 4 → (0 = 3 → t < nm ∧ u < nm) → XM 0 t u = ((K5 0) (io5 (s t))) (io5 (s u))
  --> x1 : ∀ (t u : ℕ), 1 < 4 → (1 = 3 → t < nm ∧ u < nm) → XM 1 t u = ((K5 1) (io5 (s t))) (io5 (s u))
  --> x2 : ∀ (t u : ℕ), 2 < 4 → (2 = 3 → t < nm ∧ u < nm) → XM 2 t u = ((K5 2) (io5 (s t))) (io5 (s u))
  --> x3 : ∀ (t u : ℕ), 3 < 4 → (3 = 3 → t < nm ∧ u < nm) → XM 3 t u = ((K5 3) (io5 (s t))) (io5 (s u))
  rw [show K5 0 = N5 by simp [K5]] at x0; rw [show K5 1 = V5 by simp [K5]] at x1; rw [show K5 2 = Q5 by simp [K5]] at x2; rw [show K5 3 = H5 by simp [K5]] at x3
  --> x0 : ∀ (t u : ℕ), 0 < 4 → (0 = 3 → t < nm ∧ u < nm) → XM 0 t u = (N5 (io5 (s t))) (io5 (s u))
  --> x1 : ∀ (t u : ℕ), 1 < 4 → (1 = 3 → t < nm ∧ u < nm) → XM 1 t u = (V5 (io5 (s t))) (io5 (s u))
  --> x2 : ∀ (t u : ℕ), 2 < 4 → (2 = 3 → t < nm ∧ u < nm) → XM 2 t u = (Q5 (io5 (s t))) (io5 (s u))
  --> x3 : ∀ (t u : ℕ), 3 < 4 → (3 = 3 → t < nm ∧ u < nm) → XM 3 t u = (H5 (io5 (s t))) (io5 (s u))
  refine final F ⟨N5.compl₁₂ io5 io5, V5.compl₁₂ io5 io5, Q5.compl₁₂ io5 io5, H5.compl₁₂ io5 io5, s, ⟨fun f g => (symm5 _ _).1, fun f => (pos5 _).1⟩, ⟨fun f g => (symm5 _ _).2.1, fun f => (pos5 _).2.1⟩, fun f g => (symm5 _ _).2.2.2, fun t _ u _ => x0 t u (by omega) (by omega), fun t _ u _ => x1 t u (by omega) (by omega), fun t _ u _ => x2 t u (by omega) (by omega), fun t _ u _ => x3 t u (by omega) (by omega), fun a b u => bes5 _ _ _, fun u => le_trans (le_of_eq ?_) (lowA F (u := io5 u) u.2)⟩ (fun _ _ => rfl) (fun _ _ => rfl) (fun _ _ => rfl) u0
  --> u : MP
  --> ⊢ (qf nK nK MM (fun l => ((LinearMap.compl₁₂ N5 io5 io5) (s (nm + l))) u) fun l => ((LinearMap.compl₁₂ N5 io5 io5) (s (nm + l))) u) = qf nK nK MM (fun l => (N5 (Phi5 l)) (io5 u)) fun l => (N5 (Phi5 l)) (io5 u)
  exact sumc fun i a => sumc fun j b => by simp only [LinearMap.compl₁₂_apply, hs, st_Phi F a, st_Phi F b]
end Numerics
end

theorem main : Facts → Claim (0.053436) ∧ ¬Claim (0.132774001) :=
  fun F => by
  --> ⊢ Claim 53436e-6 ∧ ¬Claim 0.132774001
  have h := Numerics.result F (by unfold Numerics.UP; /-> ⊢ 0 ≤ 66387e-6 -/ norm_num)
  --> h : Numerics.LO ≤ (molecule 5 3 nuclei).sumOverStates probe 0 ∧ (molecule 5 3 nuclei).sumOverStates probe 0 ≤ Numerics.UP
  unfold Numerics.UP Numerics.LO at h
  --> h : 26718e-6 ≤ … ∧ … ≤ 66387e-6
  unfold Claim quantity
  --> ⊢ 53436e-6 ≤ 2 * (molecule 5 3 nuclei).sumOverStates probe 0 ∧ ¬0.132774001 ≤ 2 * (molecule 5 3 nuclei).sumOverStates probe 0
  constructor
  --> ⊢ 53436e-6 ≤ 2 * (molecule 5 3 nuclei).sumOverStates probe 0
  · linarith [h.1]
  --> ⊢ ¬0.132774001 ≤ 2 * (molecule 5 3 nuclei).sumOverStates probe 0
  · intro k; /-> k : 0.132774001 ≤ 2 * (molecule 5 3 nuclei).sumOverStates probe 0  ⊢ False -/ linarith [h.2]
```
